# Energy of the face-centred cubic cluster Ne₁₃: bounds proved in Lean

## Problem

I want rigorous lower and upper bounds on the ground-state energy of the face-centred cubic cluster Ne₁₃, in hartree. It has 130 electrons, whose total spin is free. The Hamiltonian is the nonrelativistic Coulomb one, with fixed point nuclei, and the energy includes their repulsion. The Lean file below gives their positions in bohr.

## Result

The exact value is between -1684.0655 and -1674.2489. The bounds differ by 0.58% of the size of the lower one.

## The claim in Lean 4

```lean
import Mathlib

open MeasureTheory

abbrev Space := EuclideanSpace ℝ (Fin 3)

/-- `N` quantum particles: their masses, their potential energy, and a condition on their wave function. -/
structure Particles (N : ℕ) where
  mass : Fin N → ℝ
  potential : (Fin N → Space) → ℝ
  Allowed : ((Fin N → Space) → ℝ) → Prop

def Particles.IsState {N : ℕ} (S : Particles N) (ψ : (Fin N → Space) → ℝ) : Prop :=
  ContDiff ℝ (⊤ : ℕ∞) ψ ∧ HasCompactSupport ψ ∧ S.Allowed ψ ∧ ∫ x, ψ x ^ 2 = 1

noncomputable def kinetic {N : ℕ} (mass : Fin N → ℝ) (ψ : (Fin N → Space) → ℝ)
    (x : Fin N → Space) : ℝ :=
  ∑ i, ∑ k, fderiv ℝ ψ x (Pi.single i (EuclideanSpace.single k 1)) ^ 2 / (2 * mass i)

noncomputable def Particles.energy {N : ℕ} (S : Particles N) (ψ : (Fin N → Space) → ℝ) : ℝ :=
  ∫ x, (kinetic S.mass ψ x + S.potential x * ψ x ^ 2)

noncomputable def Particles.groundEnergy {N : ℕ} (S : Particles N) : ℝ :=
  sInf (S.energy '' {ψ | S.IsState ψ})

/-- The Pauli principle for electrons, of which the first `up` have spin up and the rest spin down. -/
def Pauli {N : ℕ} (up : ℕ) (ψ : (Fin N → Space) → ℝ) : Prop :=
  ∀ i j : Fin N, i ≠ j → (i.val < up ↔ j.val < up) → ∀ x, ψ (x ∘ Equiv.swap i j) = -ψ x

/-- The Coulomb energy of electrons at `x`, among nuclei given as (charge, position). -/
noncomputable def coulomb {N : ℕ} (nuclei : List (ℝ × Space)) (x : Fin N → Space) : ℝ :=
  ∑ i, ((∑ j ∈ Finset.Iio i, 1 / ‖x i - x j‖) - (nuclei.map fun n => n.1 / ‖x i - n.2‖).sum)

/-- The Coulomb repulsion of the nuclei, with each pair counted once. -/
noncomputable def nuclearRepulsion : List (ℝ × Space) → ℝ
  | [] => 0
  | n :: rest => (rest.map fun m => n.1 * m.1 / ‖n.2 - m.2‖).sum + nuclearRepulsion rest

/-- `N` electrons, `up` of them with spin up, among fixed nuclei. -/
noncomputable def molecule (N up : ℕ) (nuclei : List (ℝ × Space)) : Particles N where
  mass _ := 1
  potential x := coulomb nuclei x + nuclearRepulsion nuclei
  Allowed := Pauli up

/-- The same particles, with a further condition on their wave function. -/
def Particles.restrict {N : ℕ} (S : Particles N) (P : ((Fin N → Space) → ℝ) → Prop) : Particles N :=
  { S with Allowed := fun ψ => S.Allowed ψ ∧ P ψ }

/-- The same particles, with `V` added to their potential energy. -/
def Particles.perturb {N : ℕ} (S : Particles N) (V : (Fin N → Space) → ℝ) : Particles N :=
  { S with potential := fun x => S.potential x + V x }

/-- The energy levels, by the min-max principle. They are counted from 0, with multiplicity. -/
noncomputable def Particles.level {N : ℕ} (S : Particles N) (k : ℕ) : ℝ :=
  sInf {E | ∃ ψ : Fin (k + 1) → (Fin N → Space) → ℝ, ∀ c : Fin (k + 1) → ℝ, ∑ a, c a ^ 2 = 1 →
    S.IsState (∑ a, c a • ψ a) ∧ S.energy (∑ a, c a • ψ a) ≤ E}

noncomputable def mean {N : ℕ} (f ψ : (Fin N → Space) → ℝ) : ℝ :=
  ∫ x, f x * ψ x ^ 2

/-- The value of `A` in the ground state, or its least value if there are several: the lower limit of
`A ψ` as the energy of `ψ` tends to the lowest. -/
noncomputable def Particles.groundValue {N : ℕ} (S : Particles N) (A : ((Fin N → Space) → ℝ) → ℝ) : ℝ :=
  sSup {a | ∃ ε > 0, ∀ ψ, S.IsState ψ → S.energy ψ ≤ S.groundEnergy + ε → a ≤ A ψ}

noncomputable def nuclei : List (ℝ × Space) :=
  [(10, !₂[0, 4.172, -4.172]), (10, !₂[4.172, 4.172, 0]), (10, !₂[-4.172, 4.172, 0]),
   (10, !₂[0, 4.172, 4.172]), (10, !₂[4.172, 0, -4.172]), (10, !₂[-4.172, 0, -4.172]),
   (10, !₂[0, -4.172, -4.172]), (10, !₂[4.172, 0, 4.172]), (10, !₂[4.172, -4.172, 0]),
   (10, !₂[0, 0, 0]), (10, !₂[-4.172, 0, 4.172]), (10, !₂[-4.172, -4.172, 0]),
   (10, !₂[0, -4.172, 4.172])]

noncomputable def quantity : ℝ :=
  (molecule 130 65 nuclei).groundEnergy

def Claim (bound : ℝ) : Prop :=
  bound ≤ quantity
```

## Numerical facts

These assertions were checked in ball arithmetic. The proof assumes them, as the proposition `Facts` about exact real numbers, with their definitions in the namespace `Numerics`. A body of `...` stands for an array in the certificate.

```python
bits = 576
def NBIG()->Nat: ...
def limb(i:Nat,j:Nat)->Real: ...
@table(NBIG())
def big(i:Nat)->Real:
    return sum(limb(i,j) for j in range(11))
Rr=2.95
eps=1e-150
def dl(i:Nat,j:Nat)->Real:
    return 1 if i==j else 0
# ---- spherical harmonics
@table(64)
def al(p:Nat)->Nat:
    return 0 if p<1 else 1 if p<4 else 2 if p<9 else 3 if p<16 else 4 if p<25 else 5 if p<36 else 6 if p<49 else 7
@table(64,10)
def yd(p:Nat,t:Nat)->Nat:
    return (((((((((256512 if t<1 else 256000) if t<2 else (256000 if t<3 else (256000 if t<4 else 256000))) if t<5 else ((256000 if t<6 else 256000) if t<7 else (256000 if t<8 else (256000 if t<9 else 256000)))) if p<1 else (((256520 if t<1 else 256008) if t<2 else (256008 if t<3 else (256008 if t<4 else 256008))) if t<5 else ((256008 if t<6 else 256008) if t<7 else (256008 if t<8 else (256008 if t<9 else 256008))))) if p<2 else ((((256513 if t<1 else 256001) if t<2 else (256001 if t<3 else (256001 if t<4 else 256001))) if t<5 else ((256001 if t<6 else 256001) if t<7 else (256001 if t<8 else  … (12891 more characters)
… (the rest is unrolled code or a table)
def yw(p:Nat)->Nat:
    return ((((((1024 if p<1 else 3072) if p<2 else (3072 if p<3 else 3072)) if p<4 else ((15360 if p<5 else 15360) if p<6 else (1280 if p<7 else 15360))) if p<8 else (((3840 if p<9 else 4480) if p<10 else (107520 if p<11 else 2688)) if p<12 else ((1792 if p<13 else 2688) if p<14 else (26880 if p<15 else 4480)))) if p<16 else ((((80640 if p<17 else 40320) if p<18 else (11520 if p<19 else 5760)) if p<20 else ((144 if p<21 else 5760) if p<22 else (2880 if p<23 else 40320))) if p<24 else (((5040 if p<25 else 5544) if p<26 else (887040 if p<27 else 3080)) if p<28 else ((295680 if p<29 else 2640) if p<30 else (176 if p<31 else 2640))))) if p<32 else (((((73920 if p<33 else 3080) if p<34 else (55440 if p<35 else 5544)) if p<36 else ((24024 if p<37 else 72072) if p<38 else (52416 if p<39 else 10920))) if p<40 else (((10920 if p<41 else 4368) if p<42 else (52 if p<43 else 4368)) if p<44 else ((2730 if p<45 else 10920) if p<46 else (3276 if p<47 else 72072)))) if p<48 else ((((6006 if p<49 else 6435) if p<50 else (360360 if p<51 else 3465)) if p<52 else ((221760 if p<53 else 315) if p<54 else (2520 if p<55 else 105))) if p<56 else (((60 if p<57 else 105) if p<58 else (630 if p<59 else 315)) if p<60 else ((13860 if p<61 else 3465) if p<62 else (90090 if p<63 else 6435))))))
def yc(p:Nat,t:Nat)->Real:
    return real(yd(p,t)//512)-500
def ya(p:Nat,t:Nat)->Nat:
    return yd(p,t)//64%8
def yb(p:Nat,t:Nat)->Nat:
    return yd(p,t)//8%8
def yz(p:Nat,t:Nat)->Nat:
    return yd(p,t)%8
@table(99)
def df(n:Nat)->Real:
    return 1 if n==0 else 0 if n==1 else (real(n)-1)*df(n-2)
@table(99)
def dd(n:Nat)->Real:
    return 1 if n<2 else (real(n)+1)*dd(n-2)
@table(30,30,30)
def mom(a:Nat,b:Nat,c:Nat)->Real:
    return df(a)*df(b)*df(c)/dd(a+b+c)
@table(64,10)
def yn(p:Nat,t:Nat)->Real:
    return sqrt(yw(p))/32*yc(p,t)
def ym(p:Nat,q:Nat,a:Nat,b:Nat,c:Nat)->Real:
    return sum(yn(p,t)*yn(q,u)*mom(ya(p,t)+ya(q,u)+a,yb(p,t)+yb(q,u)+b,yz(p,t)+yz(q,u)+c) for t in range(10) for u in range(10))
LC=8076030954443701744994070304101969600.0
def yo(p:Nat,q:Nat)->Real:
    return sum(yc(p,t)*yc(q,u)*(2027025*df(ya(p,t)+ya(q,u))*df(yb(p,t)+yb(q,u))*df(yz(p,t)+yz(q,u))/dd(ya(p,t)+ya(q,u)+(yb(p,t)+yb(q,u))+(yz(p,t)+yz(q,u)))) for t in range(10) for u in range(10))
assert all(yw(p)*yo(p,q)==dl(p,q)*2075673600 for p in range(64) for q in range(64)) #yo
@table(64,64,15,15,15)
def ymt(p:Nat,q:Nat,j:Nat,a:Nat,b:Nat)->Real:
    return 0 if j<a+b else ym(p,q,a,b,j-a-b)
def pl(p:Nat,q:Nat)->Nat: ...
assert all(pl(p,q)==j%2*4+a%2*2+b%2 or ymt(p,q,j,a,b)==0 for p in range(64) for q in range(64) for j in range(15) for a in range(15) for b in range(15)) #pl
@table(15,15,15)
def mult(j:Nat,a:Nat,b:Nat)->Real:
    return choose(j,a)*choose(j-a,b)
def tm(j:Nat,p:Nat,r:Nat,q:Nat,s:Nat)->Real:
    return 0 if pl(p,r)!=pl(q,s) else sum(mult(j,a,b)*(ymt(p,r,j,a,b)*ymt(q,s,j,a,b)) for a in range(j+1) for b in range(j-a+1))
def leg(k:Nat,j:Nat)->Real: ...
def ye(n:Nat)->Real:
    return (1+(-1)**n)/2/(real(n)+1)
assert all(sum(sum(leg(k,i)*(LC*(1+(-1)**(n+i))/2/(real(n+i)+1)) for i in range(15))*((2*real(k)+1)*leg(k,j)) for k in range(15))==LC*dl(n,j) for n in range(15) for j in range(15)) #leg
def an(k:Nat,p:Nat,r:Nat,q:Nat,s:Nat)->Real:
    return 0 if pl(p,r)!=pl(q,s) else (2*real(k)+1)*sum(0 if leg(k,j)==0 else leg(k,j)*tm(j,p,r,q,s) for j in range(15))
# ---- angular momentum coupling; channel g = 2L + parity
def ok(g:Nat,l:Nat,k:Nat)->Nat: ...
def ci(g:Nat,p:Nat,q:Nat,M:Nat)->Nat: ...
def tpi(K:Nat,g:Nat,a:Nat,b:Nat,c:Nat,d:Nat)->Nat: ...
def tri(k:Nat,g:Nat,a:Nat,b:Nat,c:Nat,d:Nat)->Nat: ...
def rok(k:Nat,a:Nat,b:Nat,c:Nat,d:Nat)->Nat: ...
def ph(g:Nat,l:Nat,k:Nat)->Real: ...
def dM(g:Nat)->Nat:
    return 2*(g//2)+1
@table(30,64,64,29)
def CC(g:Nat,p:Nat,q:Nat,M:Nat)->Real:
    return 0 if ok(g,al(p),al(q))==0 else big(ci(g,p,q,M))
def AA(g:Nat,p:Nat,q:Nat,r:Nat,s:Nat)->Real:
    return 0 if ok(g,al(p),al(q))==0 or ok(g,al(r),al(s))==0 else sum(CC(g,p,q,M)*CC(g,r,s,M) for M in range(dM(g)))
def TP(K:Nat,g:Nat,a:Nat,b:Nat,c:Nat,d:Nat)->Real:
    return big(tpi(K,g,a,b,c,d))
def TR(k:Nat,g:Nat,a:Nat,b:Nat,c:Nat,d:Nat)->Real:
    return big(tri(k,g,a,b,c,d))
assert all(abs(TP(K,g,a,b,c,d))<=100 and abs(TR(K,g,a,b,c,d))<=100 for K in range(30) for g in range(30) for a in range(8) for b in range(8) for c in range(8) for d in range(8)) #Tb
assert all(abs(CC(g,p,q,M))<=10 and CC(g,q,p,M)==ph(g,al(p),al(q))*CC(g,p,q,M) for g in range(30) for p in range(64) for q in range(64) for M in range(29)) #CC
assert all(abs(sum(CC(g,l*l+m,k*k+n,M)*CC(h,l*l+m,k*k+n,N) for m in range(2*l+1) for n in range(2*k+1))-(1 if g==h and M==N and ok(g,l,k)!=0 else 0))<=eps for g in range(30) for M in range(dM(g)) for h in range(30) for N in range(dM(h)) for l in range(8) for k in range(8)) #Corth
def aerr(p:Nat,q:Nat,r:Nat,s:Nat)->Real:
    @table(30)
    def A(g:Nat)->Real:
        return AA(g,p,q,r,s)
    @table(15)
    def t(j:Nat)->Real:
        return tm(j,p,r,q,s)
    return sum(abs(AA(K,p,r,s,q)-(0 if ok(K,al(p),al(r))==0 or ok(K,al(s),al(q))==0 else sum(TP(K,g,al(p),al(q),al(r),al(s))*A(g) for g in range(30)))) for K in range(30))+sum(abs((0 if pl(p,r)!=pl(q,s) else (2*real(k)+1)*sum(0 if leg(k,j)==0 else leg(k,j)*t(j) for j in range(15)))-(0 if rok(k,al(p),al(q),al(r),al(s))==0 else sum(TR(k,g,al(p),al(q),al(r),al(s))*A(g) for g in range(30)))) for k in range(15))
assert all(aerr(p,q,r,s)<=eps for p in range(64) for q in range(64) for r in range(64) for s in range(64)) #aerr
# ---- orbitals: set 0 for the lower bound, set 1 for the upper bound
def ns(y:Nat)->Nat: ...
def no(y:Nat)->Nat: ...
def ls(y:Nat,a:Nat)->Nat: ...
def sh(y:Nat,p:Nat)->Nat: ...
def mm(y:Nat,p:Nat)->Nat: ...
def ix(y:Nat,a:Nat,m:Nat)->Nat: ...
def ri(y:Nat,a:Nat,e:Nat)->Nat: ...
@table(2,no(0))
def ag(y:Nat,p:Nat)->Nat:
    return ls(y,sh(y,p))*ls(y,sh(y,p))+mm(y,p)
assert ns(0)<=100 and no(0)<=1000 #size
assert all(sh(y,p)<ns(y) and mm(y,p)<2*ls(y,sh(y,p))+1 and ix(y,sh(y,p),mm(y,p))==p for y in range(2) for p in range(no(y))) #sh
assert all(ls(y,a)<8 and all(ix(y,a,m)<no(y) and sh(y,ix(y,a,m))==a and mm(y,ix(y,a,m))==m for m in range(2*ls(y,a)+1)) for y in range(2) for a in range(ns(y))) #ix
def nn(y:Nat,a:Nat,b:Nat)->Real:
    return sum(big(ri(y,a,i))*big(ri(y,b,j))*(LC/(real(i+j+2)+1)) for i in range(40) for j in range(40))
assert all(0<nn(y,a,a) and all(a==b or ls(y,a)!=ls(y,b) or nn(y,a,b)==0 for b in range(ns(y))) for y in range(2) for a in range(ns(y))) #nn
@table(2,ns(0),40)
def rc(y:Nat,a:Nat,e:Nat)->Real:
    return big(ri(y,a,e))/sqrt(nn(y,a,a)/LC*Rr**3)
@table(2,ns(0),ns(0),79)
def pp(y:Nat,a:Nat,c:Nat,e:Nat)->Real:
    return sum(rc(y,a,i)*rc(y,c,e-i) if i<=e and e-i<40 else 0 for i in range(40))
def G0(n:Nat)->Real: ...
def Gc(y:Nat,n:Nat)->Real:
    return (0 if n<2 else G0(n-2)) if y==0 else dl(n,0)/Rr
@table(24,15,81)
def JJ(n:Nat,j:Nat,b:Nat)->Real:
    return sum(choose(n,i)*sum(mult(j,u,v)*((1/2)**u*(-1)**v*(-1/2)**(j-u-v))*(ye(i+v+2*(j-u-v))/(real(b+i+u+(j-u-v))+1)) for u in range(j+1) for v in range(j-u+1)) for i in range(n+1))
@table(2,15,79,79)
def KM(y:Nat,k:Nat,e:Nat,f:Nat)->Real:
    return Rr**6*sum(leg(k,j)*sum(Gc(y,n)*((JJ(n,j,e+2)+JJ(n,j,f+2))/real(e+f+n+5)) for n in range(24)) for j in range(15))
@table(2,15,ns(0),ns(0),79)
def half(y:Nat,k:Nat,b:Nat,d:Nat,e:Nat)->Real:
    return 0 if ns(y)<=b or ns(y)<=d else sum(pp(y,b,d,f)*KM(y,k,e,f) for f in range(79))
def Rk(y:Nat,k:Nat,a:Nat,c:Nat,b:Nat,d:Nat)->Real:
    return sum(pp(y,a,c,e)*half(y,k,b,d,e) for e in range(79))
assert all(abs(pp(0,a,c,e))<=1e62 and all(abs(half(0,k,a,c,e))<=1e6 for k in range(15)) for a in range(ns(0)) for c in range(ns(0)) for e in range(79)) #Rb
# ---- upper bound: doubles CI in each ball
NV=no(1)-5
assert 5<=no(1) and all(sum(big(ri(1,a,e)) for e in range(40))==0 for a in range(ns(1))) #dir
def tt(a:Nat,i:Nat,b:Nat,j:Nat)->Real: ...
def g0(a:Nat,b:Nat)->Real: ...
assert all(tt(a,i,b,j)==tt(b,j,a,i) for a in range(no(1)) for i in range(5) for b in range(no(1)) for j in range(5)) #tt
@table(no(1),5,no(1),5)
def uu(a:Nat,i:Nat,b:Nat,j:Nat)->Real:
    return 2*tt(a,i,b,j)-tt(a,j,b,i)
nrm=1+sum(tt(5+a,i,5+b,j)*uu(5+a,i,5+b,j) for a in range(NV) for i in range(5) for b in range(NV) for j in range(5))
@table(no(1),no(1))
def e1(p:Nat,q:Nat)->Real:
    return (2*dl(p,q)*nrm-2*sum(tt(5+a,q,5+b,j)*uu(5+a,p,5+b,j) for a in range(NV) for b in range(NV) for j in range(5)) if q<5 else 0) if p<5 else (0 if q<5 else 2*sum(tt(p,i,5+b,j)*uu(q,i,5+b,j) for i in range(5) for b in range(NV) for j in range(5)))
def evv(p:Nat,q:Nat,r:Nat,s:Nat)->Real:
    return dl(q,r)*e1(p,s)+2*sum(tt(p,i,r,j)*uu(q,i,s,j) for i in range(5) for j in range(5))
def evo(p:Nat,q:Nat,r:Nat,s:Nat)->Real:
    return 2*dl(r,s)*e1(p,q)-2*sum(tt(p,s,5+b,j)*uu(q,r,5+b,j) for b in range(NV) for j in range(5))-2*sum(tt(p,i,5+b,s)*uu(q,i,5+b,r) for i in range(5) for b in range(NV))
def eoo(p:Nat,q:Nat,r:Nat,s:Nat)->Real:
    return 2*dl(p,q)*e1(r,s)-2*sum(tt(5+a,q,5+b,j)*(2*dl(r,s)*uu(5+a,p,5+b,j)-dl(s,p)*uu(5+a,r,5+b,j)-dl(s,j)*uu(5+a,p,5+b,r)) for a in range(NV) for b in range(NV) for j in range(5))
def ess(p:Nat,q:Nat,r:Nat,s:Nat)->Real:
    return 2*sum(uu(p,q,5+b,j)*uu(s,r,5+b,j) for b in range(NV) for j in range(5))
def e2(p:Nat,q:Nat,r:Nat,s:Nat)->Real:
    return (((eoo(p,q,r,s) if s<5 else 0) if r<5 else (0 if s<5 else evo(r,s,p,q))) if q<5 else ((0 if s<5 else 2*uu(s,r,q,p)) if r<5 else (ess(r,s,p,q)+dl(q,r)*e1(p,s)-dl(s,p)*e1(r,q) if s<5 else 0))) if p<5 else (((0 if s<5 else ess(p,q,r,s)) if r<5 else (2*uu(p,q,r,s) if s<5 else 0)) if q<5 else ((evo(p,q,r,s) if s<5 else 0) if r<5 else (0 if s<5 else evv(p,q,r,s))))
def lam(l:Nat)->Real:
    return real(l)*(real(l)+1)
def ku(a:Nat,b:Nat)->Real:
    return Rr*sum(rc(1,a,i)*rc(1,b,j)*((real(i)*real(j)+lam(ls(1,b)))/(real(i+j)+1)) for i in range(40) for j in range(40))
def cu(a:Nat,b:Nat)->Real:
    return Rr**2*sum(rc(1,a,i)*rc(1,b,j)/(real(i+j+1)+1) for i in range(40) for j in range(40))
def LU()->Nat: ...
@table(ns(1),ns(1),ns(1),ns(1),15)
def Ru(a:Nat,c:Nat,b:Nat,d:Nat,k:Nat)->Real:
    return Rk(1,k,a,c,b,d)
@table(LU(),LU(),LU(),LU(),15)
def anu(p:Nat,r:Nat,q:Nat,s:Nat,k:Nat)->Real:
    return an(k,p,r,q,s)
Eat=sum(e1(p,q)*(dl(ag(1,p),ag(1,q))*(ku(sh(1,p),sh(1,q))/2-10*cu(sh(1,p),sh(1,q)))) for p in range(no(1)) for q in range(no(1)))+sum(0 if pl(ag(1,p),ag(1,r))!=pl(ag(1,q),ag(1,s)) else (e2(p,r,q,s)-dl(r,q)*e1(p,s))*sum(Ru(sh(1,p),sh(1,r),sh(1,q),sh(1,s),k)*anu(ag(1,p),ag(1,r),ag(1,q),ag(1,s),k) for k in range(15)) for p in range(no(1)) for r in range(no(1)) for q in range(no(1)) for s in range(no(1)))/2
assert 0<nrm and show(13*(Eat/nrm)+0.0001)<-1674.2489 #up
assert show(sum(abs(e1(p,q)/nrm-dl(ag(1,p),ag(1,q))*g0(sh(1,p),sh(1,q))) for p in range(no(1)) for q in range(no(1))))<=1e-12 and abs(sum(g0(sh(1,p),sh(1,p)) for p in range(no(1)))-10)<=1e-12 and show(sum(abs(e1(p,q)/nrm) for p in range(no(1)) for q in range(no(1))))<=20 #sph
# ---- splitting the Coulomb kernel, and the geometry
def NI(A:Nat,c:Nat)->Nat:
    return 300+300*(2906255810029928317//3**(3*A+c)%3)
@table(13,3)
def NP(A:Nat,c:Nat)->Nat:
    return NI(A,c)
hh=4.172/300
def pos(A:Nat,c:Nat)->Real:
    return (real(NI(A,c))-600)*hh
def FT(n:Nat)->Nat: ...
def kap()->Nat: ...
def vp(i:Nat)->Real: ...
@table(13,3,1200)
def cd(A:Nat,c:Nat,i:Nat)->Nat:
    return ((i-NP(A,c))+(NP(A,c)-(i+1)))**2
@table(13,120)
def cdm(A:Nat,K:Nat)->Nat:
    return min(cd(A,2,10*K),cd(A,2,10*K+9))
assert all(cdm(A,k//10)<=cd(A,2,k) for A in range(13) for k in range(1200)) #cdm
assert all(sum(FT(min(360000,cd(A,0,i)+cd(A,1,j)+cdm(A,K))) for A in range(13))<=kap() or all(sum(FT(min(360000,cd(A,0,i)+cd(A,1,j)+cd(A,2,10*K+k))) for A in range(13))<=kap() for k in range(10)) for i in range(1200) for j in range(1200) for K in range(120)) #grid6
assert all(FT(n+1)<=FT(n) for n in range(360000)) #anti
def WW(d:Real)->Real:
    return 10*(1-erf(d/2))/d
assert all(WW(max(Rr,sqrt(n)*hh))<=FT(n)/1e9 for n in range(360001)) #far
def vpe(x:Real)->Real:
    return sum(vp(k)*x**k for k in range(14))
def vpa(x:Real)->Real:
    return sum(abs(vp(k))*x**k for k in range(14))
def cell(i:Nat)->Nat:
    return (i+1)**2*449986//40000000000000+1
assert all(cell(i)<=360000 and (Rr*((real(i)+1)/2000000))**2<=cell(i)*hh**2 and 10*(1-erf(Rr*(i/2000000)/2))+(vpe(i/2000000)+(vpa((real(i)+1)/2000000)-vpa(i/2000000)))/Rr<=FT(cell(i))/1e9*(Rr*(i/2000000)) for i in range(2000000)) #near
assert all(-30<=vpe(i/10000)-(vpa((real(i)+1)/10000)-vpa(i/10000)) and -10<=(real(i)+1)/10000*(vpe(i/10000)-(vpa((real(i)+1)/10000)-vpa(i/10000))) for i in range(10000)) #vlow
assert all(0<=G0(n) for n in range(22)) and all(Rr<=sum(G0(n)*(2*(i/3000000))**n for n in range(22))*(1-erf(0.54*(Rr*(2*((real(i)+1)/3000000))))) for i in range(3000000)) #G0
def gg(a:Real,s:Real)->Real:
    return 2/sqrt(pi)/sqrt(a)*boys(0,s/a)
ae=1/0.54**2/2
def d2(A:Nat,B:Nat)->Real:
    return sum((pos(A,c)-pos(B,c))**2 for c in range(3))
Econst=sum(100/sqrt(d2(A,B)) for A in range(13) for B in range(A))-50*sum(gg(4-ae+(4-ae),d2(A,B)) for A in range(13) for B in range(13))-65*gg(ae+ae,0)
# ---- dipole fluctuations
def da(j:Nat)->Real: ...
def dq(j:Nat)->Real: ...
def gp(k:Nat)->Real: ...
def ex(M:Nat,c:Nat)->Nat:
    return 1 if M<3 and c==(M+1)%3 else 0
def dpos(I:Nat,s:Nat,c:Nat)->Real:
    return pos(I//3,c)+(-1)**s*1e-8*ex(I%3,c)
assert all(1<=da(j) for j in range(2)) and psd(39,lambda I,J:dl(I,J)/2-sum(dq(j)*(-1)**s*(dq(k)*(-1)**t)*gg(da(j)+da(k),sum((dpos(I,s,c)-dpos(J,t,c))**2 for c in range(3))) for j in range(2) for s in range(2) for k in range(2) for t in range(2))) #dip
def dco(j:Nat)->Real:
    return dq(j)*(2/sqrt(pi)/sqrt(ae+da(j)))*4e-8/(ae+da(j))
def gpa(x:Real)->Real:
    return sum(abs(gp(k))*x**k for k in range(10))
assert all(abs(sum(dco(j)*boys(1,(Rr*(i/2000000))**2/(ae+da(j))) for j in range(2))-sum(gp(k)*(i/2000000)**k for k in range(10)))+(gpa((real(i)+1)/2000000)-gpa(i/2000000))+sum(abs(dco(j))*(9e-6/(ae+da(j))) for j in range(2))<=1e-5 for i in range(2000000)) #gp
# ---- the radial one-electron bounds
def hr(a:Nat,b:Nat)->Real: ...
def pii(k:Nat,i:Nat)->Nat: ...
def sii(i:Nat)->Nat: ...
def tc(k:Nat,i:Nat)->Real:
    return (real(k)+1)*dl(i,k)-real(k)*dl(i,k+1)
@table(42,60)
def tmo(k:Nat,j:Nat)->Real:
    return sum(tc(k,i)/(real(i+j)+1) for i in range(43))
assert psd(42,lambda k,n:sum(tmo(k,j+1)*tmo(n,j+1) for j in range(42))-1e-145*dl(k,n)) #tinv
assert big(sii(0))==1 #s0
ss=sum(big(sii(i))*big(sii(j))/(real(i+j+0)+1) for i in range(43) for j in range(43))
@table(42,56)
def vt(k:Nat,e:Nat)->Real:
    return sum(vp(i)*tc(k,e-i) if i<=e and e-i<43 else 0 for i in range(14))
@table(42,56)
def res(k:Nat,e:Nat)->Real:
    return vt(k,e)-(big(pii(k,e)) if e<42 else 0)
@table(42,42)
def form0(k:Nat,n:Nat)->Real:
    return sum(real(i)*tc(k,i)*(real(j)*tc(n,j))/(real(i+j+0)+1) for i in range(43) for j in range(43))/2+sum(vt(k,i)*tc(n,j)/(real(i+j+1)+1) for i in range(56) for j in range(43))-sum(res(k,i)*res(n,j)/(real(i+j+1)+1) for i in range(56) for j in range(56))/894
@table(42,42)
def form1(k:Nat,n:Nat)->Real:
    return sum(tc(k,i)*tc(n,j)/(real(i+j+0)+1) for i in range(43) for j in range(43))-tc(k,0)*tc(n,0)*ss
@table(ns(0),42)
def ut(a:Nat,k:Nat)->Real:
    return Rr**3*sum(rc(0,a,i)*tc(k,j)/(real(i+j+2)+1) for i in range(40) for j in range(43))
assert all(psd(42,lambda k,n:Rr*(form0(k,n)+lam(l)/2*form1(k,n))-sum(hr(a,b)*ut(a,k)*ut(b,n) if ls(0,a)==l and ls(0,b)==l else 0 for a in range(ns(0)) for b in range(ns(0)))) for l in range(8)) #rad
# ---- the sum-of-squares certificate. Types: 0 Q, 1 singlet G, 2 triplet G, 3 dipole, 4 pair repulsion
def row(y:Nat,g:Nat,a:Nat,b:Nat)->Nat: ...
def rk(y:Nat,g:Nat)->Nat: ...
def NR()->Nat: ...
def NX()->Nat: ...
def RK()->Nat: ...
def rb(y:Nat,g:Nat)->Nat: ...
def fo(i:Nat)->Nat: ...
def fs(i:Nat,k:Nat)->Real: ...
def fd(i:Nat)->Real: ...
def msk(a:Nat,b:Nat)->Nat: ...
@table(NR(),RK())
def Fr(i:Nat,k:Nat)->Real:
    return fs(i,k)*fd(fo(i)+k)
def Fv(y:Nat,g:Nat,a:Nat,b:Nat,k:Nat)->Real:
    return 0 if row(y,g,a,b)==0 else Fr(rb(y,g)+row(y,g,a,b),k)
def XD(i:Nat,j:Nat,n:Nat)->Real:
    return sum(Fr(i,k)*Fr(j,k) for k in range(n))
@table(NX(),NX(),4,17)
def XT(i:Nat,j:Nat,y:Nat,g:Nat)->Real:
    return XD(rb(y,g)+i,rb(y,g)+j,rk(y,g))
def XX(y:Nat,g:Nat,a:Nat,b:Nat,c:Nat,d:Nat)->Real:
    return 0 if row(y,g,a,b)==0 or row(y,g,c,d)==0 else XT(row(y,g,a,b),row(y,g,c,d),y,g) if y<4 else XD(rb(y,g)+row(y,g,a,b),rb(y,g)+row(y,g,c,d),rk(y,g))
assert all(rk(y,g)<=1000 and all((row(y,g,a,b)==0 or (ok(g,ls(0,a),ls(0,b))!=0 and (y==4 or msk(a,b)!=0))) and all(abs(Fv(y,g,a,b,k))<=100 for k in range(rk(y,g))) for a in range(ns(0)) for b in range(ns(0))) for y in range(5) for g in range(30)) #Fv
assert all(rk(3,g)==(1 if g==3 else 0) for g in range(30)) #rk3
def Pan(y:Nat,g:Nat,a:Nat,b:Nat,c:Nat,d:Nat)->Real:
    return 0 if msk(a,c)==0 or msk(d,b)==0 else sum(0 if ok(K,ls(0,a),ls(0,c))==0 or ok(K,ls(0,d),ls(0,b))==0 else XX(y,K,a,c,d,b)*TP(K,g,ls(0,a),ls(0,b),ls(0,c),ls(0,d)) for K in range(30))
def Zr(g:Nat,a:Nat,b:Nat,c:Nat,d:Nat)->Real:
    return 0 if ok(g,ls(0,a),ls(0,b))==0 or ok(g,ls(0,c),ls(0,d))==0 else XX(0,g,a,b,c,d)+Pan(1,g,a,b,c,d)+Pan(3,g,a,b,c,d)-Pan(2,g,a,b,c,d)-ph(g,ls(0,c),ls(0,d))*Pan(2,g,a,b,d,c)-ph(g,ls(0,a),ls(0,b))*Pan(2,g,b,a,c,d)
def sz(g:Nat)->Nat: ...
def s1(g:Nat,i:Nat)->Nat: ...
def s2(g:Nat,i:Nat)->Nat: ...
def dlt(g:Nat)->Real: ...
assert all(row(4,g,a,b)==0 or (row(4,g,a,b)-1<sz(g) and s1(g,row(4,g,a,b)-1)==a and s2(g,row(4,g,a,b)-1)==b) for g in range(30) for a in range(ns(0)) for b in range(ns(0))) #row
assert all((row(4,g,a,b)!=0 and row(4,g,c,d)!=0) or Zr(g,a,b,c,d)==0 for a in range(ns(0)) for b in range(ns(0)) for g in range(30) for c in range(ns(0)) for d in range(ns(0))) #Zoff
assert all(0<=dlt((u*6+v)) and psd(sz((u*6+v)),lambda i,j:XX(4,(u*6+v),s1((u*6+v),i),s2((u*6+v),i),s1((u*6+v),j),s2((u*6+v),j))+dlt((u*6+v))*dl(s1((u*6+v),i),s1((u*6+v),j))*dl(s2((u*6+v),i),s2((u*6+v),j))-Zr((u*6+v),s1((u*6+v),i),s2((u*6+v),i),s1((u*6+v),j),s2((u*6+v),j))) for u in range(5) for v in range(6)) #Zpsd6
def RB(g:Nat,a:Nat,b:Nat,c:Nat,d:Nat)->Real:
    return sum(0 if rok(k,ls(0,a),ls(0,b),ls(0,c),ls(0,d))==0 else Rk(0,k,a,c,b,d)*TR(k,g,ls(0,a),ls(0,b),ls(0,c),ls(0,d)) for k in range(15))
def SZ()->Nat: ...
def ro(g:Nat)->Nat: ...
def rg(i:Nat)->Nat: ...
assert all(rg(ro(g)+i)==g for g in range(30) for i in range(sz(g))) #rg
@table(ro(30),SZ())
def RT(i:Nat,j:Nat)->Real:
    return 0 if sz(rg(i))<=j else RB(rg(i),s1(rg(i),i-ro(rg(i))),s2(rg(i),i-ro(rg(i))),s1(rg(i),j),s2(rg(i),j))
@table(ro(30),RK())
def RF(i:Nat,k:Nat)->Real:
    return 0 if rk(4,rg(i))<=k else sum(RT(i,j)*Fr(rb(4,rg(i))+(j+1),k) for j in range(sz(rg(i))))
assert all(s1(g,j)<ns(0) and s2(g,j)<ns(0) and row(4,g,s1(g,j),s2(g,j))==j+1 for g in range(30) for j in range(sz(g))) #rowi
assert all(psd(rk(4,(u*6+v)),lambda k,n:dl(k,n)/2-sum(0 if row(4,(u*6+v),a,b)==0 else Fv(4,(u*6+v),a,b,k)*RF(ro((u*6+v))+(row(4,(u*6+v),a,b)-1),n) for a in range(ns(0)) for b in range(ns(0)))) for u in range(5) for v in range(6)) #FRF6
eta2=1e-9+sum(0 if row(4,g,a,b)==0 else dlt(g)*sum(abs(CC(g,ls(0,a)*ls(0,a)+m,ls(0,b)*ls(0,b)+n,M)) for m in range(2*ls(0,a)+1) for n in range(2*ls(0,b)+1))**2 for g in range(30) for M in range(dM(g)) for a in range(ns(0)) for b in range(ns(0)))
def LL(y:Nat,p:Nat,q:Nat,r:Nat,s:Nat)->Real:
    return 0 if msk(sh(0,p),sh(0,q))==0 or msk(sh(0,r),sh(0,s))==0 else sum(XX(y,g,sh(0,p),sh(0,q),sh(0,r),sh(0,s))*AA(g,ag(0,p),ag(0,q),ag(0,r),ag(0,s)) for g in range(30))
def gv(y:Nat,g:Nat,M:Nat,k:Nat,p:Nat,q:Nat)->Real:
    return Fv(y,g,sh(0,p),sh(0,q),k)*CC(g,ag(0,p),ag(0,q),M)
def cv(g:Nat,k:Nat)->Real: ...
def q1(p:Nat)->Real: ...
def th(p:Nat)->Real: ...
def DD(p:Nat,q:Nat)->Real: ...
def e0(p:Nat)->Real: ...
def etas()->Real: ...
@table(3,no(0),no(0))
def gd(M:Nat,p:Nat,q:Nat)->Real:
    return gv(3,3,M,0,p,q)
assert all(Fv(3,3,a,b,0)==-(ph(3,ls(0,a),ls(0,b))*Fv(3,3,b,a,0)) for a in range(ns(0)) for b in range(ns(0))) #gd
def co(p:Nat,j:Nat,r:Nat)->Real:
    return gd(j,p,r) if j<3 else -DD(p,r)
def gq(j:Nat,i:Nat)->Real:
    return (0 if i==0 else Rr*gp(i-1)) if j<3 else dl(i,0)
@table(4,ns(0),50)
def gr(j:Nat,a:Nat,e:Nat)->Real:
    return sum(gq(j,i)*rc(0,a,e-i) if i<=e and e-i<40 else 0 for i in range(11))
def NL()->Nat: ...
@table(NL(),NL(),4,4)
def grr(a:Nat,b:Nat,j:Nat,k:Nat)->Real:
    return Rr**3*sum(gr(j,a,e)*gr(k,b,f)/(real(e+f+2)+1) for e in range(50) for f in range(50))
assert all(0<=q1(p) and 0<th(p) and 0<=e0(p) and sum(0 if co(p,j,r)==0 else sum(0 if co(p,k,s)==0 else co(p,j,r)*co(p,k,s)*(grr(sh(0,r),sh(0,s),j,k)*ym(ag(0,r),ag(0,s),ex(j,0)+ex(k,0),ex(j,1)+ex(k,1),ex(j,2)+ex(k,2))) for k in range(4) for s in range(no(0))) for j in range(4) for r in range(no(0)))<=e0(p)**2 for p in range(no(0))) #e0
@table(no(0))
def ep(p:Nat)->Real:
    return e0(p)+sum(abs(gd(M,p,r))*3e-5 for M in range(3) for r in range(no(0)))
eta1=etas()+sum(ep(p)*th(p) for p in range(no(0)))
def h1(p:Nat,q:Nat)->Real:
    return dl(ag(0,p),ag(0,q))*hr(sh(0,p),sh(0,q))+2*DD(p,q)+dl(p,q)*(etas()-ep(p)/th(p))
def hc(p:Nat,s:Nat)->Real:
    return sum(LL(1,p,r,s,r)+LL(3,p,r,s,r)+3*LL(2,p,r,s,r)-2*LL(0,r,p,r,s)-2*LL(0,p,r,s,r)+LL(0,r,p,s,r)+LL(0,p,r,r,s) for r in range(no(0)))+2*(0 if msk(sh(0,p),sh(0,s))==0 else sum(cv(g,k)*gv(1,g,M,k,p,s) for g in range(30) for M in range(dM(g)) for k in range(rk(1,g))))-dl(p,s)*q1(p)
assert 0<=etas() and 0<=eta1 and 0<=eta2 and psd(no(0),lambda p,q:h1(p,q)-hc(p,q)) #h1
cst=sum(4*LL(0,p,q,p,q)-2*LL(0,p,q,q,p) for p in range(no(0)) for q in range(no(0)))+sum(cv(g,k)**2 for g in range(30) for M in range(dM(g)) for k in range(rk(1,g)))+2*sum(q1(p) for p in range(no(0)))
assert -1684.0655<=show(Econst-130*(kap()/1e9)-13*cst-130*eta1-16770*eta2) #low
```

The certificate's arrays, by value or by size: limb: 24995 × 11; NBIG = 24995; ok: 30 × 8 × 8; ph: 30 × 8 × 8; ci: 30 × 64 × 64 × 29; tpi: 30 × 30 × 8 × 8 × 8 × 8; tri: 30 × 30 × 8 × 8 × 8 × 8; rok: 30 × 8 × 8 × 8 × 8; ns = [84, 28]; no = [552, 130]; ls: 2 × 84; sh: 2 × 552; mm: 2 × 552; ix: 2 × 84 × 15; ri: 2 × 84 × 40; pl: 64 × 64; leg: 15 × 15; G0: 22; tt: 130 × 5 × 130 × 5; g0: 28 × 28; LU = 36; FT: 360001; kap = 253568969; vp: 14; da = [3.6, 4.6]; dq = [743382360.2408404, -715669065.8510619]; gp: 10; NL = 43; pii: 42 × 42; sii: 43; hr: 84 × 84; row: 5 × 30 × 84 × 84; fo: 18470; rk: 5 × 30; msk: 84 × 84; sz: 30; s1: 30 × 3000; s2: 30 × 3000; dlt: 30; cv: 30 × 1000; fd: 1245312; SZ = 2097; RK = 183; ro: 31; rg: 11392; q1: 552; th: 552; DD: 552 × 552; e0: 552; etas = 0.000754979152412246; rb: 5 × 30; fs: 18470 × 183; NR = 18470; NX = 427.

The calls to `show` printed:

```text
[-1674.248902902694590963066 +/- 4.79e-23]
[2.978103643747974012197729e-16 +/- 1.13e-41]
[10.05108172868822099854764 +/- 1.67e-24]
[-1684.065349109615574904892 +/- 3.70e-22]
```

## Proof

Comments that start with `-->` or `/->` are Lean's own output: what is new in the first goal and its hypotheses before the next tactic, apart from very long entries. In them, … is a subterm that hasn't changed since that goal or hypothesis was last shown.

```lean
-- Left out here: 8 repetitive declarations (FF, f_yo, f_pl, …, f_aerr).
theorem f_size [FF] :   (((Numerics.«ns» (0 : ℕ)) ≤ (100 : ℕ)) ∧ ((Numerics.«no» (0 : ℕ)) ≤ (1000 : ℕ))) := (FF.h).2.2.2.2.2.2.2.1

-- Left out here: 6 repetitive declarations (f_sh, f_ix, f_nn, …, f_tt).
theorem f_up [FF] :   (((0 : ℝ) < Numerics.«nrm») ∧ (((((13 : ℝ) * (Numerics.«Eat» / Numerics.«nrm»)) + (0.0001 : ℝ))) < (-(1674.2489 : ℝ)))) := (FF.h).2.2.2.2.2.2.2.2.2.2.2.2.2.2.1

-- Left out here: 11 repetitive declarations (f_sph, f_cdm, f_grid6, …, f_tinv).
theorem f_s0 [FF] :   ((Numerics.«big» (Numerics.«sii» (0 : ℕ))) = (1 : ℝ)) := (FF.h).2.2.2.2.2.2.2.2.2.2.2.2.2.2.2.2.2.2.2.2.2.2.2.2.2.2.1

-- Left out here: 13 repetitive declarations (f_rad, f_Fv, f_rk3, …, f_low).
theorem ydv0 : Numerics.yd 0 0 = 256512 ∧ Numerics.yd 0 1 = 256000 ∧ Numerics.yd 0 2 = 256000 ∧ Numerics.yd 0 3 = 256000 ∧ Numerics.yd 0 4 = 256000 ∧ Numerics.yd 0 5 = 256000 ∧ Numerics.yd 0 6 = 256000 ∧ Numerics.yd 0 7 = 256000 ∧ Numerics.yd 0 8 = 256000 ∧ Numerics.yd 0 9 = 256000 ∧ Numerics.yw 0 = 1024 := by decide +kernel

-- Left out here: 63 repetitive declarations (ydv1, ydv2, ydv3, …, ydv63).
macro "ydsimp" : tactic => `(tactic| simp only [ydv0,ydv1,ydv2,ydv3,ydv4,ydv5,ydv6,ydv7,ydv8,ydv9,ydv10,ydv11,ydv12,ydv13,ydv14,ydv15,ydv16,ydv17,ydv18,ydv19,ydv20,ydv21,ydv22,ydv23,ydv24,ydv25,ydv26,ydv27,ydv28,ydv29,ydv30,ydv31,ydv32,ydv33,ydv34,ydv35,ydv36,ydv37,ydv38,ydv39,ydv40,ydv41,ydv42,ydv43,ydv44,ydv45,ydv46,ydv47,ydv48,ydv49,ydv50,ydv51,ydv52,ydv53,ydv54,ydv55,ydv56,ydv57,ydv58,ydv59,ydv60,ydv61,ydv62,ydv63])
noncomputable def LBv : ℝ := -1684.0655
noncomputable def UBv : ℝ := -1674.2489
open MeasureTheory Numerics Finset
set_option maxRecDepth 10000
set_option maxHeartbeats 1000000
noncomputable section
section Util
macro "sc" : tactic => `(tactic| refine Finset.sum_congr rfl fun _ _ => ?_)
theorem scc {α β} {s : Finset α} {t : Finset β} {f : α → β → ℝ} {g : β → α → ℝ} (h : ∀ a ∈ s, ∀ b ∈ t, f a b = g b a) : ∑ a ∈ s, ∑ b ∈ t, f a b = ∑ b ∈ t, ∑ a ∈ s, g b a := by
  rw [sum_comm]; /-> ⊢ ∑ y ∈ t, ∑ x ∈ s, f x y = ∑ b ∈ t, ∑ a ∈ s, g b a -/ exact sum_congr rfl fun b hb => sum_congr rfl fun a ha => h a ha b hb
theorem in2 {α β γ} {s : Finset α} {t : Finset β} {u : Finset γ} {f : α → β → γ → ℝ} : ∑ a ∈ s, ∑ b ∈ t, ∑ c ∈ u, f a b c = ∑ b ∈ t, ∑ c ∈ u, ∑ a ∈ s, f a b c := by
  rw [sum_comm]; sc; rw [sum_comm]
theorem in3 {α β γ δ} {s : Finset α} {t : Finset β} {u : Finset γ} {v : Finset δ} {f : α → β → γ → δ → ℝ} : ∑ a ∈ s, ∑ b ∈ t, ∑ c ∈ u, ∑ d ∈ v, f a b c d = ∑ b ∈ t, ∑ c ∈ u, ∑ d ∈ v, ∑ a ∈ s, f a b c d := by
  rw [sum_comm]; sc; /-> x✝¹ : β;  x✝ : x✝¹ ∈ t  ⊢ ∑ x ∈ s, ∑ c ∈ u, ∑ d ∈ v, f x x✝¹ c d = ∑ c ∈ u, ∑ d ∈ v, ∑ a ∈ s, f a x✝¹ c d -/ rw [in2]
theorem in4 {α β γ δ ε} {s : Finset α} {t : Finset β} {u : Finset γ} {v : Finset δ} {w : Finset ε} {f : α → β → γ → δ → ε → ℝ} : ∑ a ∈ s, ∑ b ∈ t, ∑ c ∈ u, ∑ d ∈ v, ∑ e ∈ w, f a b c d e = ∑ b ∈ t, ∑ c ∈ u, ∑ d ∈ v, ∑ e ∈ w, ∑ a ∈ s, f a b c d e := by
  rw [sum_comm]; sc; /-> x✝¹ : β;  x✝ : x✝¹ ∈ t  ⊢ ∑ x ∈ s, ∑ c ∈ u, ∑ d ∈ v, ∑ e ∈ w, f x x✝¹ c d e = ∑ c ∈ u, ∑ d ∈ v, ∑ e ∈ w, ∑ a ∈ s, f a x✝¹ c d e -/ rw [in3]
theorem sw22 {α β γ δ} {s : Finset α} {t : Finset β} {u : Finset γ} {v : Finset δ} {f : α → β → γ → δ → ℝ} : ∑ a ∈ s, ∑ b ∈ t, ∑ c ∈ u, ∑ d ∈ v, f a b c d = ∑ c ∈ u, ∑ d ∈ v, ∑ a ∈ s, ∑ b ∈ t, f a b c d := by
  rw [in3, in3]
theorem rlt {a n : ℕ} (h : a ∈ range n) : a < n := mem_range.1 h
theorem dle (a b) : dl a b = if a = b then 1 else 0 := by simp [dl]
theorem dl_comm (a b) : dl a b = dl b a := by simp [dle, eq_comm]
theorem Rpos : 0 < Rr := by norm_num [Rr]
theorem ifz {c : Prop} [Decidable c] {x : ℝ} (h : c → x = 0) : (if c then 0 else x) = x := by split_ifs with k <;> simp [*]
theorem psd_pull {n m} (h : psd n m) {ι} (s : Finset ι) (e : ι → ℕ) (he : ∀ i ∈ s, e i < n) (x : ι → ℝ) : 0 ≤ ∑ i ∈ s, ∑ j ∈ s, x i * m (e i) (e j) * x j := by
  refine (h fun a => ∑ i ∈ s, if e i = a then x i else 0).trans_eq ?_
  --> ⊢ (∑ i ∈ range n, ∑ j ∈ range n, (∑ i_1 ∈ s, if e i_1 = i then x i_1 else 0) * m i j * ∑ i ∈ s, if e i = j then x i else 0) = …
  simp only [sum_mul]; simp only [mul_sum]; rw [sw22]
  --> ⊢ (∑ c ∈ s, ∑ d ∈ s, ∑ a ∈ range n, ∑ b ∈ range n, (if e c = a then x c else 0) * m a b * if e d = b then x d else 0) = …
  refine sum_congr rfl fun i hi => sum_congr rfl fun j hj => ?_
  --> i : ι;  hi : i ∈ s;  j : ι;  hj : j ∈ s
  --> ⊢ (∑ a ∈ range n, ∑ b ∈ range n, (if e i = a then x i else 0) * m a b * if e j = b then x j else 0) = x i * m (e i) (e j) * x j
  simp [he i hi, he j hj]
def BM {X} [MeasurableSpace X] (f : X → ℝ) : Prop := Measurable f ∧ ∃ C, ∀ x, |f x| ≤ C
section
variable {X Z : Type*} [MeasurableSpace X] [MeasurableSpace Z] {f g : X → ℝ} {μ : Measure X}
theorem BM.const (c : ℝ) : BM fun _ : X => c := ⟨measurable_const, _, fun _ => le_rfl⟩
theorem BM.add (h : BM f) (k : BM g) : BM fun x => f x + g x := let ⟨a, C, b⟩ := h; let ⟨c, D, d⟩ := k; ⟨a.add c, C+D, fun x => (abs_add_le _ _).trans (add_le_add (b x) (d x))⟩
theorem absmul {a b A B : ℝ} (h : |a| ≤ A) (k : |b| ≤ B) : |a*b| ≤ A*B := by rw [abs_mul]; exact mul_le_mul h k (abs_nonneg _) ((abs_nonneg _).trans h)
theorem BM.mul (h : BM f) (k : BM g) : BM fun x => f x * g x := let ⟨a, C, b⟩ := h; let ⟨c, D, d⟩ := k; ⟨a.mul c, C*D, fun x => absmul (b x) (d x)⟩
theorem BM.cmul (h : BM f) (c : ℝ) : BM fun x => c * f x := (BM.const c).mul h
theorem BM.sub (h : BM f) (k : BM g) : BM fun x => f x - g x := by simpa [sub_eq_add_neg] using h.add (k.cmul (-1))
theorem BM.sq (h : BM f) : BM fun x => f x ^ 2 := by simpa only [pow_two] using h.mul h
theorem BM.comp (h : BM f) {e : Z → X} (k : Measurable e) : BM fun x => f (e x) := let ⟨a, C, b⟩ := h; ⟨a.comp k, C, fun _ => b _⟩
theorem BM.sum {ι} (s : Finset ι) {f : ι → X → ℝ} (h : ∀ i, BM (f i)) : BM fun x => ∑ i ∈ s, f i x := …  -- left out, as it's much like another proof
theorem BM.int (h : BM f) [IsFiniteMeasure μ] : Integrable f μ := let ⟨a, C, b⟩ := h; .of_bound a.aestronglyMeasurable C (.of_forall b)
theorem BM.imul (h : BM f) (k : Integrable g μ) : Integrable (fun x => f x * g x) μ := let ⟨a, C, b⟩ := h; k.bdd_mul a.aestronglyMeasurable (.of_forall b)
theorem BM.muli (h : BM f) (k : Integrable g μ) : Integrable (fun x => g x * f x) μ := by simpa only [mul_comm] using h.imul k
theorem BM.integ {f : X × Z → ℝ} (h : BM f) (μ : Measure X) [IsFiniteMeasure μ] : BM fun z => ∫ x, f (x, z) ∂μ :=
  let ⟨a, C, b⟩ := h; ⟨a.stronglyMeasurable.integral_prod_left'.measurable, _, fun z => norm_integral_le_of_norm_le_const (f := fun x => f (x,z)) (.of_forall fun x => b _)⟩
theorem isum {ι} (s : Finset ι) (c : ι → ℝ) {f : ι → X → ℝ} (h : ∀ i, Integrable (f i) μ) : ∫ x, ∑ i ∈ s, c i * f i x ∂μ = ∑ i ∈ s, c i * ∫ x, f i x ∂μ := by
  rw [integral_finset_sum _ fun i _ => (h i).const_mul _]; simp only [integral_const_mul]
theorem icg (h : ∀ x, f x = g x) : ∫ x, f x ∂μ = ∫ x, g x ∂μ := by simp only [h]
/-- integrable, with a given integral -/
def HI (μ : Measure X) (f : X → ℝ) (v : ℝ) := Integrable f μ ∧ ∫ x, f x ∂μ = v
variable {a b : ℝ}
theorem HI.of (h : Integrable f μ) : HI μ f (∫ x, f x ∂μ) := ⟨h, rfl⟩
theorem BM.hi (h : BM f) (μ : Measure X) [IsFiniteMeasure μ] : HI μ f (∫ x, f x ∂μ) := ⟨h.int, rfl⟩
theorem HI.add (h : HI μ f a) (k : HI μ g b) : HI μ (fun x => f x + g x) (a+b) := ⟨h.1.add k.1, by rw [integral_add h.1 k.1, h.2, k.2]⟩
theorem HI.sub (h : HI μ f a) (k : HI μ g b) : HI μ (fun x => f x - g x) (a-b) := ⟨h.1.sub k.1, by rw [integral_sub h.1 k.1, h.2, k.2]⟩
theorem HI.cm (h : HI μ f a) (c : ℝ) : HI μ (fun x => c * f x) (c*a) := ⟨h.1.const_mul c, by rw [integral_const_mul, h.2]⟩
theorem HI.sum {ι} (s : Finset ι) {f : ι → X → ℝ} {v : ι → ℝ} (h : ∀ i ∈ s, HI μ (f i) (v i)) : HI μ (fun x => ∑ i ∈ s, f i x) (∑ i ∈ s, v i) := …  -- left out, as it's much like another proof
theorem HI.cg (h : HI μ f a) (k : ∀ x, g x = f x) (e : b = a) : HI μ g b := by rwa [funext k, e]
theorem HI.ae (h : HI μ f a) (k : ∀ᵐ x ∂μ, f x = g x) : HI μ g a := ⟨h.1.congr k, (integral_congr_ae k).symm.trans h.2⟩
theorem HI.eq (h : HI μ f a) (k : ∀ x, g x = f x) : ∫ x, g x ∂μ = a := (h.cg k rfl).2
theorem HI.lea (h : HI μ f a) (k : HI μ g b) (l : ∀ᵐ x ∂μ, f x ≤ g x) : a ≤ b := h.2 ▸ k.2 ▸ integral_mono_ae h.1 k.1 l
theorem HI.le (h : HI μ f a) (k : HI μ g b) (l : ∀ x, f x ≤ g x) : a ≤ b := h.lea k (.of_forall l)
theorem HI.pos (h : HI μ f a) (l : ∀ x, 0 ≤ f x) : 0 ≤ a := h.2 ▸ integral_nonneg l
theorem HI.abs (h : HI μ f a) (k : HI μ g b) (l : ∀ x, |f x| ≤ g x) : |a| ≤ b := by
  have := (h.cm (-1)).le k fun x => by linarith [(abs_le.1 (l x)).1]
  --> this : -1 * a ≤ b
  exact abs_le.2 ⟨by linarith, h.le k fun x => (abs_le.1 (l x)).2⟩
theorem HI.quad {ι κ} (s : Finset ι) (t : Finset κ) (c : ι → ℝ) (d : κ → ℝ) {f : ι → X → ℝ} {g : κ → X → ℝ} {v : ι → κ → ℝ} (h : ∀ i ∈ s, ∀ j ∈ t, HI μ (fun x => f i x * g j x) (v i j)) :
    HI μ (fun x => (∑ i ∈ s, c i * f i x) * ∑ j ∈ t, d j * g j x) (∑ i ∈ s, ∑ j ∈ t, c i * d j * v i j) := …  -- left out, as it's much like another proof
theorem bessel {n : ℕ} {u : ℕ → X → ℝ} {z : ℕ → ℝ} (h : ∀ p < n, ∀ q < n, HI μ (fun x => u p x * u q x) (dl p q)) (k : ∀ p, HI μ (fun x => u p x * f x) (z p)) (l : HI μ (fun x => f x^2) a) :
    HI μ (fun x => (f x - ∑ p ∈ range n, z p * u p x)^2) (a - ∑ p ∈ range n, z p^2) := by
  refine ((l.sub ((HI.sum (range n) fun p _ => (k p).cm (z p)).cm 2)).add (HI.quad (range n) (range n) z z fun p hp q hq => h p (rlt hp) q (rlt hq))).cg (fun x => ?_) ?_
  --> x : X
  --> ⊢ … = f x ^ 2 - 2 * ∑ i ∈ range n, z i * (u i x * f x) + (∑ i ∈ range n, z i * u i x) * ∑ j ∈ range n, z j * u j x
  · simp only [← mul_assoc, ← sum_mul]; /-> ⊢ … = f x ^ 2 - (2 * ∑ i ∈ range n, z i * u i x) * f x + (∑ p ∈ range n, z p * u p x) * ∑ p ∈ range n, z p * u p x -/ ring
  --> ⊢ a - ∑ p ∈ range n, z p ^ 2 = a - 2 * ∑ i ∈ range n, z i * z i + ∑ i ∈ range n, ∑ j ∈ range n, z i * z j * dl i j
  · simp +contextual only [dle, mul_ite, mul_one, mul_zero, sum_ite_eq, if_true, pow_two]; /-> ⊢ a - ∑ x ∈ range n, z x * z x = a - 2 * ∑ i ∈ range n, z i * z i + ∑ i ∈ range n, z i * z i -/ ring
theorem HI.cs {c A B : ℝ} (h : HI μ (fun x => f x^2) a) (k : HI μ (fun x => g x^2) b) (l : HI μ (fun x => f x * g x) c) (ha : a ≤ A^2) (hb : b ≤ B^2) (A0 : 0 ≤ A) (B0 : 0 ≤ B) : |c| ≤ A*B := by
  have := discrim_le_zero (a := A^2) (b := 2*c) (c := B^2) fun t => by
    --> t : ℝ  ⊢ 0 ≤ A ^ 2 * (t * t) + 2 * c * t + B ^ 2
    have := (((h.cm (t^2)).add (l.cm (2*t))).add k).pos fun x => by nlinarith [sq_nonneg (t*f x+g x)]
    --> this : 0 ≤ t ^ 2 * a + 2 * t * c + b
    nlinarith [sq_nonneg t]
  --> this : discrim (A ^ 2) (2 * c) (B ^ 2) ≤ 0
  exact abs_le_of_sq_le_sq (by unfold discrim at this; linarith) (by positivity)
end
theorem gap {V} [AddCommGroup V] [Module ℝ V] (ip B : V →ₗ[ℝ] V →ₗ[ℝ] ℝ) (s1 : ∀ f g, ip f g = ip g f) (s2 : ∀ f g, B f g = B g f) (p1 : ∀ f, 0 ≤ ip f f) (p2 : ∀ f, 0 ≤ B f f)
    {ι} (m : ι → V) (dg : ι → ℕ) (l : ℕ → ℝ) (hl : StrictMono l) (n : ℕ) (l0 : 0 < l n)
    (tri : ∀ i, ∃ q ∈ Submodule.span ℝ (m '' {j | dg j < dg i}), ∀ f, B f (m i) = l (dg i) * ip f (m i) + ip f q)
    (f : V) (ho : ∀ i, dg i < n → ip f (m i) = 0) (hd : ∀ ε > 0, ∃ p ∈ Submodule.span ℝ (Set.range m), ip (f-p) (f-p) ≤ ε) : l n * ip f f ≤ B f f := by
  let E (k : ℕ) : Submodule ℝ V := { carrier := {e | (∀ g, B g e = l k * ip g e) ∧ (k < n → ip f e = 0)}, zero_mem' := by simp, add_mem' := fun a b => by simp +contextual [a.1, b.1, a.2, b.2, mul_add], smul_mem' := fun c _ a => by simp +contextual [a.1, a.2, mul_left_comm] }
  let P (d : ℕ) : Submodule ℝ V := { carrier := {p | ∃ e : ℕ → V, (∀ k, e k ∈ E k) ∧ p = ∑ k ∈ range d, e k}, zero_mem' := ⟨0, by simp⟩, add_mem' := fun ⟨a,b,c⟩ ⟨x,y,z⟩ => ⟨a+x, fun k => add_mem (b k) (y k), by simp [c,z,sum_add_distrib]⟩, smul_mem' := fun t _ ⟨a,b,c⟩ => ⟨t • a, fun k => (E k).smul_mem t (b k), by simp [c, smul_sum]⟩ }
  have EP (k d e) (h : k < d) (he : e ∈ E k) : e ∈ P d := ⟨fun j => if j = k then e else 0, fun j => by dsimp only; split_ifs with h <;> simp [h, he], by simp [h]⟩
  have Pm : Monotone P := by rintro a b h _ ⟨e, he, rfl⟩; /-> a b : ℕ;  h : a ≤ b;  e : ℕ → V;  he : ∀ (k : ℕ), e k ∈ E k  ⊢ ∑ k ∈ range a, e k ∈ P b -/ exact sum_mem fun k hk => EP k _ _ ((rlt hk).trans_le h) (he k)
  have mP (d) : ∀ i, dg i < d → m i ∈ P d := by
    induction d with
    --> ⊢ ∀ (i : ι), dg i < 0 → m i ∈ P 0
    | zero => simp
    | succ d ih =>
      --> ih : ∀ (i : ι), dg i < d → m i ∈ P d  ⊢ ∀ (i : ι), dg i < d + 1 → m i ∈ P (d + 1)
      intro i hi
      --> i : ι;  hi : dg i < d + 1
      obtain h | rfl := Nat.lt_succ_iff_lt_or_eq.1 hi
      --> h : dg i < d
      · exact Pm (by omega) (ih i h)
      --> ih : ∀ (i_1 : ι), dg i_1 < dg i → m i_1 ∈ P (dg i);  hi : dg i < dg i + 1  ⊢ m i ∈ P (dg i + 1)
      obtain ⟨q, hq, t⟩ := tri i
      --> q : V;  hq : q ∈ Submodule.span ℝ (m '' {j | dg j < dg i})
      --> t : ∀ (f : V), (B f) (m i) = l (dg i) * (ip f) (m i) + (ip f) q
      obtain ⟨e, he, rfl⟩ : q ∈ P (dg i) := Submodule.span_le.2 (by rintro _ ⟨j, h, rfl⟩; exact ih j h) hq
      have : m i + ∑ k ∈ range (dg i), (l (dg i) - l k)⁻¹ • e k ∈ E (dg i) := by
        refine ⟨fun g => ?_, fun h => ?_⟩
        --> g : V  ⊢ (B g) (m i + …) = l (dg i) * (ip g) (m i + ∑ k ∈ range (dg i), (l (dg i) - l k)⁻¹ • e k)
        · simp only [map_add, t, map_sum, map_smul, (he _).1, mul_add, add_assoc, mul_sum, ← sum_add_distrib, smul_eq_mul]
          --> ⊢ l (dg i) * (ip g) (m i) + ∑ x ∈ range (dg i), ((ip g) (e x) + (l (dg i) - l x)⁻¹ * (l x * (ip g) (e x))) = l (dg i) * (ip g) (m i) + ∑ i_1 ∈ range (dg i), l (dg i) * ((l (dg i) - l i_1)⁻¹ * (ip g) (e i_1))
          congr 1; refine sum_congr rfl fun k hk => ?_
          --> k : ℕ;  hk : k ∈ range (dg i)
          --> ⊢ (ip g) (e k) + (l (dg i) - l k)⁻¹ * (l k * (ip g) (e k)) = l (dg i) * ((l (dg i) - l k)⁻¹ * (ip g) (e k))
          have := (sub_pos.2 (hl (rlt hk))).ne'; field_simp; /-> this : l (dg i) - l k ≠ 0  ⊢ (ip g) (e k) * (l (dg i) - l k + l k) = (ip g) (e k) * l (dg i) -/ ring
        --> h : dg i < n  ⊢ (ip f) (m i + ∑ k ∈ range (dg i), (l (dg i) - l k)⁻¹ • e k) = 0
        · rw [map_add, ho i h, zero_add, map_sum]; /-> ⊢ ∑ x ∈ range (dg i), (ip f) ((l (dg i) - l x)⁻¹ • e x) = 0 -/ exact sum_eq_zero fun k hk => by simp [(he k).2 ((rlt hk).trans h)]
      exact (add_mem_cancel_right (sum_mem fun k hk => Submodule.smul_mem _ _ (EP k _ _ ((rlt hk).trans hi) (he k)))).1 (EP _ _ _ hi this)
  refine le_of_forall_pos_le_add fun ε hε => ?_
  --> ε : ℝ;  hε : 0 < ε  ⊢ l n * (ip f) f ≤ (B f) f + ε
  obtain ⟨p, hp, h⟩ := hd (ε / l n) (by positivity)
  --> p : V;  hp : p ∈ Submodule.span ℝ (Set.range m);  h : (ip (f - p)) (f - p) ≤ ε / l n
  obtain ⟨d, e, he, rfl⟩ : ∃ d, p ∈ P d := (Submodule.mem_iSup_of_directed _ Pm.directed_le).1 (Submodule.span_le.2 (by rintro _ ⟨i, rfl⟩; exact Submodule.mem_iSup_of_mem (dg i+1) (mP _ i (by omega))) hp)
  have o (j k) (h : j ≠ k) : ip (e j) (e k) = 0 := by
    have := (he j).1 (e k); rw [s2, (he k).1, s1 (e k)] at this
    --> this : l k * (ip (e j)) (e k) = l j * (ip (e j)) (e k)
    exact (mul_eq_mul_right_iff.1 this).resolve_left (hl.injective.ne h.symm)
  have key (d) : ∃ g, (∀ k ≥ d, ip g (e k) = ip f (e k)) ∧ (∀ k ≥ d, ip (f - ∑ k ∈ range d, e k) (e k) = ip f (e k)) ∧ B g g + l n * ip f f ≤ B f f + l n * ip (f - ∑ k ∈ range d, e k) (f - ∑ k ∈ range d, e k) := by
    induction d with
    --> hp : ∑ k ∈ range d, e k ∈ Submodule.span ℝ (Set.range m)
    --> h : (ip (f - ∑ k ∈ range d, e k)) (f - ∑ k ∈ range d, e k) ≤ ε / l n
    --> ⊢ ∃ g, (∀ k ≥ 0, (ip g) (e k) = (ip f) (e k)) ∧ (∀ k ≥ 0, (ip (f - ∑ k ∈ range 0, e k)) (e k) = (ip f) (e k)) ∧ (B g) g + l n * (ip f) f ≤ (B f) f + l n * (ip (f - ∑ k ∈ range 0, e k)) (f - ∑ k ∈ range 0, e k)
    | zero => exact ⟨f, by simp⟩
    | succ d ih =>
      --> ih : ∃ g, (∀ k ≥ d, (ip g) (e k) = (ip f) (e k)) ∧ (∀ k ≥ d, (ip (f - ∑ k ∈ range d, e k)) (e k) = (ip f) (e k)) ∧ (B g) g + l n * (ip f) f ≤ (B f) f + l n * (ip (f - ∑ k ∈ range d, e k)) (f - ∑ k ∈ range d, e k)
      --> ⊢ ∃ g, (∀ k ≥ d + 1, (ip g) (e k) = (ip f) (e k)) ∧ (∀ k ≥ d + 1, (ip (f - ∑ k ∈ range (d + 1), e k)) (e k) = (ip f) (e k)) ∧ (B g) g + l n * (ip f) f ≤ (B f) f + l n * (ip (f - ∑ k ∈ range (d + 1), e k)) (f - ∑ k ∈ range (d + 1), e k)
      obtain ⟨g, a, b, c⟩ := ih
      --> g : V;  a : ∀ k ≥ d, (ip g) (e k) = (ip f) (e k)
      --> b : ∀ k ≥ d, (ip (f - ∑ k ∈ range d, e k)) (e k) = (ip f) (e k)
      --> c : (B g) g + l n * (ip f) f ≤ (B f) f + l n * (ip (f - ∑ k ∈ range d, e k)) (f - ∑ k ∈ range d, e k)
      rw [sum_range_succ, ← sub_sub]; generalize f - ∑ k ∈ range d, e k = w at *
      --> w : V;  b : ∀ k ≥ d, (ip w) (e k) = (ip f) (e k)
      --> c : (B g) g + l n * (ip f) f ≤ (B f) f + l n * (ip w) w
      --> ⊢ ∃ g, … ∧ (∀ k ≥ d + 1, (ip (w - e d)) (e k) = (ip f) (e k)) ∧ (B g) g + l n * (ip f) f ≤ (B f) f + l n * (ip (w - e d)) (w - e d)
      refine ⟨g - (if d < n then 0 else l n / l d) • e d, fun k hk => by simp only [map_sub, map_smul, LinearMap.sub_apply, LinearMap.smul_apply, o d k (by omega), a k (by omega), smul_zero, sub_zero], fun k hk => by simp [o d k (by omega), b k (by omega)], ?_⟩
      --> ⊢ (B (g - (if d < n then 0 else l n / l d) • e d)) (g - (if d < n then 0 else l n / l d) • e d) + l n * (ip f) f ≤ …
      simp only [map_sub, map_smul, LinearMap.sub_apply, LinearMap.smul_apply, smul_eq_mul, s2 (e d) g, s1 (e d) w, (he d).1, a d le_rfl, b d le_rfl]
      --> ⊢ (B g) g - (if d < n then 0 else l n / l d) * (l d * (ip f) (e d)) - (if d < n then 0 else l n / l d) * (l d * (ip f) (e d) - (if d < n then 0 else l n / l d) * (l d * (ip (e d)) (e d))) + l n * (ip f) f ≤ (B f) f + l n * ((ip w) w - (ip f) (e d) - ((ip f) (e d) - (ip (e d)) (e d)))
      have := mul_nonneg l0.le (p1 (e d))
      --> this : 0 ≤ l n * (ip (e d)) (e d)
      split_ifs with h
      --> h : d < n
      --> ⊢ (B g) g - 0 * (l d * (ip f) (e d)) - 0 * (l d * (ip f) (e d) - 0 * (l d * (ip (e d)) (e d))) + l n * (ip f) f ≤ …
      · rw [(he d).2 h]; /-> ⊢ (B g) g - 0 * (l d * 0) - 0 * (l d * 0 - 0 * (l d * (ip (e d)) (e d))) + l n * (ip f) f ≤ (B f) f + l n * ((ip w) w - 0 - (0 - (ip (e d)) (e d))) -/ linarith
      --> h : ¬d < n
      --> ⊢ (B g) g - l n / l d * (l d * (ip f) (e d)) - l n / l d * (l d * (ip f) (e d) - l n / l d * (l d * (ip (e d)) (e d))) + l n * (ip f) f ≤ …
      · have h1 := hl.monotone (not_lt.1 h); have h2 := l0.trans_le h1
        --> h1 : l n ≤ l d;  h2 : 0 < l d
        have h3 := (div_le_one h2).2 h1
        --> h3 : l n / l d ≤ 1
        simp only [← mul_assoc, div_mul_cancel₀ _ h2.ne', mul_sub]
        --> ⊢ (B g) g - l n * (ip f) (e d) - (l n * (ip f) (e d) - l n / l d * l n * (ip (e d)) (e d)) + l n * (ip f) f ≤ (B f) f + (l n * (ip w) w - l n * (ip f) (e d) - (l n * (ip f) (e d) - l n * (ip (e d)) (e d)))
        nlinarith
  obtain ⟨g, -, -, c⟩ := key d
  --> g : V
  --> c : (B g) g + l n * (ip f) f ≤ (B f) f + l n * (ip (f - ∑ k ∈ range d, e k)) (f - ∑ k ∈ range d, e k)
  linarith [p2 g, (le_div_iff₀' l0).1 h]
def C1 (E) [NormedAddCommGroup E] [NormedSpace ℝ E] : Submodule ℝ (E → ℝ) := { carrier := {f | ContDiff ℝ 1 f}, zero_mem' := show ContDiff ℝ 1 (fun _ : E => (0:ℝ)) from contDiff_const, add_mem' := fun a b => ContDiff.add (𝕜 := ℝ) (n := 1) a b, smul_mem' := fun c _ a => ContDiff.const_smul (𝕜 := ℝ) (n := 1) c a }
@[fun_prop] theorem C1.cd {E} [NormedAddCommGroup E] [NormedSpace ℝ E] (f : C1 E) : ContDiff ℝ 1 f.1 := f.2
theorem mkB {V X} [AddCommGroup V] [Module ℝ V] [MeasurableSpace X] (μ : Measure X) (k : V → V → X → ℝ) (i : ∀ f g, Integrable (k f g) μ) (s : ∀ f g x, k f g x = k g f x)
    (a : ∀ f g h x, k (f+g) h x = k f h x + k g h x) (m : ∀ (c:ℝ) f g x, k (c • f) g x = c * k f g x) : ∃ B : V →ₗ[ℝ] V →ₗ[ℝ] ℝ, (∀ f g, B f g = B g f) ∧ ∀ f g, B f g = ∫ x, k f g x ∂μ :=
  ⟨LinearMap.mk₂ ℝ (fun f g => ∫ x, k f g x ∂μ) (fun _ _ _ => by simp only [a, integral_add (i _ _) (i _ _)]) (by simp [m, integral_const_mul]) (fun f _ _ => by simp only [s f, a, integral_add (i _ _) (i _ _)]) (fun _ f _ => by simp [s f, m, integral_const_mul]), fun _ _ => icg (s _ _), fun _ _ => rfl⟩
def ev (c : ℕ → ℝ) (n : ℕ) (x : ℝ) : ℝ := ∑ i ∈ range n, c i * x^i
@[fun_prop] theorem ev_cd (c n k) : ContDiff ℝ k (ev c n) := by unfold ev; /-> ⊢ ContDiff ℝ k fun x => ∑ i ∈ range n, c i * x ^ i -/ fun_prop
@[fun_prop] theorem ev_c (c n) : Continuous (ev c n) := by unfold ev; /-> ⊢ Continuous fun x => ∑ i ∈ range n, c i * x ^ i -/ fun_prop
theorem ev_mul (c d : ℕ → ℝ) (n m N) (h : n+m ≤ N+1) (x) : ev c n x * ev d m x = ev (fun e => ∑ i ∈ range n, if i ≤ e ∧ e-i < m then c i * d (e-i) else 0) N x := by
  unfold ev; rw [sum_mul_sum]; simp only [sum_mul]; rw [sum_comm (s := range N)]
  --> ⊢ ∑ i ∈ range n, ∑ j ∈ range m, c i * x ^ i * (d j * x ^ j) = ∑ y ∈ range n, ∑ x_1 ∈ range N, (if y ≤ x_1 ∧ x_1 - y < m then c y * d (x_1 - y) else 0) * x ^ x_1
  refine sum_congr rfl fun i hi => ?_
  --> i : ℕ;  hi : i ∈ range n
  --> ⊢ … = ∑ x_1 ∈ range N, (if i ≤ x_1 ∧ x_1 - i < m then c i * d (x_1 - i) else 0) * x ^ x_1
  have := rlt hi
  --> this : i < n
  simp only [ite_mul, zero_mul]; rw [← sum_filter, show (range N).filter (fun e => i ≤ e ∧ e-i < m) = Ico i (i+m) by ext; simp; omega, sum_Ico_eq_sum_range]
  --> ⊢ ∑ j ∈ range m, c i * x ^ i * (d j * x ^ j) = ∑ k ∈ range (i + m - i), c i * d (i + k - i) * x ^ (i + k)
  simp only [Nat.add_sub_cancel_left]; sc; /-> x✝ : x✝¹ ∈ range m  ⊢ c i * x ^ i * (d x✝¹ * x ^ x✝¹) = c i * d x✝¹ * x ^ (i + x✝¹) -/ ring
theorem ev_d (c n x) : x * deriv (ev c n) x = ev (fun i => i * c i) n x := by
  unfold ev; rw [(HasDerivAt.fun_sum fun i _ => (hasDerivAt_pow i x).const_mul (c i)).deriv, mul_sum]
  --> ⊢ ∑ i ∈ range n, x * (c i * (↑i * x ^ (i - 1))) = ∑ i ∈ range n, (fun i => ↑i * c i) i * x ^ i
  refine sum_congr rfl fun i _ => ?_
  --> i : ℕ;  x✝ : i ∈ range n  ⊢ x * (c i * (↑i * x ^ (i - 1))) = (fun i => ↑i * c i) i * x ^ i
  cases i <;> simp; /-> x✝ : n✝ + 1 ∈ range n  ⊢ x * (c (n✝ + 1) * ((↑n✝ + 1) * x ^ n✝)) = (↑n✝ + 1) * c (n✝ + 1) * x ^ (n✝ + 1) -/ ring
theorem ev_cell (c n) {a x b : ℝ} (h : 0 ≤ a) (k : a ≤ x) (l : x ≤ b) : |ev c n x - ev c n a| ≤ ev (fun i => |c i|) n b - ev (fun i => |c i|) n a := by
  simp only [ev, ← sum_sub_distrib, ← mul_sub]
  --> ⊢ |∑ x_1 ∈ range n, c x_1 * (x ^ x_1 - a ^ x_1)| ≤ ∑ x ∈ range n, |c x| * (b ^ x - a ^ x)
  refine (abs_sum_le_sum_abs _ _).trans (sum_le_sum fun i _ => absmul le_rfl ?_)
  --> i : ℕ;  x✝ : i ∈ range n  ⊢ |x ^ i - a ^ i| ≤ b ^ i - a ^ i
  rw [abs_of_nonneg (sub_nonneg.2 (by gcongr))]; have := h.trans k; /-> this : 0 ≤ x  ⊢ x ^ i - a ^ i ≤ b ^ i - a ^ i -/ gcongr
theorem cellx (N : ℕ) (hN : 0 < N) {x : ℝ} (h : 0 ≤ x) (k : x < 1) : ∃ i < N, (i:ℝ)/N ≤ x ∧ x ≤ (i+1)/N := by
  have : (0:ℝ) < N := by positivity
  exact ⟨⌊x*N⌋₊, (Nat.floor_lt (by positivity)).2 (by nlinarith), (div_le_iff₀ this).2 (Nat.floor_le (by positivity)), (le_div_iff₀ this).2 (Nat.lt_floor_add_one _).le⟩
abbrev m01 : Measure ℝ := volume.restrict (Set.Ioo 0 1)
theorem ae01 : ∀ᵐ x ∂m01, 0 < x ∧ x < 1 := ae_restrict_mem measurableSet_Ioo
theorem ioo {a b : ℝ} (h : a ≤ b) (f : ℝ → ℝ) : ∫ x in Set.Ioo a b, f x = ∫ x in a..b, f x := by rw [intervalIntegral.integral_of_le h, integral_Ioc_eq_integral_Ioo]
theorem hio (a b : ℝ) (f : ℝ → ℝ) (h : Continuous f := by fun_prop) : HI (volume.restrict (Set.Ioo a b)) f (∫ x in Set.Ioo a b, f x) := .of (h.integrableOn_Icc.mono_set Set.Ioo_subset_Icc_self)
theorem hpow (n : ℕ) : HI m01 (fun x => x^n) (1/(n+1)) := (hio 0 1 (·^n)).cg (fun _ => rfl) (by simp [ioo])
theorem hev (w c n d m) : HI m01 (fun x => x^w * (ev c n x * ev d m x)) (∑ i ∈ range n, ∑ j ∈ range m, c i * d j / ((i+j+w:ℕ)+1)) :=
  (HI.sum (range n) fun i _ => HI.sum (range m) fun j _ => (hpow (i+j+w)).cm (c i * d j)).cg (fun x => by unfold ev; rw [sum_mul_sum]; simp only [mul_sum]; sc; sc; ring) (by sc; sc; /-> x✝² : x✝³ ∈ range n;  x✝ : x✝¹ ∈ range m  ⊢ c x✝³ * d x✝¹ / (↑(x✝³ + x✝¹ + w) + 1) = c x✝³ * d x✝¹ * (1 / (↑(x✝³ + x✝¹ + w) + 1)) -/ ring)
theorem trinom (x y z : ℝ) (j) : (x+y+z)^j = ∑ a ∈ range (j+1), ∑ b ∈ range (j-a+1), mult j a b * (x^a*y^b*z^(j-a-b)) := by
  rw [add_assoc, add_pow]; simp only [add_pow, mul_sum, sum_mul, mult]; sc; sc; /-> x✝² : x✝³ ∈ range (j + 1);  x✝ : x✝¹ ∈ range (j - x✝³ + 1)  ⊢ x ^ x✝³ * (y ^ x✝¹ * z ^ (j - x✝³ - x✝¹) * ↑((j - x✝³).choose x✝¹)) * ↑(j.choose x✝³) = ↑(j.choose x✝³) * ↑((j - x✝³).choose x✝¹) * (x ^ x✝³ * y ^ x✝¹ * z ^ (j - x✝³ - x✝¹)) -/ ring
end Util
section Sph
abbrev S2 := Metric.sphere (0:Space) 1
abbrev sg : Measure S2 := (volume : Measure Space).toSphere
def om : ℝ := sg.real Set.univ
theorem om_pos : 0 < om := by have : NeZero sg := ⟨by simp⟩; exact measureReal_univ_pos
theorem nsq (x : Space) : ‖x‖^2 = x 0^2+x 1^2+x 2^2 := by simp [EuclideanSpace.norm_sq_eq, Fin.sum_univ_three]
theorem S2.n (n : S2) : ‖n.1‖ = 1 := by simp
theorem S2.e (n : S2) : n.1 0^2+n.1 1^2+n.1 2^2 = 1 := by rw [← nsq]; simp
theorem hs (f : S2 → ℝ) (h : Continuous f := by fun_prop) : HI sg f (∫ n, f n ∂sg) := .of (h.integrable_of_hasCompactSupport (.of_compactSpace _))
theorem hsc (c : ℝ) : HI sg (fun _ => c) (om*c) := ⟨integrable_const _, by simp [om]⟩
theorem polar0 {f : Space → ℝ} (h : Integrable f) : ∫ x, f x = ∫ r in Set.Ioi (0:ℝ), r^2 * ∫ n, f (r • n.1) ∂sg := …  -- left out, as it's proved elsewhere
theorem sdiff' (F D : ℝ → S2 → ℝ) (c : ∀ t, Continuous (F t)) (d : Continuous fun p : ℝ × S2 => D p.1 p.2) (h : ∀ t n, HasDerivAt (F · n) (D t n) t) (t) : HasDerivAt (fun t => ∫ n, F t n ∂sg) (∫ n, D t n ∂sg) t := …  -- left out, as it's proved elsewhere
@[fun_prop] theorem scont {X} [TopologicalSpace X] [FirstCountableTopology X] [LocallyCompactSpace X] (D : X → S2 → ℝ) (d : Continuous fun p : X × S2 => D p.1 p.2) : Continuous fun t => ∫ n, D t n ∂sg := by
  simpa using continuous_parametric_integral_of_continuous (μ := sg) (f := D) d isCompact_univ
open Pointwise in
theorem sinv (e : Space ≃ₗᵢ[ℝ] Space) (f : Space → ℝ) : ∫ n, f (e n.1) ∂sg = ∫ n, f n.1 ∂sg := …  -- left out, as it's proved elsewhere
def eb (k : Fin 3) : Space := EuclideanSpace.single k 1
def Jv (k : Fin 3) (x : Space) : Space := x (k+1) • eb (k+2) - x (k+2) • eb (k+1)
def rot (k : Fin 3) (t : ℝ) (x : Space) : Space := x k • eb k + Real.cos t • (x - x k • eb k) + Real.sin t • Jv k x
@[simp] theorem rot0 (k x) : rot k 0 x = x := by simp [rot]
theorem rotn (k t x) : ‖rot k t x‖ = ‖x‖ := by
  rw [← sq_eq_sq₀ (norm_nonneg _) (norm_nonneg _), nsq, nsq]; have := Real.sin_sq_add_cos_sq t
  --> this : Real.sin t ^ 2 + Real.cos t ^ 2 = 1
  --> ⊢ (rot k t x).ofLp 0 ^ 2 + (rot k t x).ofLp 1 ^ 2 + (rot k t x).ofLp 2 ^ 2 = x.ofLp 0 ^ 2 + x.ofLp 1 ^ 2 + x.ofLp 2 ^ 2
  fin_cases k <;> simp [rot, Jv, eb] <;> grind
theorem rotd (k t x) : HasDerivAt (rot k · x) (-Real.sin t • (x - x k • eb k) + Real.cos t • Jv k x) t :=
  (((Real.hasDerivAt_cos t).smul_const _).const_add _).add ((Real.hasDerivAt_sin t).smul_const _)
theorem rotd0 (k x) : HasDerivAt (rot k · x) (Jv k x) 0 := by simpa using rotd k 0 x
def Lk (k : Fin 3) (f : Space → ℝ) (x : Space) : ℝ := fderiv ℝ f x (Jv k x)
def HL (k : Fin 3) (f : Space → ℝ) (x : Space) (v : ℝ) := HasDerivAt (fun t => f (rot k t x)) v 0
theorem hL {f : Space → ℝ} (h : ContDiff ℝ 1 f) (k x) : HL k f x (Lk k f x) := (h.differentiable one_ne_zero x).hasFDerivAt.comp_hasDerivAt_of_eq 0 (rotd0 k x) (by simp)
theorem HL.eq {k f x v} (h : HL k f x v) (c : ContDiff ℝ 1 f) : Lk k f x = v := HasDerivAt.unique (hL c k x) h
theorem Lk_c {f : Space → ℝ} (h : ContDiff ℝ 1 f) (k) : Continuous (Lk k f) := by have := h.continuous_fderiv one_ne_zero; unfold Lk Jv; /-> this : Continuous (fderiv ℝ f)  ⊢ Continuous fun x => (fderiv ℝ f x) (x.ofLp (k + 1) • eb (k + 2) - x.ofLp (k + 2) • eb (k + 1)) -/ fun_prop
theorem IL {f : Space → ℝ} (h : ContDiff ℝ 1 f) (k) : HI sg (fun n => Lk k f n) 0 := by
  refine ⟨(hs _ ((Lk_c h k).comp continuous_subtype_val)).1, ?_⟩
  --> ⊢ ∫ (x : ↑S2), (fun n => Lk k f ↑n) x ∂sg = 0
  have c := h.continuous_fderiv one_ne_zero; have c' := h.continuous
  --> c : Continuous (fderiv ℝ f);  c' : Continuous f
  have := sdiff' (fun t n => f (rot k t n)) _ (by unfold rot Jv; fun_prop) (by unfold rot Jv; fun_prop) (fun t n => (h.differentiable one_ne_zero _).hasFDerivAt.comp_hasDerivAt t (rotd k t n.1)) 0
  --> this : HasDerivAt (fun t => ∫ (n : ↑S2), f (rot k t ↑n) ∂sg) (∫ (n : ↑S2), (fderiv ℝ f (rot k 0 ↑n)) (-Real.sin 0 • (↑n - (↑n).ofLp k • eb k) + Real.cos 0 • Jv k ↑n) ∂sg) 0
  have e (t) : ∫ n, f (rot k t n.1) ∂sg = _ := sinv (LinearIsometry.toLinearIsometryEquiv (⟨⟨⟨rot k t, fun x y => by simp [rot, Jv]; module⟩, fun c x => by simp [rot, Jv]; module⟩, rotn k t⟩ : Space →ₗᵢ[ℝ] Space) rfl) f
  --> e : ∀ (t : ℝ), ∫ (n : ↑S2), f (rot k t ↑n) ∂sg = ∫ (n : ↑S2), f ↑n ∂sg
  simp only [e] at this
  --> this : HasDerivAt (fun t => ∫ (n : ↑S2), f ↑n ∂sg) … 0
  simpa [Lk] using this.unique (hasDerivAt_const _ _)
def LLp (f g : Space → ℝ) (x : Space) := ∑ k, Lk k f x * Lk k g x
theorem LLs (f g x) : LLp f g x = LLp g f x := by simp only [LLp, mul_comm]
theorem LL0 (f x) : 0 ≤ LLp f f x := sum_nonneg fun _ _ => mul_self_nonneg _
theorem hLL {f g : Space → ℝ} (h : ContDiff ℝ 1 f) (k : ContDiff ℝ 1 g) : HI sg (fun n => LLp f g n) (∫ n, LLp f g n.1 ∂sg) := hs _ (by have := Lk_c h; have := Lk_c k; unfold LLp; /-> this✝ : ∀ (k : Fin 3), Continuous (Lk k f);  this : ∀ (k : Fin 3), Continuous (Lk k g)  ⊢ Continuous fun n => ∑ k, Lk k f ↑n * Lk k g ↑n -/ fun_prop)
theorem Lsum {ι} (s : Finset ι) (c : ι → ℝ) {f : ι → Space → ℝ} (h : ∀ i, ContDiff ℝ 1 (f i)) (k x) : Lk k (fun x => ∑ i ∈ s, c i * f i x) x = ∑ i ∈ s, c i * Lk k (f i) x :=
  HL.eq (HasDerivAt.fun_sum fun i _ => HasDerivAt.const_mul (c i) (hL (h i) k x)) (by fun_prop)
theorem LLsum {ι} (s : Finset ι) (c : ι → ℝ) {f : ι → Space → ℝ} (h : ∀ i, ContDiff ℝ 1 (f i)) (g x) : LLp g (fun x => ∑ i ∈ s, c i * f i x) x = ∑ i ∈ s, c i * LLp g (f i) x := by
  simp only [LLp, Lsum s c h, mul_sum]; /-> ⊢ ∑ x_1, ∑ i ∈ s, Lk x_1 g x * (c i * Lk x_1 (f i) x) = ∑ i ∈ s, ∑ i_1, c i * (Lk i_1 g x * Lk i_1 (f i) x) -/ exact scc fun _ _ _ _ => by ring
theorem Lmul {f g : Space → ℝ} (h : ContDiff ℝ 1 f) (l : ContDiff ℝ 1 g) (k x) : Lk k (fun x => f x * g x) x = Lk k f x * g x + f x * Lk k g x := by
  simpa using HL.eq (f := fun x => f x * g x) (HasDerivAt.fun_mul (hL h k x) (hL l k x)) (h.mul l)
theorem Ladd {f g : Space → ℝ} (h : ContDiff ℝ 1 f) (l : ContDiff ℝ 1 g) (k x) : Lk k (fun x => f x + g x) x = Lk k f x + Lk k g x := HL.eq (HasDerivAt.fun_add (hL h k x) (hL l k x)) (h.add l)
theorem Lsub {f g : Space → ℝ} (h : ContDiff ℝ 1 f) (l : ContDiff ℝ 1 g) (k x) : Lk k (fun x => f x - g x) x = Lk k f x - Lk k g x := HL.eq (HasDerivAt.fun_sub (hL h k x) (hL l k x)) (h.sub l)
theorem Lpow {f : Space → ℝ} (h : ContDiff ℝ 1 f) (j : ℕ) (k x) : Lk k (fun x => f x^j) x = j * f x^(j-1) * Lk k f x := by
  simpa using HL.eq (f := fun x => f x^j) (HasDerivAt.fun_pow (hL h k x) j) (h.pow j)
theorem Lconst (c : ℝ) (k x) : Lk k (fun _ => c) x = 0 := by simp [Lk]
theorem Lco (i k x) : Lk k (fun x => x i) x = Jv k x i := congrArg (· (Jv k x)) (EuclideanSpace.proj i : Space →L[ℝ] ℝ).fderiv
theorem Jvi (k x i) : Jv k x i = x (k+1) * eb (k+2) i - x (k+2) * eb (k+1) i := rfl
theorem cas {f g : Space → ℝ} (h : ContDiff ℝ 1 f) (l : ContDiff ℝ 2 g) (w : S2 → ℝ) (e : ∀ n : S2, w n = -∑ k, Lk k (fun x => Lk k g x) n) : HI sg (fun n => f n * w n) (∫ n, LLp f g n.1 ∂sg) := by
  have c (k) : ContDiff ℝ 1 (Lk k g) := (l.fderiv_right (m := 1) le_rfl).clm_apply (by unfold Jv; /-> k : Fin 3  ⊢ ContDiff ℝ 1 fun x => x.ofLp (k + 1) • eb (k + 2) - x.ofLp (k + 2) • eb (k + 1) -/ fun_prop)
  refine ((hLL h (l.of_le (by norm_num))).sub (HI.sum univ fun k _ => IL (h.mul (c k)) k)).cg (fun n => ?_) (by simp)
  --> n : ↑S2  ⊢ f ↑n * w n = LLp f g ↑n - ∑ i, Lk i (fun x => f x * Lk i g x) ↑n
  simp only [e, Lmul h (c _), LLp, Fin.sum_univ_three]; /-> ⊢ f ↑n * -(Lk 0 (fun x => Lk 0 g x) ↑n + Lk 1 (fun x => Lk 1 g x) ↑n + Lk 2 (fun x => Lk 2 g x) ↑n) = Lk 0 f ↑n * Lk 0 g ↑n + Lk 1 f ↑n * Lk 1 g ↑n + Lk 2 f ↑n * Lk 2 g ↑n - (Lk 0 f ↑n * Lk 0 g ↑n + f ↑n * Lk 0 (Lk 0 g) ↑n + (Lk 1 f ↑n * Lk 1 g ↑n + f ↑n * Lk 1 (Lk 1 g) ↑n) + (Lk 2 f ↑n * Lk 2 g ↑n + f ↑n * Lk 2 (Lk 2 g) ↑n)) -/ ring
def mo (a b c : ℕ) (x : Space) : ℝ := x 0^a * x 1^b * x 2^c
@[fun_prop] theorem mo_cd (a b c k) : ContDiff ℝ k (mo a b c) := by unfold mo; fun_prop
@[fun_prop] theorem mo_c (a b c) : Continuous (mo a b c) := by unfold mo; fun_prop
theorem mo_mul (a b c d e f x) : mo a b c x * mo d e f x = mo (a+d) (b+e) (c+f) x := by unfold mo; ring
def ff (a : ℕ) : ℝ := a*(a-1)
theorem ff0 {a} (h : a < 2) : ff a = 0 := by interval_cases a <;> simp [ff]
def lap (a b c : ℕ) (x : Space) : ℝ := ff a * mo (a-2) b c x + ff b * mo a (b-2) c x + ff c * mo a b (c-2) x
theorem pw (a : ℕ) (x : ℝ) : x*(a*x^(a-1)) = a*x^a ∧ x^2*(ff a*x^(a-2)) = ff a*x^a ∧ (a:ℝ)*((a-1:ℕ)*x^(a-1-1)) = ff a*x^(a-2) := by
  rcases a with _|_|a <;> simp [ff]; /-> ⊢ x * ((↑a + 1 + 1) * x ^ (a + 1)) = (↑a + 1 + 1) * x ^ (a + 1 + 1) ∧ x ^ 2 * ((↑a + 1 + 1) * (↑a + 1) * x ^ a) = (↑a + 1 + 1) * (↑a + 1) * x ^ (a + 1 + 1) ∧ (↑a + 1 + 1) * ((↑a + 1) * x ^ a) = (↑a + 1 + 1) * (↑a + 1) * x ^ a -/ refine ⟨?_,?_,?_⟩ <;> ring
theorem cas_mo {f : Space → ℝ} (h : ContDiff ℝ 1 f) (a b c) : HI sg (fun n => f n * (lam (a+b+c) * mo a b c n - lap a b c n)) (∫ n, LLp f (mo a b c) n.1 ∂sg) := by
  refine cas h (mo_cd ..) _ fun n => ?_
  --> n : ↑S2  ⊢ lam (a + b + c) * mo a b c ↑n - lap a b c ↑n = -∑ k, Lk k (fun x => Lk k (mo a b c) x) ↑n
  rw [← one_mul (lap ..), ← (S2.e n)]
  --> ⊢ lam (a + b + c) * mo a b c ↑n - ((↑n).ofLp 0 ^ 2 + (↑n).ofLp 1 ^ 2 + (↑n).ofLp 2 ^ 2) * lap a b c ↑n = …
  unfold lap mo
  --> ⊢ lam (a + b + c) * ((↑n).ofLp 0 ^ a * (↑n).ofLp 1 ^ b * (↑n).ofLp 2 ^ c) - … * (ff a * ((↑n).ofLp 0 ^ (a - 2) * (↑n).ofLp 1 ^ b * (↑n).ofLp 2 ^ c) + ff b * ((↑n).ofLp 0 ^ a * (↑n).ofLp 1 ^ (b - 2) * (↑n).ofLp 2 ^ c) + ff c * ((↑n).ofLp 0 ^ a * (↑n).ofLp 1 ^ b * (↑n).ofLp 2 ^ (c - 2))) = -∑ k, Lk k (fun x => Lk k (fun x => x.ofLp 0 ^ a * x.ofLp 1 ^ b * x.ofLp 2 ^ c) x) ↑n
  simp (disch := fun_prop) only [Lmul, Lpow, Lco, Jvi]
  simp (disch := fun_prop) only [Lmul, Lpow, Lco, Jvi, Ladd, Lsub, Lconst]
  simp [Fin.sum_univ_three, eb, lam, ff]
  rcases a with _|_|a <;> rcases b with _|_|b <;> rcases c with _|_|c <;> simp <;> ring
def dt (m x : Space) : ℝ := m 0*x 0+m 1*x 1+m 2*x 2
theorem cas_t {f : Space → ℝ} (h : ContDiff ℝ 1 f) (m : S2) (j : ℕ) : HI sg (fun n => f n * (lam j * dt m n^j - ff j * dt m n^(j-2))) (∫ n, LLp f (fun x => dt m x^j) n.1 ∂sg) := by
  have d : ContDiff ℝ 2 (dt m) := by unfold dt; /-> ⊢ ContDiff ℝ 2 fun x => (↑m).ofLp 0 * x.ofLp 0 + (↑m).ofLp 1 * x.ofLp 1 + (↑m).ofLp 2 * x.ofLp 2 -/ fun_prop
  have d1 : ContDiff ℝ 1 (dt m) := by unfold dt; /-> ⊢ ContDiff ℝ 1 fun x => (↑m).ofLp 0 * x.ofLp 0 + (↑m).ofLp 1 * x.ofLp 1 + (↑m).ofLp 2 * x.ofLp 2 -/ fun_prop
  refine cas h (d.pow j) _ fun n => ?_
  --> n : ↑S2
  --> ⊢ lam j * dt ↑m ↑n ^ j - ff j * dt ↑m ↑n ^ (j - 2) = -∑ k, Lk k (fun x => Lk k (fun x => dt (↑m) x ^ j) x) ↑n
  have e (k x) : Lk k (dt m) x = m.1 0 * Jv k x 0 + m.1 1 * Jv k x 1+m.1 2 * Jv k x 2 := by
    unfold dt; simp (disch := fun_prop) only [Lmul, Lco, Ladd, Lconst]; /-> ⊢ 0 * x.ofLp 0 + (↑m).ofLp 0 * (Jv k x).ofLp 0 + (0 * x.ofLp 1 + (↑m).ofLp 1 * (Jv k x).ofLp 1) + (0 * x.ofLp 2 + (↑m).ofLp 2 * (Jv k x).ofLp 2) = … -/ ring
  simp only [Lpow d1, e, Jvi]
  --> ⊢ … = -∑ x, Lk x (fun x_1 => ↑j * dt (↑m) x_1 ^ (j - 1) * ((↑m).ofLp 0 * (x_1.ofLp (x + 1) * (eb (x + 2)).ofLp 0 - x_1.ofLp (x + 2) * (eb (x + 1)).ofLp 0) + (↑m).ofLp 1 * (x_1.ofLp (x + 1) * (eb (x + 2)).ofLp 1 - x_1.ofLp (x + 2) * (eb (x + 1)).ofLp 1) + (↑m).ofLp 2 * (x_1.ofLp (x + 1) * (eb (x + 2)).ofLp 2 - x_1.ofLp (x + 2) * (eb (x + 1)).ofLp 2))) ↑n
  simp (disch := fun_prop) only [Lmul, Lpow, Lco, Jvi, Ladd, Lsub, Lconst, e]
  rw [← one_mul (ff j), show 1 * ff j = (m.1 0^2+m.1 1^2+m.1 2^2)*(n.1 0^2+n.1 1^2+n.1 2^2)*ff j by rw [(S2.e m), (S2.e n), one_mul (1:ℝ)]]
  simp [Fin.sum_univ_three, eb, lam, ff]
  rcases j with _|_|j <;> simp [pow_succ]
  --> ⊢ (1 + 1) * dt ↑m ↑n = (↑m).ofLp 1 * (↑n).ofLp 1 + (↑m).ofLp 0 * (↑n).ofLp 0 + ((↑m).ofLp 2 * (↑n).ofLp 2 + (↑m).ofLp 0 * (↑n).ofLp 0 + ((↑m).ofLp 2 * (↑n).ofLp 2 + (↑m).ofLp 1 * (↑n).ofLp 1))
  · unfold dt; /-> ⊢ (1 + 1) * ((↑m).ofLp 0 * (↑n).ofLp 0 + (↑m).ofLp 1 * (↑n).ofLp 1 + (↑m).ofLp 2 * (↑n).ofLp 2) = … -/ ring
  · generalize dt m n^j = z; unfold dt; /-> z : ℝ  ⊢ (long) -/ ring
theorem dd_pos (n) : 0 < dd n := by
  induction n using Nat.strong_induction_on with | _ n ih =>
  rw [dd]; split_ifs; simp; have := ih (n-2) (by omega); positivity
theorem df0 : df 0 = 1 := by rw [df]; simp
theorem df1 : df 1 = 0 := by rw [df]; simp
theorem dff (a) : ff a * df (a-2) = a * df a := by
  rcases a with _|_|a; simp [ff]; simp [ff, df1]; rw [df.eq_def (a+1+1)]; simp [ff]; /-> ⊢ (↑a + 1 + 1) * (↑a + 1) * df a = (↑a + 1 + 1) * ((↑a + 1) * df a) -/ ring
theorem Imo (a b c) : HI sg (fun n => mo a b c n) (om * mom a b c) := by
  induction' h : a+b+c using Nat.strong_induction_on with d ih generalizing a b c
  --> d : ℕ;  ih : ∀ m < d, ∀ (a b c : ℕ), a + b + c = m → HI sg (fun n => mo a b c ↑n) (om * mom a b c)
  --> h : a + b + c = d
  by_cases d0 : d = 0
  --> d0 : d = 0
  · obtain ⟨rfl, rfl, rfl⟩ : a = 0 ∧ b = 0 ∧ c = 0 := by omega
    --> ⊢ HI sg (fun n => mo 0 0 0 ↑n) (om * mom 0 0 0)
    refine (hsc 1).cg (by simp [mo]) (by rw [mom, dd]; /-> ⊢ om * (df 0 * df 0 * df 0 / if 0 + 0 + 0 < 2 then 1 else (↑(0 + 0 + 0) + 1) * dd (0 + 0 + 0 - 2)) = om * 1 -/ simp [df0])
  --> d0 : ¬d = 0
  have k (e x y z) (l : 2 ≤ e → x+y+z+2 = d) : HI sg (fun n => ff e * mo x y z n) (ff e * (om * (df x*df y*df z / dd (d-2)))) := by
    by_cases he : e < 2
    --> he : e < 2
    · simpa [ff0 he] using hsc 0
    --> he : ¬e < 2
    · rw [show d-2 = x+y+z by omega]; /-> ⊢ HI sg (fun n => ff e * mo x y z ↑n) (ff e * (om * (df x * df y * df z / dd (x + y + z)))) -/ exact (ih _ (by omega) x y z rfl).cm _
  have l0 : lam d ≠ 0 := by unfold lam; /-> ⊢ ↑d * (↑d + 1) ≠ 0 -/ positivity
  refine (((cas_mo (contDiff_const (c := 1)) a b c).add (((k a (a-2) b c (by omega)).add (k b a (b-2) c (by omega))).add (k c a b (c-2) (by omega)))).cm (lam d)⁻¹).cg (fun n => by simp [lap, h, l0]) ?_
  --> ⊢ om * mom a b c = (lam d)⁻¹ * (∫ (n : ↑S2), LLp (fun x => 1) (mo a b c) ↑n ∂sg + (ff a * (om * (df (a - 2) * df b * df c / dd (d - 2))) + ff b * (om * (df a * df (b - 2) * df c / dd (d - 2))) + ff c * (om * (df a * df b * df (c - 2) / dd (d - 2)))))
  simp only [LLp, Lconst, zero_mul, sum_const_zero, integral_zero, mom, h]
  --> ⊢ om * (df a * df b * df c / dd d) = (lam d)⁻¹ * (0 + …)
  by_cases d1 : d < 2
  --> d1 : d < 2
  · have : a = 1 ∨ b = 1 ∨ c = 1 := by omega
    rw [ff0 (a := a) (by omega), ff0 (a := b) (by omega), ff0 (a := c) (by omega)]
    --> ⊢ om * (df a * df b * df c / dd d) = (lam d)⁻¹ * (0 + (0 * … + 0 * … + 0 * …))
    rcases this with h|h|h <;> simp [h, df1]
  --> d1 : ¬d < 2
  rw [dd, if_neg d1, lam]; have := dd_pos (d-2); have := om_pos; have : (d:ℝ) ≠ 0 := by positivity
  --> ⊢ om * (df a * df b * df c / ((↑d + 1) * dd (d - 2))) = (↑d * (↑d + 1))⁻¹ * …
  field_simp; rw [← h]; push_cast
  --> ⊢ om * df a * df b * df c * (↑a + ↑b + ↑c) = dd (a + b + c - 2) * 0 + om * (df c * (df b * ff a * df (a - 2) + df a * ff b * df (b - 2)) + df a * df b * ff c * df (c - 2))
  linear_combination -om*(dff a*df b*df c+dff b*df a*df c+dff c*df a*df b)
theorem sgap {f : Space → ℝ} (h : ContDiff ℝ 1 f) (o : ∀ a b c, a+b+c < 4 → ∫ n, f n.1 * mo a b c n ∂sg = 0) : 20 * ∫ n, f n.1^2 ∂sg ≤ ∫ n, LLp f f n.1 ∂sg := by
  obtain ⟨ip, s1, e1⟩ := mkB sg (fun (f g : C1 Space) n => f.1 n * g.1 n) (fun f g => (hs _ (by have := (C1.cd f).continuous; have := (C1.cd g).continuous; fun_prop)).1) (by intros; ring) (by intros; simp; ring) (by intros; simp; /-> c✝ : ℝ;  f✝ g✝ : ↥(C1 Space);  x✝ : ↑S2  ⊢ c✝ * ↑f✝ ↑x✝ * ↑g✝ ↑x✝ = c✝ * (↑f✝ ↑x✝ * ↑g✝ ↑x✝) -/ ring)
  --> ip : ↥(C1 Space) →ₗ[ℝ] ↥(C1 Space) →ₗ[ℝ] ℝ;  s1 : ∀ (f g : ↥(C1 Space)), (ip f) g = (ip g) f
  --> e1 : ∀ (f g : ↥(C1 Space)), (ip f) g = ∫ (x : ↑S2), ↑f ↑x * ↑g ↑x ∂sg
  obtain ⟨B, s2, e2⟩ := mkB sg (fun (f g : C1 Space) n => LLp f.1 g.1 n) (fun f g => (hLL f.2 g.2).1) (fun _ _ _ => LLs ..) (fun f g h x => by
    --> h✝ : ContDiff ℝ 1 f✝;  o : ∀ (a b c : ℕ), a + b + c < 4 → ∫ (n : ↑S2), f✝ ↑n * mo a b c ↑n ∂sg = 0
    --> f g h : ↥(C1 Space);  x : ↑S2  ⊢ LLp ↑(f + g) ↑h ↑x = LLp ↑f ↑h ↑x + LLp ↑g ↑h ↑x
    change LLp (fun x => f.1 x + g.1 x) _ _ = _; simp only [LLp, Ladd f.2 g.2, add_mul, sum_add_distrib]) (fun c f g x => by
    --> h : ContDiff ℝ 1 f✝;  o : ∀ (a b c : ℕ), a + b + c < 4 → ∫ (n : ↑S2), f✝ ↑n * mo a b c ↑n ∂sg = 0
    --> c : ℝ;  f g : ↥(C1 Space);  x : ↑S2  ⊢ LLp ↑(c • f) ↑g ↑x = c * LLp ↑f ↑g ↑x
    change LLp (fun x => c * f.1 x) _ _ = _; /-> ⊢ LLp (fun x => c * ↑f x) ↑g ↑x = c * LLp ↑f ↑g ↑x -/ simp [LLp, Lmul contDiff_const f.2, Lconst, mul_sum, mul_assoc])
  --> B : ↥(C1 Space) →ₗ[ℝ] ↥(C1 Space) →ₗ[ℝ] ℝ;  s2 : ∀ (f g : ↥(C1 Space)), (B f) g = (B g) f
  --> e2 : ∀ (f g : ↥(C1 Space)), (B f) g = ∫ (x : ↑S2), LLp ↑f ↑g ↑x ∂sg
  let m (i : ℕ×ℕ×ℕ) : C1 Space := ⟨mo i.1 i.2.1 i.2.2, (mo_cd _ _ _ 1 : ContDiff ℝ 1 _)⟩
  have := gap ip B s1 s2 (fun f => by rw [e1]; exact integral_nonneg fun _ => mul_self_nonneg _) (fun f => by rw [e2]; exact integral_nonneg fun _ => LL0 ..) m (fun i => i.1+i.2.1+i.2.2) lam (fun a b h => by unfold lam; gcongr) 4 (by norm_num [lam]) ?_ ⟨f, h⟩ (fun i hi => by rw [e1]; exact o _ _ _ hi) ?_
  --> this : lam 4 * (ip ⟨f, h⟩) ⟨f, h⟩ ≤ (B ⟨f, h⟩) ⟨f, h⟩
  · rw [e1, e2] at this; norm_num [lam] at this; /-> this : 20 * ∫ (x : ↑S2), f ↑x * f ↑x ∂sg ≤ ∫ (x : ↑S2), LLp f f ↑x ∂sg -/ simpa only [pow_two] using this
  --> ⊢ ∀ (i : ℕ × ℕ × ℕ), ∃ q ∈ Submodule.span ℝ (m '' {j | j.1 + j.2.1 + j.2.2 < i.1 + i.2.1 + i.2.2}), ∀ (f : ↥(C1 Space)), (B f) (m i) = lam (i.1 + i.2.1 + i.2.2) * (ip f) (m i) + (ip f) q
  · rintro ⟨a,b,c⟩
    --> a b c : ℕ
    --> ⊢ ∃ q ∈ Submodule.span ℝ (m '' {j | j.1 + j.2.1 + j.2.2 < (a, b, c).1 + (a, b, c).2.1 + (a, b, c).2.2}), ∀ (f : ↥(C1 Space)), (B f) (m (a, b, c)) = lam ((a, b, c).1 + (a, b, c).2.1 + (a, b, c).2.2) * (ip f) (m (a, b, c)) + (ip f) q
    have k (e) (i : ℕ×ℕ×ℕ) (l : 2 ≤ e → i.1+i.2.1+i.2.2 < a+b+c) : ff e • m i ∈ Submodule.span ℝ (m '' {j | j.1+j.2.1+j.2.2 < a+b+c}) := by
      by_cases he : e < 2
      --> he : e < 2
      · simp [ff0 he]
      --> he : ¬e < 2
      · exact Submodule.smul_mem _ _ (Submodule.subset_span ⟨i, l (by omega), rfl⟩)
    refine ⟨_, neg_mem (add_mem (add_mem (k a (a-2,b,c) (by dsimp; omega)) (k b (a,b-2,c) (by dsimp; omega))) (k c (a,b,c-2) (by dsimp; omega))), fun f => ?_⟩
    --> h : ContDiff ℝ 1 f✝;  o : ∀ (a b c : ℕ), a + b + c < 4 → ∫ (n : ↑S2), f✝ ↑n * mo a b c ↑n ∂sg = 0
    --> f : ↥(C1 Space)
    --> ⊢ (B f) (m (a, b, c)) = … + (ip f) (-(ff a • m (a - 2, b, c) + ff b • m (a, b - 2, c) + ff c • m (a, b, c - 2)))
    rw [← smul_eq_mul, ← map_smul, ← map_add, e1, e2]; /-> ⊢ ∫ (x : ↑S2), LLp ↑f ↑(m (a, b, c)) ↑x ∂sg = ∫ (x : ↑S2), ↑f ↑x * ↑(… • m (a, b, c) + -…) ↑x ∂sg -/ exact ((cas_mo f.2 a b c).eq fun n => rfl).symm
  --> ⊢ ∀ ε > 0, ∃ p ∈ Submodule.span ℝ (Set.range m), (ip (⟨f, h⟩ - p)) (⟨f, h⟩ - p) ≤ ε
  · intro ε hε
    --> ε : ℝ;  hε : ε > 0
    let M (i : ℕ×ℕ×ℕ) : C(S2, ℝ) := ⟨fun n => mo i.1 i.2.1 i.2.2 n, by fun_prop⟩
    let N : Submonoid C(S2, ℝ) := { carrier := Set.range M, one_mem' := ⟨(0,0,0), by ext; simp [M, mo]⟩, mul_mem' := by rintro _ _ ⟨i, rfl⟩ ⟨j, rfl⟩; exact ⟨i+j, by ext; simp [M, mo_mul]⟩ }
    have := om_pos
    --> this : 0 < om
    obtain ⟨⟨g, hg⟩, k⟩ := ContinuousMap.exists_mem_subalgebra_near_continuous_of_separatesPoints (Algebra.adjoin ℝ (N : Set C(S2,ℝ))) (fun x y hxy => by
      --> x y : ↑S2;  hxy : x ≠ y  ⊢ ∃ f ∈ (fun f => ⇑f) '' ↑(Algebra.adjoin ℝ ↑N), f x ≠ f y
      by_contra! H
      --> H : ∀ f ∈ (fun f => ⇑f) '' ↑(Algebra.adjoin ℝ ↑N), f x = f y  ⊢ False
      have H (i) := H _ ⟨M i, Algebra.subset_adjoin ⟨i, rfl⟩, rfl⟩
      --> H : ∀ (i : ℕ × ℕ × ℕ), (fun f => ⇑f) (M i) x = (fun f => ⇑f) (M i) y
      apply hxy; ext i; fin_cases i
      --> ⊢ (↑x).ofLp ((fun i => i) ⟨0, ⋯⟩) = (↑y).ofLp ((fun i => i) ⟨0, ⋯⟩)
      · simpa [M, mo] using H (1,0,0)
      --> ⊢ (↑x).ofLp ((fun i => i) ⟨1, ⋯⟩) = (↑y).ofLp ((fun i => i) ⟨1, ⋯⟩)
      · simpa [M, mo] using H (0,1,0)
      --> ⊢ (↑x).ofLp ((fun i => i) ⟨2, ⋯⟩) = (↑y).ofLp ((fun i => i) ⟨2, ⋯⟩)
      · simpa [M, mo] using H (0,0,1)) (fun n => f n) (h.continuous.comp continuous_subtype_val) (√(ε/om)) (by positivity)
    --> g : C(↑S2, ℝ);  hg : g ∈ Algebra.adjoin ℝ ↑N;  k : ∀ (x : ↑S2), ‖↑⟨g, hg⟩ x - f ↑x‖ < √(ε / om)
    dsimp only at k
    --> k : ∀ (x : ↑S2), ‖g x - f ↑x‖ < √(ε / om)
    rw [← Subalgebra.mem_toSubmodule, Algebra.adjoin_eq_span, Submonoid.closure_eq] at hg
    --> hg : g ∈ Submodule.span ℝ ↑N
    obtain ⟨c, rfl⟩ := Finsupp.mem_span_range_iff_exists_finsupp.1 hg
    --> c : ℕ × ℕ × ℕ →₀ ℝ;  hg : (c.sum fun i a => a • M i) ∈ Submodule.span ℝ ↑N
    --> k : ∀ (x : ↑S2), ‖(c.sum fun i a => a • M i) x - f ↑x‖ < √(ε / om)
    refine ⟨_, Finsupp.mem_span_range_iff_exists_finsupp.2 ⟨c, rfl⟩, ?_⟩
    --> ⊢ (ip (⟨f, h⟩ - c.sum fun i a => a • m i)) (⟨f, h⟩ - c.sum fun i a => a • m i) ≤ ε
    rw [e1]; refine (integral_mono_of_nonneg (.of_forall fun _ => mul_self_nonneg _) (hsc (ε/om)).1 (.of_forall fun n => ?_)).trans (by rw [(hsc _).2]; field_simp; /-> ⊢ 1 ≤ 1 -/ rfl)
    --> n : ↑S2
    --> ⊢ ↑(⟨f, h⟩ - c.sum fun i a => a • m i) ↑n * ↑(⟨f, h⟩ - c.sum fun i a => a • m i) ↑n ≤ (fun x => ε / om) n
    have := ((Real.lt_sqrt (norm_nonneg _)).1 (k n)).le
    --> this : ‖(c.sum fun i a => a • M i) n - f ↑n‖ ^ 2 ≤ ε / om
    simp [Finsupp.sum, M, m] at this ⊢; /-> this : (∑ x ∈ c.support, c x * mo x.1 x.2.1 x.2.2 ↑n - f ↑n) ^ 2 ≤ ε / om  ⊢ (f ↑n - ∑ x ∈ c.support, c x * mo x.1 x.2.1 x.2.2 ↑n) * (f ↑n - ∑ x ∈ c.support, c x * mo x.1 x.2.1 x.2.2 ↑n) ≤ ε / om -/ linarith
abbrev m11 : Measure ℝ := volume.restrict (Set.Ioo (-1) 1)
theorem hye (n : ℕ) : HI m11 (fun x => x^n) (2*ye n) := (hio (-1) 1 (·^n)).cg (fun _ => rfl) (by rw [ioo (by norm_num)]; simp [ye]; /-> ⊢ 2 * ((1 + (-1) ^ n) / 2 / (↑n + 1)) = (1 - (-1) ^ (n + 1)) / (↑n + 1) -/ ring)
def Sop (d : ℕ) : (ℕ → ℝ) →ₗ[ℝ] (ℕ → ℝ) := ⟨⟨fun m j => (lam d - lam j) * m j + ff j * m (j-2), by intros; ext; simp; ring⟩, by intros; ext; simp; /-> m✝ : ℝ;  x✝¹ : ℕ → ℝ  ⊢ (lam d - lam x✝) * (m✝ * x✝¹ x✝) + ff x✝ * (m✝ * x✝¹ (x✝ - 2)) = m✝ * ((lam d - lam x✝) * x✝¹ x✝ + ff x✝ * x✝¹ (x✝ - 2)) -/ ring⟩
theorem Sopa (d m j) : Sop d m j = (lam d - lam j) * m j + ff j * m (j-2) := rfl
def Cl : ℕ → Submodule ℝ (ℕ → ℝ) | 0 => ⊥ | d+1 => (Cl d).comap (Sop d)
theorem Cl_S (d) : ∀ e, ∀ m ∈ Cl d, Sop e m ∈ Cl d := by
  induction d with
  --> ⊢ ∀ (e : ℕ), ∀ m ∈ Cl 0, (Sop e) m ∈ Cl 0
  | zero => simp [Cl]
  --> ih : ∀ (e : ℕ), ∀ m ∈ Cl d, (Sop e) m ∈ Cl d  ⊢ ∀ (e : ℕ), ∀ m ∈ Cl (d + 1), (Sop e) m ∈ Cl (d + 1)
  | succ d ih => intro e m h; change Sop d _ ∈ Cl d; convert ih e _ h using 1; ext; simp only [Sopa]; /-> e : ℕ;  m : ℕ → ℝ;  h : m ∈ Cl (d + 1)  ⊢ (lam d - lam x✝) * ((lam e - lam x✝) * m x✝ + ff x✝ * m (x✝ - 2)) + ff x✝ * ((lam e - lam (x✝ - 2)) * m (x✝ - 2) + ff (x✝ - 2) * m (x✝ - 2 - 2)) = (lam e - lam x✝) * ((lam d - lam x✝) * m x✝ + ff x✝ * m (x✝ - 2)) + ff x✝ * ((lam d - lam (x✝ - 2)) * m (x✝ - 2) + ff (x✝ - 2) * m (x✝ - 2 - 2)) -/ ring
theorem Cl_m : Monotone Cl := monotone_nat_of_le_succ fun d m h => Cl_S d d m h
theorem Cl_0 (d) : ∀ m ∈ Cl d, (∀ j < d, m j = 0) → m = 0 := by
  induction d with
  --> ⊢ ∀ m ∈ Cl 0, (∀ j < 0, m j = 0) → m = 0
  | zero => simp [Cl]
  | succ d ih =>
    --> ih : ∀ m ∈ Cl d, (∀ j < d, m j = 0) → m = 0  ⊢ ∀ m ∈ Cl (d + 1), (∀ j < d + 1, m j = 0) → m = 0
    intro m h z
    --> m : ℕ → ℝ;  h : m ∈ Cl (d + 1);  z : ∀ j < d + 1, m j = 0
    have := ih _ h fun j hj => by simp [Sopa, z j (by omega), z (j-2) (by omega)]
    --> this : (Sop d) m = 0
    ext j; induction' j using Nat.strong_induction_on with j k
    --> j : ℕ;  k : ∀ m_1 < j, m m_1 = 0 m_1  ⊢ m j = 0 j
    by_cases l : j < d+1; /-> l : j < d + 1 -/ exact z j l
    --> l : ¬j < d + 1
    have e := congrFun this j
    --> e : (Sop d) m j = 0 j
    have : lam d - lam j ≠ 0 := by have : d < j := (by omega); exact (sub_neg.2 (by unfold lam; gcongr)).ne
    simpa [Sopa, k (j-2) (by omega), this] using e
theorem Cl_ff {e d m} (h : 2 ≤ e → m ∈ Cl d) : ff e • m ∈ Cl d := by
  by_cases he : e < 2; simp [ff0 he]; /-> he : ¬e < 2 -/ exact Submodule.smul_mem _ _ (h (by omega))
theorem Cl_ye (i) : (fun j => ye (j+i)) ∈ Cl (i+1) := by
  induction' i using Nat.strong_induction_on with i ih
  --> ih : ∀ m < i, (fun j => ye (j + m)) ∈ Cl (m + 1)
  change Sop i _ ∈ Cl i
  --> ⊢ ((Sop i) fun j => ye (j + i)) ∈ Cl i
  convert Cl_ff (e := i) (d := i) fun h => Cl_m (by omega) (ih (i-2) (by omega)) using 1
  --> ⊢ ((Sop i) fun j => ye (j + i)) = ff i • fun j => ye (j + (i - 2))
  ext j; /-> j : ℕ  ⊢ (Sop i) (fun j => ye (j + i)) j = (ff i • fun j => ye (j + (i - 2))) j -/ rcases i with _|_|i <;> rcases j with _|_|j <;> simp [Sopa, ff, lam, ye, pow_add, -mul_eq_mul_left_iff] <;> field_simp <;> ring
@[fun_prop] theorem dt_c {X} [TopologicalSpace X] {f g : X → Space} (h : Continuous f) (k : Continuous g) : Continuous fun x => dt (f x) (g x) := by unfold dt; fun_prop
theorem Cl_mo (m : S2) (a b c) : (fun j : ℕ => ∫ n, mo a b c n.1 * dt m n^j ∂sg) ∈ Cl (a+b+c+1) := by
  induction' h : a+b+c using Nat.strong_induction_on with d ih generalizing a b c
  --> d : ℕ
  --> ih : ∀ m_1 < d, ∀ (a b c : ℕ), a + b + c = m_1 → (fun j => ∫ (n : ↑S2), mo a b c ↑n * dt ↑m ↑n ^ j ∂sg) ∈ Cl (m_1 + 1)
  --> h : a + b + c = d  ⊢ (fun j => ∫ (n : ↑S2), mo a b c ↑n * dt ↑m ↑n ^ j ∂sg) ∈ Cl (d + 1)
  change Sop d _ ∈ Cl d
  --> ⊢ ((Sop d) fun j => ∫ (n : ↑S2), mo a b c ↑n * dt ↑m ↑n ^ j ∂sg) ∈ Cl d
  have k (e x y z) (l : 2 ≤ e → x+y+z+2 = d) := Cl_ff (e := e) (d := d) fun h => Cl_m (by omega) (ih _ (by omega) x y z rfl)
  --> k : ∀ (e x y z : ℕ), (2 ≤ e → x + y + z + 2 = d) → (ff e • fun j => ∫ (n : ↑S2), mo x y z ↑n * dt ↑m ↑n ^ j ∂sg) ∈ Cl d
  convert add_mem (add_mem (k a (a-2) b c (by omega)) (k b a (b-2) c (by omega))) (k c a b (c-2) (by omega)) using 1
  --> ⊢ … = ((ff a • fun j => ∫ (n : ↑S2), mo (a - 2) b c ↑n * dt ↑m ↑n ^ j ∂sg) + ff b • fun j => ∫ (n : ↑S2), mo a (b - 2) c ↑n * dt ↑m ↑n ^ j ∂sg) + ff c • fun j => ∫ (n : ↑S2), mo a b (c - 2) ↑n * dt ↑m ↑n ^ j ∂sg
  ext j
  --> j : ℕ  ⊢ (Sop d) (fun j => …) j = (… + …) j
  have H (a b c j : ℕ) := hs fun n => mo a b c n.1 * dt m n^j
  --> H : ∀ (a b c j : ℕ), HI sg (fun n => mo a b c ↑n * dt ↑m ↑n ^ j) (∫ (n : ↑S2), mo a b c ↑n * dt ↑m ↑n ^ j ∂sg)
  have e := ((cas_mo (f := fun x => dt m x^j) (by unfold dt; fun_prop) a b c).sub (cas_t (mo_cd a b c 1) m j)).add ((((H (a-2) b c j).cm (ff a)).add ((H a (b-2) c j).cm (ff b))).add ((H a b (c-2) j).cm (ff c)))
  rw [Sopa, ← (((H a b c j).cm (lam d - lam j)).add ((H a b c (j-2)).cm (ff j))).2, e.eq fun n => by rw [h, lap]; ring]
  --> ⊢ ∫ (n : ↑S2), LLp (fun x => dt (↑m) x ^ j) (mo a b c) ↑n ∂sg - ∫ (n : ↑S2), LLp (mo a b c) (fun x => dt (↑m) x ^ j) ↑n ∂sg + (ff a * … + ff b * … + ff c * …) = (((ff a • fun j => ∫ (n : ↑S2), mo (a - 2) b c ↑n * dt ↑m ↑n ^ j ∂sg) + ff b • fun j => ∫ (n : ↑S2), mo a (b - 2) c ↑n * dt ↑m ↑n ^ j ∂sg) + ff c • fun j => ∫ (n : ↑S2), mo a b (c - 2) ↑n * dt ↑m ↑n ^ j ∂sg) j
  simp [LLs (mo a b c)]
theorem dtd (m n : S2) (r s : ℝ) : ‖r • m.1 - s • n.1‖^2 = r^2+s^2-2*r*s*dt m n := by
  rw [nsq]; simp [dt]; /-> ⊢ (r * (↑m).ofLp 0 - s * (↑n).ofLp 0) ^ 2 + (r * (↑m).ofLp 1 - s * (↑n).ofLp 1) ^ 2 + (r * (↑m).ofLp 2 - s * (↑n).ofLp 2) ^ 2 = r ^ 2 + s ^ 2 - 2 * r * s * ((↑m).ofLp 0 * (↑n).ofLp 0 + (↑m).ofLp 1 * (↑n).ofLp 1 + (↑m).ofLp 2 * (↑n).ofLp 2) -/ linear_combination r^2*(S2.e m)+s^2*(S2.e n)
theorem dt1 (m n : S2) : dt m n ∈ Set.Icc (-1:ℝ) 1 := ⟨by nlinarith [dtd m n 1 (-1), sq_nonneg ‖(1:ℝ) • m.1 - (-1:ℝ) • n.1‖], by nlinarith [dtd m n 1 1, sq_nonneg ‖(1:ℝ) • m.1 - (1:ℝ) • n.1‖]⟩
theorem momK {p : S2 → ℝ} {q : ℝ → ℝ} (hp : Continuous p) (hq : Continuous q) (m : S2) (h : ∀ j : ℕ, ∫ n, p n * dt m n^j ∂sg = ∫ t, q t * t^j ∂m11) {K : ℝ → ℝ} (hK : Continuous K) : ∫ n, p n * K (dt m n) ∂sg = ∫ t, q t * K t ∂m11 := by
  refine eq_of_forall_dist_le fun ε hε => ?_
  --> ε : ℝ;  hε : ε > 0  ⊢ dist (∫ (n : ↑S2), p n * K (dt ↑m ↑n) ∂sg) (∫ (t : ℝ), q t * K t ∂m11) ≤ ε
  obtain ⟨δ, d0, d1⟩ := exists_pos_mul_lt hε (∫ n, |p n| ∂sg + ∫ t, |q t| ∂m11)
  --> δ : ℝ;  d0 : 0 < δ;  d1 : (∫ (n : ↑S2), |p n| ∂sg + ∫ (t : ℝ), |q t| ∂m11) * δ < ε
  obtain ⟨P, hP⟩ := exists_polynomial_near_of_continuousOn (-1) 1 K hK.continuousOn δ d0
  --> P : Polynomial ℝ;  hP : ∀ x ∈ Set.Icc (-1) 1, |Polynomial.eval x P - K x| < δ
  simp only [Polynomial.eval_eq_sum_range] at hP
  --> hP : ∀ x ∈ Set.Icc (-1) 1, |∑ i ∈ range (P.natDegree + 1), P.coeff i * x ^ i - K x| < δ
  have k (a t : ℝ) (ht : t ∈ Set.Icc (-1:ℝ) 1) : |∑ i ∈ range (P.natDegree+1), P.coeff i * (a * t^i) - a * K t| ≤ δ * |a| := by
    simp only [mul_left_comm _ a, ← mul_sum, ← mul_sub, mul_comm δ]; /-> ⊢ |a * (∑ i ∈ range (P.natDegree + 1), P.coeff i * t ^ i - K t)| ≤ |a| * δ -/ exact absmul le_rfl (hP t ht).le
  have a := ((HI.sum (range (P.natDegree+1)) fun j _ => (hs fun n => p n * dt m n^j).cm (P.coeff j)).sub (hs fun n => p n * K (dt m n))).abs ((hs fun n => |p n|).cm δ) fun n => k _ _ (dt1 m n)
  --> a : |∑ i ∈ range (P.natDegree + 1), P.coeff i * ∫ (n : ↑S2), p n * dt ↑m ↑n ^ i ∂sg - ∫ (n : ↑S2), p n * K (dt ↑m ↑n) ∂sg| ≤ δ * ∫ (n : ↑S2), |p n| ∂sg
  have b := (HI.sum (range (P.natDegree+1)) fun j _ => (hio (-1) 1 fun t => q t * t^j).cm (P.coeff j)).sub (hio (-1) 1 fun t => q t * K t)
  --> b : HI (volume.restrict (Set.Ioo (-1) 1)) (fun x => ∑ i ∈ range (P.natDegree + 1), P.coeff i * (q x * x ^ i) - q x * K x) ((∑ i ∈ range (P.natDegree + 1), P.coeff i * ∫ (x : ℝ) in Set.Ioo (-1) 1, q x * x ^ i) - ∫ (x : ℝ) in Set.Ioo (-1) 1, q x * K x)
  have c := (hio (-1) 1 fun t => |q t|).cm δ
  --> c : HI (volume.restrict (Set.Ioo (-1) 1)) (fun x => δ * |q x|) (δ * ∫ (x : ℝ) in Set.Ioo (-1) 1, |q x|)
  have d := norm_integral_le_of_norm_le (G := ℝ) c.1 ((ae_restrict_mem measurableSet_Ioo).mono fun t ht => k (q t) t (Set.Ioo_subset_Icc_self ht))
  --> d : ‖∫ (x : ℝ) in Set.Ioo (-1) 1, ∑ i ∈ range (P.natDegree + 1), P.coeff i * (q x * x ^ i) - q x * K x‖ ≤ ∫ (x : ℝ) in Set.Ioo (-1) 1, δ * |q x|
  rw [b.2, c.2, Real.norm_eq_abs] at d; simp only [h] at a
  --> d : |(∑ i ∈ range (P.natDegree + 1), P.coeff i * ∫ (x : ℝ) in Set.Ioo (-1) 1, q x * x ^ i) - ∫ (x : ℝ) in Set.Ioo (-1) 1, q x * K x| ≤ δ * ∫ (x : ℝ) in Set.Ioo (-1) 1, |q x|
  --> a : |∑ x ∈ range (P.natDegree + 1), P.coeff x * ∫ (t : ℝ), q t * t ^ x ∂m11 - ∫ (n : ↑S2), p n * K (dt ↑m ↑n) ∂sg| ≤ δ * ∫ (n : ↑S2), |p n| ∂sg
  rw [Real.dist_eq]; rw [abs_le] at *; constructor <;> linarith [a.1, a.2, d.1, d.2]
theorem LC0 : 0 < LC := by norm_num [LC]
def Kl (K : ℝ → ℝ) (k : ℕ) := ∑ i ∈ range 15, leg k i * ((∫ t, t^i * K t ∂m11)/2)
theorem funk [FF] {p : S2 → ℝ} (hp : Continuous p) (m : S2) (h : (fun j : ℕ => ∫ n, p n * dt m n^j ∂sg) ∈ Cl 15) {K : ℝ → ℝ} (hK : Continuous K) :
    ∫ n, p n * K (dt m n) ∂sg = ∑ k ∈ range 15, Kl K k * ((2*k+1) * ∑ j ∈ range 15, leg k j * ∫ n, p n * dt m n^j ∂sg) := by
  let w (k : ℕ) : ℝ := (2*k+1) * ∑ j ∈ range 15, leg k j * ∫ n, p n * dt m n^j ∂sg
  have e {K : ℝ → ℝ} (hK : Continuous K) : ∫ t, (∑ k ∈ range 15, ∑ i ∈ range 15, w k * leg k i / 2 * t^i) * K t ∂m11 = ∑ k ∈ range 15, Kl K k * w k :=
    ((HI.sum (range 15) fun k _ => HI.sum (range 15) fun i _ => (hio (-1) 1 fun t => t^i*K t).cm (w k*leg k i/2)).cg (fun t => by simp only [sum_mul, mul_assoc]) (by simp only [Kl, sum_mul]; sc; sc; ring)).2
  refine (momK hp (by fun_prop) m (fun j => ?_) hK).trans (e hK)
  --> j : ℕ
  --> ⊢ ∫ (n : ↑S2), p n * dt ↑m ↑n ^ j ∂sg = ∫ (t : ℝ), (∑ k ∈ range 15, ∑ i ∈ range 15, w k * leg k i / 2 * t ^ i) * t ^ j ∂m11
  rw [e (K := (·^j)) (by fun_prop)]
  --> ⊢ ∫ (n : ↑S2), p n * dt ↑m ↑n ^ j ∂sg = ∑ k ∈ range 15, Kl (fun x => x ^ j) k * w k
  have := Cl_0 15 _ (sub_mem h (sum_mem fun k (_ : k ∈ range 15) => Submodule.smul_mem _ (w k) (sum_mem fun i (hi : i ∈ range 15) => Submodule.smul_mem _ (leg k i) (Cl_m (rlt hi) (Cl_ye i))))) fun n hn => by
    --> n : ℕ;  hn : n < 15
    --> ⊢ ((fun j => ∫ (n : ↑S2), p n * dt ↑m ↑n ^ j ∂sg) - ∑ c ∈ range 15, w c • ∑ c_1 ∈ range 15, leg c c_1 • fun j => ye (j + c_1)) n = 0
    simp only [Pi.sub_apply, Finset.sum_apply, Pi.smul_apply, smul_eq_mul, sub_eq_zero, w]
    --> ⊢ ∫ (n_1 : ↑S2), p n_1 * dt ↑m ↑n_1 ^ n ∂sg = ∑ x ∈ range 15, ((2 * ↑x + 1) * ∑ j ∈ range 15, leg x j * ∫ (n : ↑S2), p n * dt ↑m ↑n ^ j ∂sg) * ∑ x_1 ∈ range 15, leg x x_1 * ye (n + x_1)
    apply mul_left_cancel₀ LC0.ne'
    --> ⊢ LC * … = LC * …
    trans ∑ j ∈ range 15, LC * dl n j * ∫ n, p n * dt m n^j ∂sg
    --> ⊢ … = ∑ j ∈ range 15, LC * dl n j * ∫ (n : ↑S2), p n * dt ↑m ↑n ^ j ∂sg
    · simp [dle, hn]
    --> ⊢ ∑ j ∈ range 15, LC * dl n j * ∫ (n : ↑S2), p n * dt ↑m ↑n ^ j ∂sg = …
    rw [sum_congr rfl fun j hj => by rw [← f_leg n hn j (rlt hj)]]
    --> ⊢ ∑ j ∈ range 15, (∑ k ∈ range 15, (∑ i ∈ range 15, leg k i * (LC * (1 + (-1) ^ (n + i)) / 2 / (↑(n + i) + 1))) * ((2 * ↑k + 1) * leg k j)) * ∫ (n : ↑S2), p n * dt ↑m ↑n ^ j ∂sg = …
    simp only [sum_mul, mul_sum]; rw [in2]; sc; sc; sc; unfold ye; /-> x✝⁴ : x✝⁵ ∈ range 15;  x✝² : x✝³ ∈ range 15;  x✝ : x✝¹ ∈ range 15  ⊢ leg x✝⁵ x✝³ * (LC * (1 + (-1) ^ (n + x✝³)) / 2 / (↑(n + x✝³) + 1)) * ((2 * ↑x✝⁵ + 1) * leg x✝⁵ x✝¹) * ∫ (n : ↑S2), p n * dt ↑m ↑n ^ x✝¹ ∂sg = LC * ((2 * ↑x✝⁵ + 1) * (leg x✝⁵ x✝¹ * ∫ (n : ↑S2), p n * dt ↑m ↑n ^ x✝¹ ∂sg) * (leg x✝⁵ x✝³ * ((1 + (-1) ^ (n + x✝³)) / 2 / (↑(n + x✝³) + 1)))) -/ ring
  --> this : ((fun j => ∫ (n : ↑S2), p n * dt ↑m ↑n ^ j ∂sg) - ∑ c ∈ range 15, w c • ∑ c_1 ∈ range 15, leg c c_1 • fun j => ye (j + c_1)) = 0
  have := congrFun this j
  --> this : ((fun j => ∫ (n : ↑S2), p n * dt ↑m ↑n ^ j ∂sg) - ∑ c ∈ range 15, w c • ∑ c_1 ∈ range 15, leg c c_1 • fun j => ye (j + c_1)) j = 0 j
  simp only [Pi.sub_apply, Finset.sum_apply, Pi.smul_apply, smul_eq_mul, sub_eq_zero, Pi.zero_apply] at this
  --> this : ∫ (n : ↑S2), p n * dt ↑m ↑n ^ j ∂sg = ∑ x ∈ range 15, w x * ∑ x_1 ∈ range 15, leg x x_1 * ye (j + x_1)
  rw [this]; sc; simp only [Kl, ← pow_add, (hye _).2, add_comm j]; /-> x✝ : x✝¹ ∈ range 15  ⊢ w x✝¹ * ∑ x ∈ range 15, leg x✝¹ x * ye (x + j) = (∑ x ∈ range 15, leg x✝¹ x * (2 * ye (x + j) / 2)) * w x✝¹ -/ simp [mul_comm]
theorem archi (m : S2) {K : ℝ → ℝ} (hK : Continuous K) : ∫ n, K (dt m n.1) ∂sg = om * ((∫ t, K t ∂m11)/2) := by
  have := momK (p := fun _ => 1) (q := fun _ => om/2) continuous_const continuous_const m (fun j => ?_) hK
  --> this : ∫ (n : ↑S2), 1 * K (dt ↑m ↑n) ∂sg = ∫ (t : ℝ), om / 2 * K t ∂m11
  · simp only [one_mul, integral_const_mul] at this; /-> this : ∫ (n : ↑S2), K (dt ↑m ↑n) ∂sg = om / 2 * ∫ (a : ℝ), K a ∂m11 -/ linarith
  --> j : ℕ  ⊢ ∫ (n : ↑S2), 1 * dt ↑m ↑n ^ j ∂sg = ∫ (t : ℝ), om / 2 * t ^ j ∂m11
  have := congrFun (Cl_0 1 _ (sub_mem (Cl_mo m 0 0 0) (Submodule.smul_mem _ om (Cl_ye 0))) (by simp [mo, ye, om])) j
  --> this : ((fun j => ∫ (n : ↑S2), mo 0 0 0 ↑n * dt ↑m ↑n ^ j ∂sg) - om • fun j => ye (j + 0)) j = 0 j
  simp [mo] at this; simp only [one_mul, integral_const_mul, (hye j).2]; /-> this : ∫ (n : ↑S2), dt ↑m ↑n ^ j ∂sg - om * ye j = 0  ⊢ ∫ (n : ↑S2), dt ↑m ↑n ^ j ∂sg = om / 2 * (2 * ye j) -/ linarith
end Sph
section Fock
def sn {n} (σ : Equiv.Perm (Fin n)) : ℝ := ((Equiv.Perm.sign σ : ℤ) : ℝ)
theorem sn_mul {n} (σ τ : Equiv.Perm (Fin n)) : sn (σ*τ) = sn σ * sn τ := by simp [sn]
theorem sn_sq {n} (σ : Equiv.Perm (Fin n)) : sn σ * sn σ = 1 := by rcases Int.units_eq_one_or (Equiv.Perm.sign σ) with h|h <;> simp [sn, h]
theorem sn_swap {n} {i j : Fin n} (h : i ≠ j) : sn (Equiv.swap i j) = -1 := by simp [sn, h]
@[simp] theorem sn_one {n} : sn (1 : Equiv.Perm (Fin n)) = 1 := by simp [sn]
def Anti {X n} (f : (Fin n → X) → ℝ) := ∀ (σ : Equiv.Perm (Fin n)) x, f (x ∘ σ) = sn σ * f x
theorem anti_alt {X n} (f : (Fin n → X) → ℝ) : Anti fun x => ∑ σ : Equiv.Perm (Fin n), sn σ * f (x ∘ σ) := fun τ x => by
  --> ⊢ (fun x => ∑ σ, sn σ * f (x ∘ ⇑σ)) (x ∘ ⇑τ) = sn τ * (fun x => ∑ σ, sn σ * f (x ∘ ⇑σ)) x
  dsimp only; rw [mul_sum]; refine Fintype.sum_equiv (Equiv.mulLeft τ) _ _ fun σ => ?_
  --> σ : Equiv.Perm (Fin n)
  --> ⊢ sn σ * f ((x ∘ ⇑τ) ∘ ⇑σ) = sn τ * (sn ((Equiv.mulLeft τ) σ) * f (x ∘ ⇑((Equiv.mulLeft τ) σ)))
  simp only [Equiv.coe_mulLeft, sn_mul, ← mul_assoc, sn_sq, one_mul]; /-> ⊢ sn σ * f ((x ∘ ⇑τ) ∘ ⇑σ) = sn σ * f (x ∘ ⇑(τ * σ)) -/ rfl
theorem sn_dec {n} (p : Fin (n+1)) (e : Equiv.Perm (Fin n)) : sn (Equiv.Perm.decomposeFin.symm (p,e)) = sn (Equiv.swap 0 p) * sn e := by
  by_cases h : p = 0 <;> simp [sn, h, eq_comm]
theorem Anti.cons {X n} {f : (Fin (n+1) → X) → ℝ} (h : Anti f) (y) : Anti fun x => f (Fin.cons y x) := fun σ x => by
  --> ⊢ (fun x => f (Fin.cons y x)) (x ∘ ⇑σ) = sn σ * (fun x => f (Fin.cons y x)) x
  have := h (Equiv.Perm.decomposeFin.symm (0,σ)) (Fin.cons y x)
  --> this : f (Fin.cons y x ∘ ⇑(Equiv.Perm.decomposeFin.symm (0, σ))) = sn (Equiv.Perm.decomposeFin.symm (0, σ)) * f (Fin.cons y x)
  rw [sn_dec] at this; convert this using 2
  --> this : f (Fin.cons y x ∘ ⇑(Equiv.Perm.decomposeFin.symm (0, σ))) = sn (Equiv.swap 0 0) * sn σ * f (Fin.cons y x)
  --> ⊢ Fin.cons y (x ∘ ⇑σ) = Fin.cons y x ∘ ⇑(Equiv.Perm.decomposeFin.symm (0, σ))
  · ext i; /-> i : Fin (n + 1)  ⊢ Fin.cons y (x ∘ ⇑σ) i = (Fin.cons y x ∘ ⇑(Equiv.Perm.decomposeFin.symm (0, σ))) i -/ cases i using Fin.cases <;> simp
  --> this : f (Fin.cons y x ∘ ⇑(Equiv.Perm.decomposeFin.symm (0, σ))) = sn (Equiv.swap 0 0) * sn σ * f (Fin.cons y x)
  --> ⊢ sn σ = sn (Equiv.swap 0 0) * sn σ
  · simp [sn]
def cr0 {X n} (u : X → ℝ) (f : (Fin n → X) → ℝ) (x : Fin (n+1) → X) : ℝ := ∑ p, sn (Equiv.swap 0 p) * (u (x p) * f (Fin.tail (x ∘ Equiv.swap 0 p)))
theorem Anti.cr {X n} {f : (Fin n → X) → ℝ} (h : Anti f) (u) : Anti (cr0 u f) := by
  have e (x : Fin (n+1) → X) : ∑ σ : Equiv.Perm (Fin (n+1)), sn σ * (u ((x∘σ) 0) * f (Fin.tail (x∘σ))) = n.factorial * cr0 u f x := by
    rw [← Equiv.Perm.decomposeFin.symm.sum_comp, Fintype.sum_prod_type, cr0, mul_sum]
    --> ⊢ ∑ x_1, ∑ y, sn (Equiv.Perm.decomposeFin.symm (x_1, y)) * (u ((x ∘ ⇑(Equiv.Perm.decomposeFin.symm (x_1, y))) 0) * f (Fin.tail (x ∘ ⇑(Equiv.Perm.decomposeFin.symm (x_1, y))))) = ∑ i, ↑n.factorial * (sn (Equiv.swap 0 i) * (u (x i) * f (Fin.tail (x ∘ ⇑(Equiv.swap 0 i)))))
    refine sum_congr rfl fun p _ => (sum_congr rfl (g := fun _ => sn (Equiv.swap 0 p) * (u (x p) * f (Fin.tail (x ∘ Equiv.swap 0 p)))) fun e _ => ?_).trans (by simp [Fintype.card_perm])
    --> p : Fin n.succ;  x✝¹ : p ∈ univ;  e : Equiv.Perm (Fin n);  x✝ : e ∈ univ
    --> ⊢ sn (Equiv.Perm.decomposeFin.symm (p, e)) * (u ((x ∘ ⇑(Equiv.Perm.decomposeFin.symm (p, e))) 0) * f (Fin.tail (x ∘ ⇑(Equiv.Perm.decomposeFin.symm (p, e))))) = sn (Equiv.swap 0 p) * (u (x p) * f (Fin.tail (x ∘ ⇑(Equiv.swap 0 p))))
    rw [show Fin.tail (x ∘ Equiv.Perm.decomposeFin.symm (p,e)) = Fin.tail (x ∘ Equiv.swap 0 p) ∘ e by ext; simp [Fin.tail], h, sn_dec]
    --> ⊢ sn (Equiv.swap 0 p) * sn e * (… * (sn e * …)) = sn (Equiv.swap 0 p) * (u (x p) * f (Fin.tail (x ∘ ⇑(Equiv.swap 0 p))))
    have := sn_sq e; simp only [Function.comp_apply, Equiv.Perm.decomposeFin_symm_apply_zero]; /-> this : sn e * sn e = 1  ⊢ sn (Equiv.swap 0 p) * sn e * (u (x p) * …) = … -/ grind
  intro σ x
  --> σ : Equiv.Perm (Fin (n + 1));  x : Fin (n + 1) → X  ⊢ cr0 u f (x ∘ ⇑σ) = sn σ * cr0 u f x
  have := anti_alt (fun x : Fin (n+1) → X => u (x 0) * f (Fin.tail x)) σ x
  --> this : (fun x => ∑ σ, sn σ * (u ((x ∘ ⇑σ) 0) * f (Fin.tail (x ∘ ⇑σ)))) (x ∘ ⇑σ) = sn σ * (fun x => ∑ σ, sn σ * (u ((x ∘ ⇑σ) 0) * f (Fin.tail (x ∘ ⇑σ)))) x
  simp only [e] at this
  --> this : ↑n.factorial * cr0 u f (x ∘ ⇑σ) = sn σ * (↑n.factorial * cr0 u f x)
  exact mul_left_cancel₀ (a := (n.factorial:ℝ)) (by positivity) (by linarith)
theorem cr0_cons {X n} {f : (Fin (n+1) → X) → ℝ} (h : Anti f) (u y x) : cr0 u f (Fin.cons y x) = u y * f x - cr0 u (fun x => f (Fin.cons y x)) x := by
  rw [cr0, Fin.sum_univ_succ, cr0, sub_eq_add_neg, ← sum_neg_distrib]; congr 1
  --> ⊢ sn (Equiv.swap 0 0) * (u (Fin.cons y x 0) * f (Fin.tail (Fin.cons y x ∘ ⇑(Equiv.swap 0 0)))) = u y * f x
  · simp [sn]
  --> ⊢ ∑ i, sn (Equiv.swap 0 i.succ) * (u (Fin.cons y x i.succ) * f (Fin.tail (Fin.cons y x ∘ ⇑(Equiv.swap 0 i.succ)))) = ∑ x_1, -(sn (Equiv.swap 0 x_1) * (u (x x_1) * f (Fin.cons y (Fin.tail (x ∘ ⇑(Equiv.swap 0 x_1))))))
  refine sum_congr rfl fun p _ => ?_
  --> p : Fin (n + 1);  x✝ : p ∈ univ
  --> ⊢ sn (Equiv.swap 0 p.succ) * (u (Fin.cons y x p.succ) * f (Fin.tail (Fin.cons y x ∘ ⇑(Equiv.swap 0 p.succ)))) = -(sn (Equiv.swap 0 p) * (u (x p) * f (Fin.cons y (Fin.tail (x ∘ ⇑(Equiv.swap 0 p))))))
  rw [sn_swap (Fin.succ_ne_zero p).symm, show Fin.tail (Fin.cons y x ∘ Equiv.swap 0 p.succ) = (Fin.cons y (Fin.tail (x ∘ Equiv.swap 0 p)) : Fin (n+1) → X) ∘ Equiv.swap 0 p from ?_, h]
  --> ⊢ -1 * (u (Fin.cons y x p.succ) * (sn (Equiv.swap 0 p) * …)) = -(sn (Equiv.swap 0 p) * (u (x p) * f (Fin.cons y (Fin.tail (x ∘ ⇑(Equiv.swap 0 p))))))
  · simp; /-> ⊢ u (x p) * … = sn (Equiv.swap 0 p) * … -/ ring
  --> ⊢ Fin.tail … = Fin.cons y (Fin.tail (x ∘ ⇑(Equiv.swap 0 p))) ∘ ⇑(Equiv.swap 0 p)
  ext i; obtain ⟨i, rfl⟩ := (Equiv.swap 0 p).surjective i
  --> i : Fin (n + 1)  ⊢ Fin.tail … ((Equiv.swap 0 p) i) = (… ∘ ⇑(Equiv.swap 0 p)) ((Equiv.swap 0 p) i)
  cases i using Fin.cases with
  --> ⊢ Fin.tail … ((Equiv.swap 0 p) 0) = … ((Equiv.swap 0 p) 0)
  | zero => simp [Fin.tail]
  --> i : Fin n  ⊢ Fin.tail … ((Equiv.swap 0 p) i.succ) = … ((Equiv.swap 0 p) i.succ)
  | succ i => simp only [Fin.tail, Function.comp_apply, Equiv.swap_apply_self, Fin.cons_succ]; rw [Equiv.swap_apply_of_ne_of_ne (Fin.succ_ne_zero _) (by simp [Equiv.swap_apply_eq_iff])]; /-> ⊢ Fin.cons y x ((Equiv.swap 0 p) i.succ).succ = x ((Equiv.swap 0 p) i.succ) -/ simp
section
variable {X : Type} [MeasurableSpace X] (μ : Measure X) {n : ℕ}
abbrev pm (n : ℕ) : Measure (Fin n → X) := Measure.pi fun _ => μ
@[fun_prop] theorem mcons {Z} [MeasurableSpace Z] {f : Z → X} {g : Z → Fin n → X} (h : Measurable f) (k : Measurable g) : Measurable fun z => (Fin.cons (f z) (g z) : Fin (n+1) → X) :=
  measurable_pi_lambda _ fun i => by cases i using Fin.cases <;> simp <;> fun_prop
theorem mpcons [SigmaFinite μ] : MeasurePreserving (fun p : X × (Fin n → X) => (Fin.cons p.1 p.2 : Fin (n+1) → X)) (μ.prod (pm μ n)) (pm μ (n+1)) ∧ MeasurableEmbedding (fun p : X × (Fin n → X) => (Fin.cons p.1 p.2 : Fin (n+1) → X)) := by
  have : (fun p : X × (Fin n → X) => (Fin.cons p.1 p.2 : Fin (n+1) → X)) = (MeasurableEquiv.piFinSuccAbove (fun _ => X) 0).symm := by ext1 p; /-> p : X × (Fin n → X)  ⊢ Fin.cons p.1 p.2 = (MeasurableEquiv.piFinSuccAbove (fun x => X) 0).symm p -/ simp [Fin.consEquiv]
  --> this : (fun p => Fin.cons p.1 p.2) = ⇑(MeasurableEquiv.piFinSuccAbove (fun x => X) 0).symm
  rw [this]; /-> ⊢ MeasurePreserving (⇑(MeasurableEquiv.piFinSuccAbove (fun x => X) 0).symm) (μ.prod (pm μ n)) (pm μ (n + 1)) ∧ MeasurableEmbedding ⇑(MeasurableEquiv.piFinSuccAbove (fun x => X) 0).symm -/ exact ⟨(measurePreserving_piFinSuccAbove (fun _ => μ) 0).symm, MeasurableEquiv.measurableEmbedding _⟩
variable {μ} in
theorem HI.cons [SigmaFinite μ] {f v} (h : HI (pm μ (n+1)) f v) : HI (pm μ n) (fun x => ∫ y, f (Fin.cons y x) ∂μ) v := by
  have ⟨a, b⟩ := mpcons μ (n := n); have i := (a.integrable_comp_emb b).2 h.1
  --> a : MeasurePreserving (fun p => Fin.cons p.1 p.2) (μ.prod (pm μ n)) (pm μ (n + 1))
  --> b : MeasurableEmbedding fun p => Fin.cons p.1 p.2
  --> i : Integrable (f ∘ fun p => Fin.cons p.1 p.2) (μ.prod (pm μ n))
  exact ⟨i.integral_prod_right, (integral_prod_symm _ i).symm.trans ((a.integral_comp b f).trans h.2)⟩
variable {μ} in
theorem HI.perm [SigmaFinite μ] {f v} (h : HI (pm μ n) f v) (σ : Equiv.Perm (Fin n)) : HI (pm μ n) (fun x => f (x ∘ σ)) v := by
  have a := (measurePreserving_piCongrLeft (fun _ : Fin n => μ) σ).symm
  --> a : MeasurePreserving (⇑(MeasurableEquiv.piCongrLeft (fun x => X) σ).symm) (Measure.pi fun x => μ) (Measure.pi fun i' => μ)
  exact ⟨(a.integrable_comp_emb (MeasurableEquiv.measurableEmbedding _)).2 h.1, (a.integral_comp' f).trans h.2⟩
variable (X) in
def AS (n : ℕ) : Submodule ℝ ((Fin n → X) → ℝ) := { carrier := {f | BM f ∧ Anti f}, zero_mem' := ⟨BM.const 0, by simp [Anti]⟩, add_mem' := fun a b => ⟨a.1.add b.1, fun σ x => by simp [a.2 σ, b.2 σ, mul_add]⟩, smul_mem' := fun c _ a => ⟨a.1.cmul c, fun σ x => by simp [a.2 σ, mul_left_comm]⟩ }
theorem AS.b (f : AS X n) : BM f.1 := f.2.1
theorem AS.a (f : AS X n) : Anti f.1 := f.2.2
theorem AS.c (f : AS X (n+1)) (x) : BM fun y => f.1 (Fin.cons y x) := (AS.b f).comp (by fun_prop)
variable [IsFiniteMeasure μ]
structure BF (X) [MeasurableSpace X] where
  f : X → ℝ
  b : BM f
def aa (u : BF X) (f : AS X (n+1)) : AS X n := ⟨fun x => ∫ y, u.f y * f.1 (Fin.cons y x) ∂μ, ((u.b.comp measurable_fst).mul ((AS.b f).comp (mcons measurable_fst measurable_snd))).integ μ, fun σ x => by
  --> ⊢ (fun x => ∫ (y : X), u.f y * ↑f (Fin.cons y x) ∂μ) (x ∘ ⇑σ) = sn σ * (fun x => ∫ (y : X), u.f y * ↑f (Fin.cons y x) ∂μ) x
  dsimp only; rw [← integral_const_mul]; refine icg fun y => ?_; have := (AS.a f).cons y σ x; dsimp only at this; rw [this]; /-> y : X;  this : ↑f (Fin.cons y (x ∘ ⇑σ)) = sn σ * ↑f (Fin.cons y x)  ⊢ u.f y * (sn σ * ↑f (Fin.cons y x)) = sn σ * (u.f y * ↑f (Fin.cons y x)) -/ ring⟩
theorem aah (u : BF X) (f : AS X (n+1)) (x) : HI μ (fun y => u.f y * f.1 (Fin.cons y x)) ((aa μ u f).1 x) := (u.b.mul (AS.c f x)).hi μ
def cr (u : BF X) (f : AS X n) : AS X (n+1) := ⟨cr0 u.f f.1, BM.sum _ fun p => ((u.b.comp (measurable_pi_apply p)).mul ((AS.b f).comp (measurable_pi_lambda _ fun i => measurable_pi_apply _))).cmul _, (AS.a f).cr _⟩
def ipx (n : ℕ) := (mkB (pm μ n) (fun (f g : AS X n) x => (n.factorial:ℝ)⁻¹ * (f.1 x * g.1 x)) (fun f g => (((AS.b f).mul (AS.b g)).cmul _).int) (by intros; ring) (by intros; simp; ring) (by intros; simp; /-> c✝ : ℝ;  f✝ g✝ : ↥(AS X n);  x✝ : Fin n → X  ⊢ (↑n.factorial)⁻¹ * (c✝ * ↑f✝ x✝ * ↑g✝ x✝) = c✝ * ((↑n.factorial)⁻¹ * (↑f✝ x✝ * ↑g✝ x✝)) -/ ring))
def ip : AS X n →ₗ[ℝ] AS X n →ₗ[ℝ] ℝ := (ipx μ n).choose
theorem iph (f g : AS X n) : HI (pm μ n) (fun x => f.1 x * g.1 x) (n.factorial * ip μ f g) := ((AS.b f).mul (AS.b g) |>.hi _).cg (fun _ => rfl) (by
  --> ⊢ ↑n.factorial * ((ip μ) f) g = ∫ (x : Fin n → X), ↑f x * ↑g x ∂pm μ n
  unfold ip; rw [(ipx μ n).choose_spec.2, integral_const_mul]; /-> ⊢ ↑n.factorial * ((↑n.factorial)⁻¹ * ∫ (a : Fin n → X), ↑f a * ↑g a ∂pm μ n) = … -/ field_simp)
theorem fpos (n : ℕ) : (0:ℝ) < n.factorial := by positivity
theorem ipe {f g : AS X n} {w v} (h : HI (pm μ n) w (n.factorial * v)) (e : ∀ x, f.1 x * g.1 x = w x) : ip μ f g = v := mul_left_cancel₀ (fpos n).ne' ((iph μ f g).2.symm.trans (h.eq e))
theorem ips (f g : AS X n) : ip μ f g = ip μ g f := ipe μ (iph μ g f) fun _ => mul_comm _ _
theorem ip0 (f : AS X n) : 0 ≤ ip μ f f := nonneg_of_mul_nonneg_right ((iph μ f f).pos fun _ => mul_self_nonneg _) (fpos n)
theorem adj (u : BF X) (f : AS X n) (g) : ip μ (cr u f) g = ip μ f (aa μ u g) := by
  have h := ((((u.b.comp (measurable_pi_apply 0)).mul (AS.b g)).mul ((AS.b f).comp (e := Fin.tail) (measurable_pi_lambda _ fun i => measurable_pi_apply _)))).hi (pm μ (n+1))
  --> h : HI (pm μ (n + 1)) (fun x => u.f (x 0) * ↑g x * ↑f (Fin.tail x)) (∫ (x : Fin (n + 1) → X), u.f (x 0) * ↑g x * ↑f (Fin.tail x) ∂pm μ (n + 1))
  have e := h.cons.2.symm.trans ((iph μ f (aa μ u g)).eq fun x => by simp [integral_mul_const, (aah μ u g x).2, mul_comm (f.1 x)])
  --> e : ∫ (x : Fin (n + 1) → X), u.f (x 0) * ↑g x * ↑f (Fin.tail x) ∂pm μ (n + 1) = ↑n.factorial * ((ip μ) f) (aa μ u g)
  rw [e] at h
  --> h : HI (pm μ (n + 1)) (fun x => u.f (x 0) * ↑g x * ↑f (Fin.tail x)) (↑n.factorial * ((ip μ) f) (aa μ u g))
  refine ipe μ ((HI.sum univ fun p _ => h.perm (Equiv.swap 0 p)).cg (fun _ => rfl) (by simp [Nat.factorial_succ, mul_assoc])) fun x => ?_
  --> x : Fin (n + 1) → X
  --> ⊢ ↑(cr u f) x * ↑g x = ∑ i, u.f ((x ∘ ⇑(Equiv.swap 0 i)) 0) * ↑g (x ∘ ⇑(Equiv.swap 0 i)) * ↑f (Fin.tail (x ∘ ⇑(Equiv.swap 0 i)))
  simp only [cr, cr0, sum_mul, AS.a g _ _, Function.comp_apply, Equiv.swap_apply_left]; sc; /-> x✝¹ : Fin (n + 1);  x✝ : x✝¹ ∈ univ  ⊢ sn (Equiv.swap 0 x✝¹) * (u.f (x x✝¹) * ↑f (Fin.tail (x ∘ ⇑(Equiv.swap 0 x✝¹)))) * ↑g x = u.f (x x✝¹) * (sn (Equiv.swap 0 x✝¹) * ↑g x) * ↑f (Fin.tail (x ∘ ⇑(Equiv.swap 0 x✝¹))) -/ ring
theorem car (u v : BF X) (f : AS X (n+1)) : aa μ u (cr v f) = (∫ y, u.f y * v.f y ∂μ) • f - cr v (aa μ u f) := by
  ext x
  --> x : Fin (n + 1) → X
  --> ⊢ ↑(aa μ u (cr v f)) x = ↑((∫ (y : X), u.f y * v.f y ∂μ) • f - cr v (aa μ u f)) x
  refine (((((u.b.mul v.b).hi μ).cm (f.1 x)).sub (HI.sum univ fun p _ => ((aah μ u f (Fin.tail (x ∘ Equiv.swap 0 p))).cm (v.f (x p))).cm (sn (Equiv.swap 0 p)))).cg (fun y => ?_) (by rw [mul_comm]; rfl)).2
  --> y : X
  --> ⊢ u.f y * ↑(cr v f) (Fin.cons y x) = ↑f x * (u.f y * v.f y) - ∑ i, sn (Equiv.swap 0 i) * (v.f (x i) * (u.f y * ↑f (Fin.cons y (Fin.tail (x ∘ ⇑(Equiv.swap 0 i))))))
  simp only [cr, cr0_cons (AS.a f)]; simp only [cr0, mul_sub, mul_sum]; congr 1; ring; sc; /-> x✝¹ : Fin (n + 1);  x✝ : x✝¹ ∈ univ  ⊢ u.f y * (sn (Equiv.swap 0 x✝¹) * (v.f (x x✝¹) * ↑f (Fin.cons y (Fin.tail (x ∘ ⇑(Equiv.swap 0 x✝¹)))))) = sn (Equiv.swap 0 x✝¹) * (v.f (x x✝¹) * (u.f y * ↑f (Fin.cons y (Fin.tail (x ∘ ⇑(Equiv.swap 0 x✝¹)))))) -/ ring
theorem aa2 (u v : BF X) (f : AS X (n+2)) (x) : HI (μ.prod μ) (fun p => u.f p.1 * v.f p.2 * f.1 (Fin.cons p.1 (Fin.cons p.2 x))) ((aa μ v (aa μ u f)).1 x) := by
  have : Integrable (fun p : X × X => u.f p.1 * v.f p.2 * f.1 (Fin.cons p.1 (Fin.cons p.2 x))) (μ.prod μ) := (((u.b.comp measurable_fst).mul (v.b.comp measurable_snd)).mul ((AS.b f).comp (by fun_prop))).int
  exact ⟨this, (integral_prod_symm _ this).trans (icg fun z => ((aah μ u f _).cm (v.f z)).eq fun y => by dsimp only; /-> z y : X  ⊢ u.f y * v.f z * ↑f (Fin.cons y (Fin.cons z x)) = v.f z * (u.f y * ↑f (Fin.cons y (Fin.cons z x))) -/ ring)⟩
theorem aac (u v : BF X) (f : AS X (n+2)) : aa μ u (aa μ v f) = - aa μ v (aa μ u f) := by
  ext x; rw [← (aa2 μ v u f x).2, ← integral_prod_swap]
  --> x : Fin n → X
  --> ⊢ ∫ (z : X × X), v.f z.swap.1 * u.f z.swap.2 * ↑f (Fin.cons z.swap.1 (Fin.cons z.swap.2 x)) ∂μ.prod μ = ↑(-aa μ v (aa μ u f)) x
  refine (((aa2 μ u v f x).cm (-1)).cg (fun p => ?_) (by simp)).2
  --> p : X × X
  --> ⊢ v.f p.swap.1 * u.f p.swap.2 * ↑f (Fin.cons p.swap.1 (Fin.cons p.swap.2 x)) = -1 * (u.f p.1 * v.f p.2 * ↑f (Fin.cons p.1 (Fin.cons p.2 x)))
  have : (Fin.cons p.2 (Fin.cons p.1 x) : Fin (n+2) → X) = Fin.cons p.1 (Fin.cons p.2 x) ∘ Equiv.swap 0 1 := by
    ext i; refine Fin.cases (by simp) (Fin.cases (by simp) fun j => ?_) i
    --> i : Fin (n + 1 + 1);  j : Fin n
    --> ⊢ Fin.cons p.2 (Fin.cons p.1 x) j.succ.succ = (Fin.cons p.1 (Fin.cons p.2 x) ∘ ⇑(Equiv.swap 0 1)) j.succ.succ
    simp [Equiv.swap_apply_of_ne_of_ne, Fin.succ_succ_ne_one]
  simp only [Prod.fst_swap, Prod.snd_swap, this, AS.a f _ _, sn_swap (Fin.zero_ne_one)]; /-> ⊢ v.f p.2 * u.f p.1 * (-1 * ↑f (Fin.cons p.1 (Fin.cons p.2 x))) = … -/ ring
theorem ipcc (u v : BF X) (f g : AS X (n+1)) : ip μ (cr u f) (cr v g) = (∫ y, u.f y * v.f y ∂μ) * ip μ f g - ip μ (aa μ v f) (aa μ u g) := by
  rw [adj, car, map_sub, map_smul, ips μ f (cr _ _), adj, ips μ (aa μ u g)]; /-> ⊢ (∫ (y : X), u.f y * v.f y ∂μ) • ((ip μ) f) g - ((ip μ) (aa μ v f)) (aa μ u g) = … -/ rfl
def mF (c : ℝ) (w : BF X) (f : AS X n) : AS X n := ⟨fun x => (∑ i, w.f (x i) + c) * f.1 x, ((BM.sum _ fun i => w.b.comp (measurable_pi_apply i)).add (.const c)).mul (AS.b f), fun σ x => by
  --> ⊢ (fun x => (∑ i, w.f (x i) + c) * ↑f x) (x ∘ ⇑σ) = sn σ * (fun x => (∑ i, w.f (x i) + c) * ↑f x) x
  simp only [AS.a f σ, Function.comp_apply, Equiv.sum_comp σ (fun i => w.f (x i))]; /-> ⊢ (∑ i, w.f (x i) + c) * (sn σ * ↑f x) = sn σ * ((∑ i, w.f (x i) + c) * ↑f x) -/ ring⟩
def BF.mul (u v : BF X) : BF X := ⟨_, u.b.mul v.b⟩
theorem aaF (c w u) (f : AS X (n+1)) : aa μ u (mF c w f) = mF c w (aa μ u f) + aa μ (w.mul u) f := by
  ext x; /-> x : Fin n → X  ⊢ ↑(aa μ u (mF c w f)) x = ↑(mF c w (aa μ u f) + aa μ (w.mul u) f) x -/ exact (((aah μ u f x).cm (∑ i, w.f (x i) + c)).add (aah μ (w.mul u) f x)).eq fun y => by simp [mF, BF.mul, Fin.sum_univ_succ]; /-> y : X  ⊢ u.f y * ((w.f y + ∑ x_1, w.f (x x_1) + c) * ↑f (Fin.cons y x)) = (∑ x_1, w.f (x x_1) + c) * (u.f y * ↑f (Fin.cons y x)) + w.f y * u.f y * ↑f (Fin.cons y x) -/ ring
theorem ipF (c w) (f g : AS X n) : ip μ f (mF c w g) = ip μ g (mF c w f) := ipe μ (iph μ _ _) fun x => by simp only [mF]; /-> ⊢ ↑f x * ((∑ i, w.f (x i) + c) * ↑g x) = ↑g x * ((∑ i, w.f (x i) + c) * ↑f x) -/ ring
end
def qf (P : Finset ℕ) (g : ℕ → ℕ → ℝ) (K : ℕ → ℕ → ℕ → ℕ → ℝ) := ∑ p ∈ P, ∑ q ∈ P, ∑ r ∈ P, ∑ s ∈ P, g p q * g r s * K p q r s
theorem qf_cg {P g K L} (h : ∀ p ∈ P, ∀ q ∈ P, ∀ r ∈ P, ∀ s ∈ P, K p q r s = L p q r s) : qf P g K = qf P g L := by
  unfold qf; /-> ⊢ ∑ p ∈ P, ∑ q ∈ P, ∑ r ∈ P, ∑ s ∈ P, g p q * g r s * K p q r s = ∑ p ∈ P, ∑ q ∈ P, ∑ r ∈ P, ∑ s ∈ P, g p q * g r s * L p q r s -/ simp +contextual only [h]
theorem qf_add (P g K L) : qf P g K + qf P g L = qf P g fun p q r s => K p q r s + L p q r s := by simp only [qf, mul_add, sum_add_distrib]
theorem gram {V} [AddCommGroup V] [Module ℝ V] (B : V →ₗ[ℝ] V →ₗ[ℝ] ℝ) (s : ∀ f g, B f g = B g f) (h : ∀ f, 0 ≤ B f f) (P g) (v : ℕ → ℕ → V) (w : V) :
    0 ≤ qf P g (fun p q r s => B (v p q) (v r s)) + 2 * ∑ p ∈ P, ∑ q ∈ P, g p q * B (v p q) w + B w w := by
  have e : qf P g (fun p q r s => B (v p q) (v r s)) = B (∑ p ∈ P, ∑ q ∈ P, g p q • v p q) (∑ p ∈ P, ∑ q ∈ P, g p q • v p q) := by
    simp only [qf, map_sum, map_smul, LinearMap.sum_apply, LinearMap.smul_apply, smul_eq_mul, mul_sum]; sc; sc; sc; sc; rw [s]; /-> x✝⁷ : ℕ;  x✝⁶ : x✝⁷ ∈ P;  x✝⁵ : ℕ;  x✝⁴ : x✝⁵ ∈ P;  x✝³ : ℕ;  x✝² : x✝³ ∈ P;  x✝¹ : ℕ;  x✝ : x✝¹ ∈ P  ⊢ g x✝⁷ x✝⁵ * g x✝³ x✝¹ * (B (v x✝³ x✝¹)) (v x✝⁷ x✝⁵) = g x✝⁷ x✝⁵ * (g x✝³ x✝¹ * (B (v x✝³ x✝¹)) (v x✝⁷ x✝⁵)) -/ ring
  have f : ∑ p ∈ P, ∑ q ∈ P, g p q * B (v p q) w = B (∑ p ∈ P, ∑ q ∈ P, g p q • v p q) w := by simp
  rw [e, f]; generalize ∑ p ∈ P, ∑ q ∈ P, g p q • v p q = z
  --> z : V  ⊢ 0 ≤ (B z) z + 2 * (B z) w + (B w) w
  have := h (z+w); simp [s w z] at this; /-> this : 0 ≤ (B z) z + (B z) w + ((B z) w + (B w) w) -/ linarith
section
variable {X : Type} [MeasurableSpace X] (μ : Measure X) {n : ℕ} [IsFiniteMeasure μ] (u : Bool → ℕ → BF X) (Ψ : AS X (n+2))
def ga (u v : Bool → ℕ → BF X) (Ψ : AS X (n+2)) (p q : ℕ) := ∑ a, ip μ (aa μ (u a p) Ψ) (aa μ (v a q) Ψ)
def Ga (p q r s : ℕ) := ∑ a, ∑ b, ip μ (aa μ (u b q) (aa μ (u a p) Ψ)) (aa μ (u b s) (aa μ (u a r) Ψ))
variable {P : Finset ℕ} (ho : ∀ p ∈ P, ∀ q ∈ P, ∀ a b, ∫ y, (u a p).f y * (u b q).f y ∂μ = if a = b then dl p q else 0)
theorem gram0 (P g) (v : ℕ → ℕ → AS X n) : 0 ≤ qf P g (fun p q r s => ip μ (v p q) (v r s)) := by simpa using gram (ip μ) (ips μ) (ip0 μ) P g v 0
include ho
theorem Q1 (p) (h : p ∈ P) : ga μ u u Ψ p p ≤ 2 * ip μ Ψ Ψ := by
  have this (a : Bool) := ip0 μ (cr (u a p) Ψ)
  --> this : ∀ (a : Bool), 0 ≤ ((ip μ) (cr (u a p) Ψ)) (cr (u a p) Ψ)
  simp only [ipcc, ho p h p h, dle, if_true] at this
  --> this : ∀ (a : Bool), 0 ≤ 1 * ((ip μ) Ψ) Ψ - ((ip μ) (aa μ (u a p) Ψ)) (aa μ (u a p) Ψ)
  rw [ga, Fintype.sum_bool]; /-> ⊢ ((ip μ) (aa μ (u true p) Ψ)) (aa μ (u true p) Ψ) + ((ip μ) (aa μ (u false p) Ψ)) (aa μ (u false p) Ψ) ≤ 2 * ((ip μ) Ψ) Ψ -/ linarith [this true, this false]
theorem Gs (g) (w : AS X (n+2)) : 0 ≤ qf P g (fun p r s q => Ga μ u Ψ p q r s + dl r q * ga μ u u Ψ p s) + 2 * ∑ p ∈ P, ∑ r ∈ P, g p r * (∑ a, ip μ (aa μ (u a p) Ψ) (aa μ (u a r) w)) + ip μ w w := by
  refine (gram (ip μ) (ips μ) (ip0 μ) P g (fun p r => ∑ a, cr (u a r) (aa μ (u a p) Ψ)) w).trans_eq ?_
  --> ⊢ (qf P g fun p q r s => ((ip μ) (∑ a, cr (u a q) (aa μ (u a p) Ψ))) (∑ a, cr (u a s) (aa μ (u a r) Ψ))) + 2 * ∑ p ∈ P, ∑ q ∈ P, g p q * ((ip μ) (∑ a, cr (u a q) (aa μ (u a p) Ψ))) w + ((ip μ) w) w = …
  congr 2
  --> ⊢ (qf P g fun p q r s => ((ip μ) (∑ a, cr (u a q) (aa μ (u a p) Ψ))) (∑ a, cr (u a s) (aa μ (u a r) Ψ))) = qf P g fun p r s q => Ga μ u Ψ p q r s + dl r q * ga μ u u Ψ p s
  · refine qf_cg fun p hp r hr s hs q hq => ?_
    --> p : ℕ;  hp : p ∈ P;  r : ℕ;  hr : r ∈ P;  s : ℕ;  hs : s ∈ P;  q : ℕ;  hq : q ∈ P
    --> ⊢ ((ip μ) (∑ a, cr (u a r) (aa μ (u a p) Ψ))) (∑ a, cr (u a q) (aa μ (u a s) Ψ)) = …
    simp [ipcc, ho r hr q hq, Ga, ga, fun a b => aac μ (u a r) (u b s) Ψ]; ring
  --> ⊢ 2 * ∑ p ∈ P, ∑ q ∈ P, g p q * ((ip μ) (∑ a, cr (u a q) (aa μ (u a p) Ψ))) w = 2 * ∑ p ∈ P, ∑ r ∈ P, g p r * ∑ a, ((ip μ) (aa μ (u a p) Ψ)) (aa μ (u a r) w)
  · simp only [map_sum, LinearMap.sum_apply, adj]
theorem Gt (g) : 0 ≤ qf P g (fun p r s q => -Ga μ u Ψ p q r s - Ga μ u Ψ p q s r - Ga μ u Ψ q p r s + 3 * (dl r q * ga μ u u Ψ p s)) := by
  have a (a b) := gram0 μ P g fun p r => cr (u a r) (aa μ (u b p) Ψ)
  --> a : ∀ (a b : Bool), 0 ≤ qf P g fun p q r s => ((ip μ) (cr (u a q) (aa μ (u b p) Ψ))) (cr (u a s) (aa μ (u b r) Ψ))
  have b := add_nonneg (a true false) (a false true)
  --> b : 0 ≤ (qf P g fun p q r s => ((ip μ) (cr (u true q) (aa μ (u false p) Ψ))) (cr (u true s) (aa μ (u false r) Ψ))) + qf P g fun p q r s => ((ip μ) (cr (u false q) (aa μ (u true p) Ψ))) (cr (u false s) (aa μ (u true r) Ψ))
  refine (add_nonneg (add_nonneg b b) (gram0 μ P g fun p r => cr (u true r) (aa μ (u true p) Ψ) - cr (u false r) (aa μ (u false p) Ψ))).trans_eq ?_
  simp only [qf_add]; refine qf_cg fun p hp r hr s hs q hq => ?_
  --> p : ℕ;  hp : p ∈ P;  r : ℕ;  hr : r ∈ P;  s : ℕ;  hs : s ∈ P;  q : ℕ;  hq : q ∈ P  ⊢ (long)
  rw [show Ga μ u Ψ q p r s = Ga μ u Ψ p q s r from scc fun a _ b _ => by rw [aac μ (u b p), aac μ (u b s)]; /-> a : Bool;  x✝¹ : a ∈ univ;  b : Bool;  x✝ : b ∈ univ  ⊢ ((ip μ) (-aa μ (u a q) (aa μ (u b p) Ψ))) (-aa μ (u a r) (aa μ (u b s) Ψ)) = ((ip μ) (aa μ (u a q) (aa μ (u b p) Ψ))) (aa μ (u a r) (aa μ (u b s) Ψ)) -/ simp]
  simp [ipcc, ho r hr q hq, Ga, ga, fun a b => aac μ (u a r) (u b s) Ψ]; ring
theorem Q2 (g) : 0 ≤ qf P g (fun p q r s => Ga μ u Ψ p q r s + ip μ Ψ Ψ * (4 * (dl p r * dl q s) - 2 * (dl p s * dl q r)) - 2 * (dl p r * ga μ u u Ψ q s) - 2 * (dl q s * ga μ u u Ψ p r) + dl p s * ga μ u u Ψ q r + dl q r * ga μ u u Ψ p s) := by
  have a (a b) := gram0 μ P g fun p q => cr (u a p) (cr (u b q) Ψ)
  --> a : ∀ (a b : Bool), 0 ≤ qf P g fun p q r s => ((ip μ) (cr (u a p) (cr (u b q) Ψ))) (cr (u a r) (cr (u b s) Ψ))
  refine (add_nonneg (add_nonneg (a true true) (a true false)) (add_nonneg (a false true) (a false false))).trans_eq ?_
  simp only [qf_add]; refine qf_cg fun p hp q hq r hr s hs => ?_
  --> p : ℕ;  hp : p ∈ P;  q : ℕ;  hq : q ∈ P;  r : ℕ;  hr : r ∈ P;  s : ℕ;  hs : s ∈ P
  --> ⊢ ((ip μ) (cr (u true p) (cr (u true q) Ψ))) (cr (u true r) (cr (u true s) Ψ)) + ((ip μ) (cr (u true p) (cr (u false q) Ψ))) (cr (u true r) (cr (u false s) Ψ)) + (((ip μ) (cr (u false p) (cr (u true q) Ψ))) (cr (u false r) (cr (u true s) Ψ)) + ((ip μ) (cr (u false p) (cr (u false q) Ψ))) (cr (u false r) (cr (u false s) Ψ))) = …
  simp only [ipcc, car, map_sub, map_smul, LinearMap.sub_apply, LinearMap.smul_apply, ips μ Ψ (cr _ _)]
  simp [adj, ho, hp, hq, hr, hs, Ga, ga]
  simp only [dl_comm r q, ips]; ring
theorem Gc' (g c) : 0 ≤ qf P g (fun p r s q => Ga μ u Ψ p q r s + dl r q * ga μ u u Ψ p s) + (2 * ∑ p ∈ P, ∑ r ∈ P, c * g p r * ga μ u u Ψ p r + c^2 * ip μ Ψ Ψ) := by
  have e (v) : aa μ v (c • Ψ) = c • aa μ v Ψ := by ext x; /-> x : Fin (n + 1) → X  ⊢ ↑(aa μ v (c • Ψ)) x = ↑(c • aa μ v Ψ) x -/ exact ((aah μ v Ψ x).cm c).eq fun y => by simp; /-> y : X  ⊢ v.f y * (c * ↑Ψ (Fin.cons y x)) = c * (v.f y * ↑Ψ (Fin.cons y x)) -/ ring
  refine (Gs μ u Ψ ho g (c • Ψ)).trans_eq ?_
  --> ⊢ … + 2 * ∑ p ∈ P, ∑ r ∈ P, g p r * ∑ a, ((ip μ) (aa μ (u a p) Ψ)) (aa μ (u a r) (c • Ψ)) + ((ip μ) (c • Ψ)) (c • Ψ) = (qf P g fun p r s q => Ga μ u Ψ p q r s + dl r q * ga μ u u Ψ p s) + …
  rw [add_assoc]; simp only [e, map_smul, LinearMap.smul_apply, smul_eq_mul]; congr 2
  --> ⊢ 2 * ∑ x ∈ P, ∑ x_1 ∈ P, g x x_1 * ∑ x_2, c * ((ip μ) (aa μ (u x_2 x) Ψ)) (aa μ (u x_2 x_1) Ψ) = …
  · congr 1; sc; sc; simp only [ga, Fintype.sum_bool]; /-> x✝² : x✝³ ∈ P;  x✝ : x✝¹ ∈ P  ⊢ g x✝³ x✝¹ * (c * ((ip μ) (aa μ (u true x✝³) Ψ)) (aa μ (u true x✝¹) Ψ) + c * ((ip μ) (aa μ (u false x✝³) Ψ)) (aa μ (u false x✝¹) Ψ)) = c * g x✝³ x✝¹ * (((ip μ) (aa μ (u true x✝³) Ψ)) (aa μ (u true x✝¹) Ψ) + ((ip μ) (aa μ (u false x✝³) Ψ)) (aa μ (u false x✝¹) Ψ)) -/ ring
  --> ⊢ c * (c * ((ip μ) Ψ) Ψ) = c ^ 2 * ((ip μ) Ψ) Ψ
  · ring
theorem Gd (g : ℕ → ℕ → ℝ) (hg : ∀ p ∈ P, ∀ r ∈ P, g p r = -g r p) (c w) : 2 * ∑ p ∈ P, ∑ r ∈ P, g p r * ga μ u (fun a r => w.mul (u a r)) Ψ p r ≤ qf P g (fun p r s q => Ga μ u Ψ p q r s + dl r q * ga μ u u Ψ p s) + ip μ (mF c w Ψ) (mF c w Ψ) := by
  have := Gs μ u Ψ ho (fun p r => -g p r) (mF c w Ψ)
  --> this : 0 ≤ (qf P (fun p r => -g p r) fun p r s q => Ga μ u Ψ p q r s + dl r q * ga μ u u Ψ p s) + 2 * ∑ p ∈ P, ∑ r ∈ P, -g p r * ∑ a, ((ip μ) (aa μ (u a p) Ψ)) (aa μ (u a r) (mF c w Ψ)) + ((ip μ) (mF c w Ψ)) (mF c w Ψ)
  have e : ∑ p ∈ P, ∑ r ∈ P, g p r * ∑ a, ip μ (aa μ (u a p) Ψ) (mF c w (aa μ (u a r) Ψ)) = 0 := by
    apply eq_zero_of_neg_eq; simp only [← sum_neg_distrib]; refine scc fun p hp r hr => ?_
    --> p : ℕ;  hp : p ∈ P;  r : ℕ;  hr : r ∈ P
    --> ⊢ -(g p r * …) = g r p * ∑ a, ((ip μ) (aa μ (u a r) Ψ)) (mF c w (aa μ (u a p) Ψ))
    rw [hg p hp r hr, neg_mul, neg_neg]; congr 1; sc; /-> x✝¹ : Bool;  x✝ : x✝¹ ∈ univ  ⊢ ((ip μ) (aa μ (u x✝¹ p) Ψ)) (mF c w (aa μ (u x✝¹ r) Ψ)) = ((ip μ) (aa μ (u x✝¹ r) Ψ)) (mF c w (aa μ (u x✝¹ p) Ψ)) -/ apply ipF
  simp only [qf, neg_mul_neg] at this
  --> this : 0 ≤ ∑ x ∈ P, ∑ x_1 ∈ P, ∑ x_2 ∈ P, ∑ x_3 ∈ P, g x x_1 * g x_2 x_3 * (Ga μ u Ψ x x_3 x_1 x_2 + dl x_1 x_3 * ga μ u u Ψ x x_2) + … + ((ip μ) (mF c w Ψ)) (mF c w Ψ)
  simp only [aaF, map_add, sum_add_distrib, neg_mul, sum_neg_distrib] at this
  --> this : 0 ≤ … + 2 * -∑ x ∈ P, ∑ x_1 ∈ P, g x x_1 * (∑ x_2, ((ip μ) (aa μ (u x_2 x) Ψ)) (mF c w (aa μ (u x_2 x_1) Ψ)) + ∑ x_2, ((ip μ) (aa μ (u x_2 x) Ψ)) (aa μ (w.mul (u x_2 x_1)) Ψ)) + ((ip μ) (mF c w Ψ)) (mF c w Ψ)
  simp only [qf, ga] at this ⊢; simp only [mul_add, sum_add_distrib] at this ⊢; linarith
end
end Fock
section Rad

theorem dsub {f g : ℝ → ℝ} (h : ContDiff ℝ 1 f) (k : ContDiff ℝ 1 g) (x) : deriv (fun x => f x - g x) x = deriv f x - deriv g x := deriv_fun_sub (h.differentiable one_ne_zero x) (k.differentiable one_ne_zero x)
theorem ibp {f : ℝ → ℝ} (h : ContDiff ℝ 1 f) (k : ℕ) : HI m01 (fun x => x^(k+1) * deriv f x + (k+1)*x^k * f x) (f 1) := by
  have := h.continuous; have := h.continuous_deriv le_rfl
  --> this✝ : Continuous f;  this : Continuous (deriv f)
  refine ⟨(hio 0 1 _).1, ?_⟩
  --> ⊢ ∫ (x : ℝ), (fun x => x ^ (k + 1) * deriv f x + (↑k + 1) * x ^ k * f x) x ∂m01 = f 1
  rw [ioo zero_le_one, intervalIntegral.integral_eq_sub_of_hasDerivAt (f := fun x => x^(k+1)*f x) (fun x _ => ((hasDerivAt_pow (k+1) x).fun_mul (h.differentiable one_ne_zero x).hasDerivAt).congr_deriv (by simp; ring)) (Continuous.intervalIntegrable (by fun_prop) _ _)]; /-> ⊢ 1 ^ (k + 1) * f 1 - 0 ^ (k + 1) * f 0 = f 1 -/ simp
theorem rgap {f : ℝ → ℝ} (h : ContDiff ℝ 1 f) (o : ∀ j < 42, ∫ x, x^(j+1) * f x ∂m01 = 0) : 1848 * ∫ x, x * (f x * f x) ∂m01 ≤ ∫ x, x^2*(1-x) * (deriv f x * deriv f x) ∂m01 := by
  have c0 (f : C1 ℝ) := (C1.cd f).continuous; have c1 (f : C1 ℝ) := (C1.cd f).continuous_deriv le_rfl
  --> c0 : ∀ (f : ↥(C1 ℝ)), Continuous ↑f;  c1 : ∀ (f : ↥(C1 ℝ)), Continuous (deriv ↑f)
  have d (f : C1 ℝ) := (C1.cd f).differentiable one_ne_zero
  --> d : ∀ (f : ↥(C1 ℝ)), Differentiable ℝ ↑f
  obtain ⟨ip, s1, e1⟩ := mkB m01 (fun (f g : C1 ℝ) x => x * (f.1 x * g.1 x)) (fun f g => (hio 0 1 _ (continuous_id.mul ((c0 f).mul (c0 g)))).1) (by intros; ring) (by intros; simp; ring) (by intros; simp; /-> c✝ : ℝ;  f✝ g✝ : ↥(C1 ℝ);  x✝ : ℝ  ⊢ x✝ * (c✝ * ↑f✝ x✝ * ↑g✝ x✝) = c✝ * (x✝ * (↑f✝ x✝ * ↑g✝ x✝)) -/ ring)
  --> ip : ↥(C1 ℝ) →ₗ[ℝ] ↥(C1 ℝ) →ₗ[ℝ] ℝ;  s1 : ∀ (f g : ↥(C1 ℝ)), (ip f) g = (ip g) f
  --> e1 : ∀ (f g : ↥(C1 ℝ)), (ip f) g = ∫ (x : ℝ), x * (↑f x * ↑g x) ∂m01
  obtain ⟨B, s2, e2⟩ := mkB m01 (fun (f g : C1 ℝ) x => x^2*(1-x) * (deriv f.1 x * deriv g.1 x)) (fun f g => (hio 0 1 _).1) (by intros; ring) (fun f g h x => by rw [Submodule.coe_add, deriv_add (d f x) (d g x)]; ring) (fun c f g x => by rw [Submodule.coe_smul, deriv_const_smul _ (d f x), smul_eq_mul]; /-> h : ContDiff ℝ 1 f✝;  o : ∀ j < 42, ∫ (x : ℝ), x ^ (j + 1) * f✝ x ∂m01 = 0;  c : ℝ;  f g : ↥(C1 ℝ);  x : ℝ  ⊢ x ^ 2 * (1 - x) * (c * deriv (↑f) x * deriv (↑g) x) = c * (x ^ 2 * (1 - x) * (deriv (↑f) x * deriv (↑g) x)) -/ ring)
  --> B : ↥(C1 ℝ) →ₗ[ℝ] ↥(C1 ℝ) →ₗ[ℝ] ℝ;  s2 : ∀ (f g : ↥(C1 ℝ)), (B f) g = (B g) f
  --> e2 : ∀ (f g : ↥(C1 ℝ)), (B f) g = ∫ (x : ℝ), x ^ 2 * (1 - x) * (deriv (↑f) x * deriv (↑g) x) ∂m01
  let m (i : ℕ) : C1 ℝ := ⟨fun x => x^i, show ContDiff ℝ 1 _ by fun_prop⟩
  have := gap ip B s1 s2 (fun f => by rw [e1]; exact integral_nonneg_of_ae (ae01.mono fun x h => mul_nonneg h.1.le (mul_self_nonneg _))) (fun f => by rw [e2]; exact integral_nonneg_of_ae (ae01.mono fun x h => mul_nonneg (mul_nonneg (sq_nonneg _) (by linarith)) (mul_self_nonneg _))) m id (fun k => k*(k+2)) (fun a b h => by dsimp only; gcongr) 42 (by norm_num) ?_ ⟨f, h⟩ (fun i hi => by rw [e1, ← o i hi]; exact icg fun x => by simp only [m]; ring) ?_
  --> this : ↑42 * (↑42 + 2) * (ip ⟨f, h⟩) ⟨f, h⟩ ≤ (B ⟨f, h⟩) ⟨f, h⟩
  · rw [e1, e2] at this; norm_num at this; /-> this : 1848 * ∫ (x : ℝ), x * (f x * f x) ∂m01 ≤ ∫ (x : ℝ), x ^ 2 * (1 - x) * (deriv f x * deriv f x) ∂m01 -/ exact this
  --> ⊢ ∀ (i : ℕ), ∃ q ∈ Submodule.span ℝ (m '' {j | id j < id i}), ∀ (f : ↥(C1 ℝ)), (B f) (m i) = ↑(id i) * (↑(id i) + 2) * (ip f) (m i) + (ip f) q
  · rintro (_|k)
    --> ⊢ ∃ q ∈ Submodule.span ℝ (m '' {j | id j < id 0}), ∀ (f : ↥(C1 ℝ)), (B f) (m 0) = ↑(id 0) * (↑(id 0) + 2) * (ip f) (m 0) + (ip f) q
    · exact ⟨0, zero_mem _, by simp [e2, m]⟩
    --> k : ℕ
    --> ⊢ ∃ q ∈ Submodule.span ℝ (m '' {j | id j < id (k + 1)}), ∀ (f : ↥(C1 ℝ)), (B f) (m (k + 1)) = ↑(id (k + 1)) * (↑(id (k + 1)) + 2) * (ip f) (m (k + 1)) + (ip f) q
    refine ⟨(-(k+1)*(k+2):ℝ) • m k, Submodule.smul_mem _ _ (Submodule.subset_span ⟨k, by simp, rfl⟩), fun f => ?_⟩
    --> h : ContDiff ℝ 1 f✝;  o : ∀ j < 42, ∫ (x : ℝ), x ^ (j + 1) * f✝ x ∂m01 = 0;  f : ↥(C1 ℝ)
    --> ⊢ (B f) (m (k + 1)) = … + (ip f) ((-(↑k + 1) * (↑k + 2)) • m k)
    rw [map_smul, e1, e1, e2]
    --> ⊢ ∫ (x : ℝ), x ^ 2 * (1 - x) * (deriv (↑f) x * deriv (↑(m (k + 1))) x) ∂m01 = ↑(id (k + 1)) * (↑(id (k + 1)) + 2) * ∫ (x : ℝ), x * (↑f x * ↑(m (k + 1)) x) ∂m01 + (-(↑k + 1) * (↑k + 2)) • ∫ (x : ℝ), x * (↑f x * ↑(m k) x) ∂m01
    exact (((((hio 0 1 (fun x => x*(f.1 x*x^(k+1))) (continuous_id.mul ((c0 f).mul (continuous_pow _)))).cm ((k+1)*(k+1+2))).add ((hio 0 1 (fun x => x*(f.1 x*x^k)) (continuous_id.mul ((c0 f).mul (continuous_pow _)))).cm (-(k+1)*(k+2)))).add (((ibp f.2 (k+1)).sub (ibp f.2 (k+2))).cm (k+1))).cg (fun x => by simp [m]; ring) (by simp [m])).2
  --> ⊢ ∀ ε > 0, ∃ p ∈ Submodule.span ℝ (Set.range m), (ip (⟨f, h⟩ - p)) (⟨f, h⟩ - p) ≤ ε
  · intro ε hε
    --> ε : ℝ;  hε : ε > 0
    obtain ⟨P, hP⟩ := exists_polynomial_near_of_continuousOn 0 1 f h.continuous.continuousOn (√ε) (by positivity)
    --> P : Polynomial ℝ;  hP : ∀ x ∈ Set.Icc 0 1, |Polynomial.eval x P - f x| < √ε
    refine ⟨∑ i ∈ range (P.natDegree+1), P.coeff i • m i, sum_mem fun i _ => Submodule.smul_mem _ _ (Submodule.subset_span ⟨i, rfl⟩), ?_⟩
    --> ⊢ (ip (⟨f, h⟩ - ∑ i ∈ range (P.natDegree + 1), P.coeff i • m i)) (⟨f, h⟩ - ∑ i ∈ range (P.natDegree + 1), P.coeff i • m i) ≤ ε
    rw [e1]; refine ((hio 0 1 _ (continuous_id.mul ((c0 _).mul (c0 _)))).lea ((hpow 0).cm ε) (ae01.mono fun x hx => ?_)).trans (by simp)
    --> x : ℝ;  hx : 0 < x ∧ x < 1  ⊢ (id * (↑… * ↑…)) x ≤ ε * x ^ 0
    have := (Real.lt_sqrt (abs_nonneg _)).1 (hP x ⟨hx.1.le, hx.2.le⟩)
    --> this : |Polynomial.eval x P - f x| ^ 2 < ε
    simp [m, ← Polynomial.eval_eq_sum_range] at this ⊢; /-> this : (Polynomial.eval x P - f x) ^ 2 < ε  ⊢ x * ((f x - Polynomial.eval x P) * (f x - Polynomial.eval x P)) ≤ ε -/ nlinarith [sq_nonneg (P.eval x - f x)]
def mix (x : ℕ → ℝ) (c : ℕ → ℕ → ℝ) (i : ℕ) := ∑ k ∈ range 42, x k * c k i
theorem ev_mix (w c n x) : ev (mix w c) n x = ∑ k ∈ range 42, w k * ev (c k) n x := by simp only [ev, mix, sum_mul, mul_sum]; /-> ⊢ ∑ i ∈ range n, ∑ i_1 ∈ range 42, w i_1 * c i_1 i * x ^ i = ∑ k ∈ range 42, ∑ i ∈ range n, w k * (c k i * x ^ i) -/ exact scc fun _ _ _ _ => by ring
theorem hmix (w : ℕ → ℝ) (s : ℕ) (c n d m) : HI m01 (fun x => x^s * (ev (mix w c) n x * ev (mix w d) m x)) (∑ k ∈ range 42, ∑ l ∈ range 42, w k * w l * ∑ i ∈ range n, ∑ j ∈ range m, c k i * d l j / ((i+j+s:ℕ)+1)) :=
  (HI.sum _ fun k _ => HI.sum _ fun l _ => (hev s (c k) n (d l) m).cm (w k*w l)).cg (fun x => by rw [ev_mix, ev_mix, sum_mul_sum]; simp only [mul_sum]; sc; sc; ring) rfl
variable [FF]
theorem vlow {x : ℝ} (h : 0 ≤ x) (k : x < 1) : -30 ≤ ev vp 14 x ∧ -10 ≤ x * ev vp 14 x := by
  obtain ⟨i, hi, a, b⟩ := cellx 10000 (by norm_num) h k
  --> i : ℕ;  hi : i < 10000;  a : ↑i / ↑10000 ≤ x;  b : x ≤ (↑i + 1) / ↑10000
  have ⟨c, d⟩ := f_vlow i hi; have e := (abs_le.1 (ev_cell vp 14 (by positivity) a b)).1
  --> c : -30 ≤ vpe (↑i / 10000) - (vpa ((↑i + 1) / 10000) - vpa (↑i / 10000))
  --> d : -10 ≤ (↑i + 1) / 10000 * (vpe (↑i / 10000) - (vpa ((↑i + 1) / 10000) - vpa (↑i / 10000)))
  --> e : -(ev (fun i => |vp i|) 14 ((↑i + 1) / ↑10000) - ev (fun i => |vp i|) 14 (↑i / ↑10000)) ≤ ev vp 14 x - ev vp 14 (↑i / ↑10000)
  simp only [show vpe = ev vp 14 from rfl, show vpa = ev (|vp ·|) 14 from rfl] at c d; push_cast at *
  --> a : ↑i / 10000 ≤ x;  b : x ≤ (↑i + 1) / 10000
  --> e : -(ev (fun i => |vp i|) 14 ((↑i + 1) / 10000) - ev (fun i => |vp i|) 14 (↑i / 10000)) ≤ ev vp 14 x - ev vp 14 (↑i / 10000)
  --> c : -30 ≤ ev vp 14 (↑i / 10000) - (ev (fun x => |vp x|) 14 ((↑i + 1) / 10000) - ev (fun x => |vp x|) 14 (↑i / 10000))
  --> d : -10 ≤ (↑i + 1) / 10000 * (ev vp 14 (↑i / 10000) - (ev (fun x => |vp x|) 14 ((↑i + 1) / 10000) - ev (fun x => |vp x|) 14 (↑i / 10000)))
  refine ⟨by linarith, ?_⟩
  --> ⊢ -10 ≤ x * ev vp 14 x
  rcases le_total 0 (ev vp 14 x) with l|l; nlinarith; /-> l : ev vp 14 x ≤ 0 -/ nlinarith [mul_le_mul_of_nonneg_left e (h.trans b)]
def rad (y a : ℕ) := ev (rc y a) 40
@[fun_prop] theorem rad_c (y a) : Continuous (rad y a) := ev_c ..
def hrl (l a b : ℕ) := if ls 0 a = l ∧ ls 0 b = l then hr a b else 0
theorem radial (l) (hl : l < 8) {c : ℝ → ℝ} (h : ContDiff ℝ 1 c) :
    ∑ a ∈ range (ns 0), ∑ b ∈ range (ns 0), hrl l a b * (Rr^3 * ∫ x, x^2 * (rad 0 a x * c x) ∂m01) * (Rr^3 * ∫ x, x^2 * (rad 0 b x * c x) ∂m01) ≤ Rr * ∫ x, (x * deriv c x)^2/2 + (lam l/2 + x * ev vp 14 x) * c x^2 ∂m01 := by
  have := h.continuous; have := h.continuous_deriv le_rfl
  --> this✝ : Continuous c;  this : Continuous (deriv c)
  obtain ⟨w, hw⟩ : ∃ w : ℕ → ℝ, ∀ j < 42, ∑ k ∈ range 42, w k * tmo k (j+1) = ∫ x, x^(j+1) * c x ∂m01 := by
    let M : Matrix (Fin 42) (Fin 42) ℝ := .of fun k j => tmo k (j+1)
    let X (v : Fin 42 → ℝ) (k : ℕ) := if h : k < 42 then v ⟨k,h⟩ else 0
    have e (v) (j : Fin 42) : ∑ k ∈ range 42, X v k * tmo k (j+1) = M.vecMulLinear v j := by rw [sum_range]; /-> ⊢ ∑ i, X v ↑i * tmo (↑i) (↑j + 1) = M.vecMulLinear v j -/ simp [X, M, Matrix.vecMul, dotProduct]
    obtain ⟨v, hv⟩ := LinearMap.surjective_of_injective (f := M.vecMulLinear) ((injective_iff_map_eq_zero _).2 fun v hv => by
      --> v : Fin 42 → ℝ;  hv : M.vecMulLinear v = 0  ⊢ v = 0
      have p := f_tinv (X v); simp only [mul_sub, sub_mul, sum_sub_distrib] at p
      --> p : 0 ≤ ∑ x ∈ range 42, ∑ x_1 ∈ range 42, (X v x * ∑ j ∈ range 42, tmo x (j + 1) * tmo x_1 (j + 1)) * X v x_1 - ∑ x ∈ range 42, ∑ x_1 ∈ range 42, X v x * (1e-145 * dl x x_1) * X v x_1
      have : ∑ i ∈ range 42, ∑ k ∈ range 42, X v i * (∑ j ∈ range 42, tmo i (j+1) * tmo k (j+1)) * X v k = ∑ j ∈ range 42, (∑ k ∈ range 42, X v k * tmo k (j+1)) * ∑ k ∈ range 42, X v k * tmo k (j+1) := by
        simp only [sum_mul, mul_sum]; symm; rw [in2]; sc; sc; sc; /-> x✝⁴ : x✝⁵ ∈ range 42;  x✝² : x✝³ ∈ range 42;  x✝ : x✝¹ ∈ range 42  ⊢ X v x✝³ * tmo x✝³ (x✝¹ + 1) * (X v x✝⁵ * tmo x✝⁵ (x✝¹ + 1)) = X v x✝⁵ * (tmo x✝⁵ (x✝¹ + 1) * tmo x✝³ (x✝¹ + 1)) * X v x✝³ -/ ring
      rw [this, sum_eq_zero fun j hj => by rw [e v ⟨j, rlt hj⟩, hv]; simp, sum_range] at p
      --> p : 0 ≤ 0 - ∑ i, ∑ x ∈ range 42, X v ↑i * (1e-145 * dl (↑i) x) * X v x
      simp only [dle, mul_ite, ite_mul, mul_zero, zero_mul, sum_ite_eq] at p
      --> p : 0 ≤ 0 - ∑ x, if ↑x ∈ range 42 then X v ↑x * (1e-145 * 1) * X v ↑x else 0
      simp [X, mul_right_comm _ _ (v _), ← sum_mul] at p
      --> p : (∑ i, v i * v i) * 1e-145 ≤ 0
      exact dotProduct_self_eq_zero.1 (le_antisymm (by unfold dotProduct; exact nonpos_of_mul_nonpos_left p (by norm_num)) (sum_nonneg fun _ _ => mul_self_nonneg _))) fun j => ∫ x, x^(j.1+1) * c x ∂m01
    --> v : Fin 42 → ℝ;  hv : M.vecMulLinear v = fun j => ∫ (x : ℝ), x ^ (↑j + 1) * c x ∂m01
    exact ⟨X v, fun j hj => by rw [e v ⟨j,hj⟩, hv]⟩
  let t := ev (mix w tc) 43
  let e (x) := c x - t x
  have he : ContDiff ℝ 1 e := h.sub (ev_cd ..)
  have := he.continuous; have := he.continuous_deriv le_rfl
  --> this✝ : Continuous e;  this : Continuous (deriv e)
  have o (j) (hj : j < 42) : HI m01 (fun x => x^(j+1) * e x) 0 := ((hio 0 1 fun x => x^(j+1)*c x).sub (HI.sum (range 42) fun k _ => (HI.sum (range 43) fun i _ => (hpow (i+(j+1))).cm (tc k i)).cm (w k))).cg
    (fun x => by simp only [e, t, ev_mix, mul_sub]; simp only [ev, mul_sum]; congr 1; sc; sc; ring) (by simp only [← hw j hj, tmo, mul_one_div, sub_self])
  have O (s n) (p : ℕ → ℝ) (l : n+s ≤ 42) : HI m01 (fun x => x^(s+1) * ev p n x * e x) 0 := (HI.sum (range n) fun i hi => (o (i+s) (by have := rlt hi; omega)).cm (p i)).cg (fun x => by simp only [ev, mul_sum, sum_mul]; sc; ring) (by simp)
  let t' := ev (mix w fun k i => i * tc k i) 43
  have D (x) : x * deriv c x = t' x + x * deriv e x := by
    rw [dsub h (ev_cd ..), mul_sub, ev_d]; unfold t' mix; simp only [mul_sum, mul_left_comm]; /-> ⊢ x * deriv c x = ev (fun i => ∑ x ∈ range 42, w x * (↑i * tc x i)) 43 x + (x * deriv c x - ev (fun i => ∑ x ∈ range 42, w x * (↑i * tc x i)) 43 x) -/ ring
  have K : HI m01 (fun x => t' x * (x * deriv e x)) 0 := by
    refine (HI.sum (range 42) fun k hk => (((((ibp he k).sub (ibp he (k+1))).add ((o k (rlt hk)).cm (k+2))).sub ((o (k-1) (by have := rlt hk; omega)).cm (k+1))).cm (w k*k*(k+1)))).cg (fun x => ?_) (by simp)
    --> x : ℝ
    --> ⊢ t' x * (x * deriv e x) = ∑ i ∈ range 42, w i * ↑i * (↑i + 1) * (x ^ (i + 1) * deriv e x + (↑i + 1) * x ^ i * e x - (x ^ (i + 1 + 1) * deriv e x + (↑(i + 1) + 1) * x ^ (i + 1) * e x) + (↑i + 2) * (x ^ (i + 1) * e x) - (↑i + 1) * (x ^ (i - 1 + 1) * e x))
    simp only [t', ev_mix, sum_mul]; refine sum_congr rfl fun k hk => ?_
    --> k : ℕ;  hk : k ∈ range 42
    --> ⊢ w k * ev (fun i => ↑i * tc k i) 43 x * (x * deriv e x) = w k * ↑k * (↑k + 1) * (x ^ (k + 1) * deriv e x + (↑k + 1) * x ^ k * e x - (x ^ (k + 1 + 1) * deriv e x + (↑(k + 1) + 1) * x ^ (k + 1) * e x) + (↑k + 2) * (x ^ (k + 1) * e x) - (↑k + 1) * (x ^ (k - 1 + 1) * e x))
    have := rlt hk
    --> this : k < 42
    simp only [ev, tc, dle, mul_sub, sub_mul, sum_sub_distrib, mul_ite, ite_mul, mul_zero, zero_mul, sum_ite_eq', mem_range, show k < 43 by omega, show k+1 < 43 by omega, if_true]
    --> ⊢ w k * (↑k * ((↑k + 1) * 1) * x ^ k) * (x * deriv e x) - w k * (↑(k + 1) * (↑k * 1) * x ^ (k + 1)) * (x * deriv e x) = w k * ↑k * (↑k + 1) * (… + (↑k + 2) * (x ^ (k + 1) * e x)) - w k * ↑k * (↑k + 1) * ((↑k + 1) * (x ^ (k - 1 + 1) * e x))
    cases k <;> simp; /-> hk : n✝ + 1 ∈ range 42;  this : n✝ + 1 < 42  ⊢ (long) -/ ring
  let s := ev (fun i => big (sii i)) 43
  let z := mix w tc 0
  have C : HI m01 (fun x => (t x - z * s x) * e x) 0 := (O 0 42 (fun i => mix w tc (i+1) - z * big (sii (i+1))) le_rfl).cg (fun x => by
    --> x : ℝ
    --> ⊢ (t x - z * s x) * e x = x ^ (0 + 1) * ev (fun i => mix w tc (i + 1) - z * big (sii (i + 1))) 42 x * e x
    congr 1; simp only [t, s, ev, mul_sum, ← sum_sub_distrib]; rw [sum_range_succ', f_s0]; simp only [z, one_mul, sub_self, add_zero]; sc; ring) rfl
  have V (x) : ev (mix w vt) 56 x = ev vp 14 x * t x := by
    simp only [t, ev_mix, mul_sum]; sc; rw [mul_left_comm, ev_mul _ _ 14 43 56 le_rfl]; /-> x✝ : x✝¹ ∈ range 42  ⊢ w x✝¹ * ev (vt x✝¹) 56 x = w x✝¹ * ev (fun e => ∑ i ∈ range 14, if i ≤ e ∧ e - i < 43 then vp i * tc x✝¹ (e - i) else 0) 56 x -/ rfl
  let π := ev (mix w fun k i => big (pii k i)) 42
  have W (x) : ev (mix w res) 56 x = ev vp 14 x * t x - π x := by
    rw [← V]; simp only [π, ev_mix, ← sum_sub_distrib, ← mul_sub]; sc; congr 1
    --> x✝ : x✝¹ ∈ range 42  ⊢ ev (res x✝¹) 56 x = ev (vt x✝¹) 56 x - ev (fun i => big (pii x✝¹ i)) 42 x
    simp only [ev, res, sub_mul, sum_sub_distrib, ite_mul, zero_mul, ← sum_filter]; /-> ⊢ ∑ x_1 ∈ range 56, vt x✝¹ x_1 * x ^ x_1 - ∑ a ∈ range 56 with a < 42, big (pii x✝¹ a) * x ^ a = ∑ i ∈ range 56, vt x✝¹ i * x ^ i - ∑ x_1 ∈ range 42, big (pii x✝¹ x_1) * x ^ x_1 -/ rfl
  have G := rgap he fun j hj => (o j hj).2
  --> G : 1848 * ∫ (x : ℝ), x * (e x * e x) ∂m01 ≤ ∫ (x : ℝ), x ^ 2 * (1 - x) * (deriv e x * deriv e x) ∂m01
  have l0 : 0 ≤ lam l := by unfold lam; /-> ⊢ 0 ≤ ↑l * (↑l + 1) -/ positivity
  have H := ((((((((((hmix w 0 (fun k i => i * tc k i) 43 (fun k i => i * tc k i) 43).cm (1/2)).add (hmix w 1 vt 56 tc 43)).sub ((hmix w 1 res 56 res 56).cm (1/894))).add (((hmix w 0 tc 43 tc 43).sub ((hev 0 (fun i => big (sii i)) 43 (fun i => big (sii i)) 43).cm (z*z))).cm (lam l/2))).add K).add (C.cm (lam l))).add ((O 0 42 (mix w fun k i => big (pii k i)) le_rfl).cm 2)).add ((hio 0 1 fun x => x^2*(1-x) * (deriv e x * deriv e x)).cm (1/2))).sub ((hio 0 1 fun x => x*(e x*e x)).cm 924)).lea (hio 0 1 fun x => (x * deriv c x)^2/2 + (lam l/2 + x * ev vp 14 x) * c x^2) (ae01.mono fun x hx => by
    --> x : ℝ;  hx : 0 < x ∧ x < 1  ⊢ (long)
    rw [D, V, W, show c x = t x + e x by simp [e]]
    have a := mul_nonneg hx.1.le (sq_nonneg (x*deriv e x))
    --> a : 0 ≤ x * (x * deriv e x) ^ 2  ⊢ (long)
    have b := mul_nonneg hx.1.le (sq_nonneg (ev vp 14 x * t x - π x + 894 * e x))
    --> b : 0 ≤ x * (ev vp 14 x * t x - π x + 894 * e x) ^ 2  ⊢ (long)
    have c := mul_nonneg (mul_nonneg hx.1.le (sq_nonneg (e x))) (sub_nonneg.2 (vlow hx.1.le hx.2).1)
    --> h : ContDiff ℝ 1 c✝;  this✝² : Continuous c✝;  this✝¹ : Continuous (deriv c✝)
    --> hw : ∀ j < 42, ∑ k ∈ range 42, w k * tmo k (j + 1) = ∫ (x : ℝ), x ^ (j + 1) * c✝ x ∂m01
    --> D : ∀ (x : ℝ), x * deriv c✝ x = t' x + x * deriv e x;  c : 0 ≤ x * e x ^ 2 * (ev vp 14 x - -30)
    --> ⊢ (long)
    have d := mul_nonneg l0 (sq_nonneg (e x + z * s x))
    --> d : 0 ≤ lam l * (e x + z * s x) ^ 2  ⊢ (long)
    simp only [t, t', s, π] at a b c d ⊢; /-> b : 0 ≤ x * (ev vp 14 x * ev (mix w tc) 43 x - ev (mix w fun k i => big (pii k i)) 42 x + 894 * e x) ^ 2;  d : 0 ≤ lam l * (e x + z * ev (fun i => big (sii i)) 43 x) ^ 2  ⊢ (long) -/ linear_combination a/2+b/894+c+d/2)
  have U (a) : Rr^3 * ∫ x, x^2 * (rad 0 a x * c x) ∂m01 = ∑ k ∈ range 42, w k * ut a k := by
    rw [((O 1 40 (rc 0 a) (by norm_num)).add (HI.sum (range 42) fun k _ => (hev 2 (rc 0 a) 40 (tc k) 43).cm (w k))).eq fun x => by
      --> x : ℝ
      --> ⊢ x ^ 2 * (rad 0 a x * c x) = x ^ (1 + 1) * ev (rc 0 a) 40 x * e x + ∑ i ∈ range 42, w i * (x ^ 2 * (ev (rc 0 a) 40 x * ev (tc i) 43 x))
      simp only [mul_left_comm (w _), ← mul_sum, ← ev_mix, e, t, rad]; /-> ⊢ x ^ 2 * (ev (rc 0 a) 40 x * c x) = x ^ (1 + 1) * ev (rc 0 a) 40 x * (c x - ev (mix w tc) 43 x) + x ^ 2 * (ev (rc 0 a) 40 x * ev (mix w tc) 43 x) -/ ring]
    --> ⊢ Rr ^ 3 * (0 + ∑ i ∈ range 42, w i * ∑ i_1 ∈ range 40, ∑ j ∈ range 43, rc 0 a i_1 * tc i j / (↑(i_1 + j + 2) + 1)) = ∑ k ∈ range 42, w k * ut a k
    rw [zero_add, mul_sum]; sc; rw [ut]; /-> x✝ : x✝¹ ∈ range 42  ⊢ Rr ^ 3 * (w x✝¹ * ∑ i ∈ range 40, ∑ j ∈ range 43, rc 0 a i * tc x✝¹ j / (↑(i + j + 2) + 1)) = w x✝¹ * (Rr ^ 3 * ∑ i ∈ range 40, ∑ j ∈ range 43, rc 0 a i * tc x✝¹ j / (↑(i + j + 2) + 1)) -/ ring
  have P := f_rad l hl w; simp only [mul_sub, sub_mul, sum_sub_distrib, sub_nonneg] at P
  --> P : ∑ x ∈ range 42, ∑ x_1 ∈ range 42, (w x * ∑ a ∈ range (ns 0), ∑ b ∈ range (ns 0), if ls 0 a = l ∧ ls 0 b = l then hr a b * ut a x * ut b x_1 else 0) * w x_1 ≤ ∑ x ∈ range 42, ∑ x_1 ∈ range 42, w x * (Rr * (form0 x x_1 + lam l / 2 * form1 x x_1)) * w x_1
  refine le_trans (le_of_eq ?_) (P.trans ?_)
  --> ⊢ … = ∑ x ∈ range 42, ∑ x_1 ∈ range 42, (w x * ∑ a ∈ range (ns 0), ∑ b ∈ range (ns 0), if ls 0 a = l ∧ ls 0 b = l then hr a b * ut a x * ut b x_1 else 0) * w x_1
  · simp only [U, mul_assoc, sum_mul_sum]; simp only [sum_mul, mul_sum]; rw [sw22]; sc; sc; sc; sc; unfold hrl; /-> x✝⁶ : x✝⁷ ∈ range 42;  x✝⁴ : x✝⁵ ∈ range 42;  x✝² : x✝³ ∈ range (ns 0);  x✝ : x✝¹ ∈ range (ns 0)  ⊢ (if ls 0 x✝³ = l ∧ ls 0 x✝¹ = l then hr x✝³ x✝¹ else 0) * (w x✝⁷ * (ut x✝³ x✝⁷ * (w x✝⁵ * ut x✝¹ x✝⁵))) = w x✝⁷ * ((if ls 0 x✝³ = l ∧ ls 0 x✝¹ = l then hr x✝³ x✝¹ * (ut x✝³ x✝⁷ * ut x✝¹ x✝⁵) else 0) * w x✝⁵) -/ split_ifs <;> ring
  --> ⊢ ∑ x ∈ range 42, ∑ x_1 ∈ range 42, w x * (Rr * (form0 x x_1 + lam l / 2 * form1 x x_1)) * w x_1 ≤ …
  simp only [mul_zero, add_zero] at H
  generalize hq : (_ + lam l/2 * _ : ℝ) = q at H
  --> q : ℝ
  --> H : (q + 1 / 2 * ∫ (x : ℝ) in Set.Ioo 0 1, x ^ 2 * (1 - x) * (deriv e x * deriv e x)) - 924 * ∫ (x : ℝ) in Set.Ioo 0 1, x * (e x * e x) ≤ ∫ (x : ℝ) in Set.Ioo 0 1, (x * deriv c x) ^ 2 / 2 + (lam l / 2 + x * ev vp 14 x) * c x ^ 2
  refine le_trans (le_of_eq ?_) (mul_le_mul_of_nonneg_left (show q ≤ _ by linarith) Rpos.le)
  --> ⊢ ∑ x ∈ range 42, ∑ x_1 ∈ range 42, w x * (Rr * (form0 x x_1 + lam l / 2 * form1 x x_1)) * w x_1 = Rr * q
  rw [← hq]; simp only [z, mix]; rw [sum_mul_sum]; simp only [sum_mul (range 42), mul_sum (range 42), ← sum_add_distrib (s := range 42), ← sum_sub_distrib (s := range 42)]
  sc; sc; simp only [form0, form1, ss, add_zero]; /-> x✝² : x✝³ ∈ range 42;  x✝ : x✝¹ ∈ range 42  ⊢ (long) -/ ring
end Rad
section Harm
def Y0 (p : ℕ) (x : Space) : ℝ := ∑ t ∈ range 10, yc p t * mo (ya p t) (yb p t) (yz p t) x
def Y (p : ℕ) (x : Space) : ℝ := ∑ t ∈ range 10, yn p t / √om * mo (ya p t) (yb p t) (yz p t) x
@[fun_prop] theorem Y_cd (p k) : ContDiff ℝ k (Y p) := by unfold Y; /-> ⊢ ContDiff ℝ k fun x => ∑ t ∈ range 10, yn p t / √om * mo (ya p t) (yb p t) (yz p t) x -/ fun_prop
@[fun_prop] theorem Y_c (p) : Continuous (Y p) := by unfold Y; /-> ⊢ Continuous fun x => ∑ t ∈ range 10, yn p t / √om * mo (ya p t) (yb p t) (yz p t) x -/ fun_prop
theorem YY0 (p x) : Y p x = √(yw p)/32/√om * Y0 p x := by simp only [Y, Y0, yn, mul_sum]; sc; /-> x✝ : x✝¹ ∈ range 10  ⊢ √↑(yw p) / 32 * yc p x✝¹ / √om * mo (ya p x✝¹) (yb p x✝¹) (yz p x✝¹) x = √↑(yw p) / 32 / √om * (yc p x✝¹ * mo (ya p x✝¹) (yb p x✝¹) (yz p x✝¹) x) -/ ring
theorem ydeg : ∀ p < 64, 0 < yw p ∧ al p < 8 ∧ ∀ t < 10, ya p t + yb p t + yz p t = al p := by decide +kernel
theorem alm : ∀ l < 8, ∀ m < 2*l+1, al (l*l+m) = l ∧ l*l+m < 64 := by decide +kernel
theorem YYe (p q x) : Y p x * Y q x = ∑ t ∈ range 10, ∑ u ∈ range 10, yn p t * yn q u / om * mo (ya p t+ya q u) (yb p t+yb q u) (yz p t+yz q u) x := by
  unfold Y; rw [sum_mul_sum]; sc; sc; rw [← mo_mul]; nth_rw 3 [← Real.sq_sqrt om_pos.le]; /-> x✝² : x✝³ ∈ range 10;  x✝ : x✝¹ ∈ range 10  ⊢ yn p x✝³ / √om * mo (ya p x✝³) (yb p x✝³) (yz p x✝³) x * (yn q x✝¹ / √om * mo (ya q x✝¹) (yb q x✝¹) (yz q x✝¹) x) = yn p x✝³ * yn q x✝¹ / √om ^ 2 * (mo (ya p x✝³) (yb p x✝³) (yz p x✝³) x * mo (ya q x✝¹) (yb q x✝¹) (yz q x✝¹) x) -/ ring
theorem IY (p q a b c) : HI sg (fun n => Y p n * Y q n * mo a b c n) (ym p q a b c) :=
  (HI.sum (range 10) fun t _ => HI.sum (range 10) fun u _ => (Imo (ya p t+ya q u+a) (yb p t+yb q u+b) (yz p t+yz q u+c)).cm (yn p t * yn q u / om)).cg (fun n => by rw [YYe]; simp only [sum_mul, mul_assoc, mo_mul]) (by unfold ym; sc; sc; have := om_pos; /-> x✝² : x✝³ ∈ range 10;  x✝ : x✝¹ ∈ range 10;  this : 0 < om  ⊢ yn p x✝³ * yn q x✝¹ * mom (ya p x✝³ + ya q x✝¹ + a) (yb p x✝³ + yb q x✝¹ + b) (yz p x✝³ + yz q x✝¹ + c) = yn p x✝³ * yn q x✝¹ / om * (om * mom (ya p x✝³ + ya q x✝¹ + a) (yb p x✝³ + yb q x✝¹ + b) (yz p x✝³ + yz q x✝¹ + c)) -/ field_simp)
macro "yex" : tactic => `(tactic| (simp only [Y0, sum_range_succ, sum_range_zero, yc, ya, yb, yz, Nat.reduceMul, Nat.reduceAdd]; ydsimp; simp only [Nat.reduceDiv, Nat.reduceMod, lap, mo, ff, Nat.reduceSub]; push_cast))
set_option maxHeartbeats 8000000 in
theorem Yharm (p) (h : p < 64) (x) : ∑ t ∈ range 10, yc p t * lap (ya p t) (yb p t) (yz p t) x = 0 := by
  interval_cases p <;> yex <;> ring
theorem Ycas {f : Space → ℝ} (h : ContDiff ℝ 1 f) (p) (hp : p < 64) : HI sg (fun n => LLp f (Y p) n) (lam (al p) * ∫ n, Y p n.1 * f n ∂sg) := by
  refine (HI.sum (range 10) fun t _ => (hLL h (mo_cd (ya p t) (yb p t) (yz p t) 1)).cm (yn p t/√om)).cg (fun n => LLsum _ _ (fun _ => mo_cd ..) _ _) ?_
  --> ⊢ lam (al p) * ∫ (n : ↑S2), Y p ↑n * f ↑n ∂sg = ∑ i ∈ range 10, yn p i / √om * ∫ (n : ↑S2), LLp f (mo (ya p i) (yb p i) (yz p i)) ↑n ∂sg
  rw [← integral_const_mul]
  --> ⊢ ∫ (a : ↑S2), lam (al p) * (Y p ↑a * f ↑a) ∂sg = …
  refine (HI.sum (range 10) fun t _ => (cas_mo h (ya p t) (yb p t) (yz p t)).cm (yn p t/√om)).eq fun n => ?_
  --> n : ↑S2
  --> ⊢ lam (al p) * (Y p ↑n * f ↑n) = ∑ i ∈ range 10, yn p i / √om * (f ↑n * (lam (ya p i + yb p i + yz p i) * mo (ya p i) (yb p i) (yz p i) ↑n - lap (ya p i) (yb p i) (yz p i) ↑n))
  rw [← sub_zero (lam (al p) * _), ← mul_zero (√(yw p)/32/√om * f n), ← Yharm p hp n]
  --> ⊢ lam (al p) * (Y p ↑n * f ↑n) - √↑(yw p) / 32 / √om * f ↑n * ∑ t ∈ range 10, yc p t * lap (ya p t) (yb p t) (yz p t) ↑n = …
  simp only [Y, sum_mul, mul_sum, ← sum_sub_distrib]; refine sum_congr rfl fun t ht => ?_
  --> t : ℕ;  ht : t ∈ range 10
  --> ⊢ lam (al p) * (yn p t / √om * mo (ya p t) (yb p t) (yz p t) ↑n * f ↑n) - √↑(yw p) / 32 / √om * f ↑n * (yc p t * lap (ya p t) (yb p t) (yz p t) ↑n) = yn p t / √om * (f ↑n * (lam (ya p t + yb p t + yz p t) * mo (ya p t) (yb p t) (yz p t) ↑n - lap (ya p t) (yb p t) (yz p t) ↑n))
  rw [(ydeg p hp).2.2 t (rlt ht), yn]; /-> ⊢ lam (al p) * (√↑(yw p) / 32 * yc p t / √om * mo (ya p t) (yb p t) (yz p t) ↑n * f ↑n) - … = √↑(yw p) / 32 * yc p t / √om * (f ↑n * (lam (al p) * mo (ya p t) (yb p t) (yz p t) ↑n - lap (ya p t) (yb p t) (yz p t) ↑n)) -/ ring
theorem Yadd (l) (h : l < 8) (n : S2) : ∑ m ∈ range (2*l+1), Y (l*l+m) n * Y (l*l+m) n = (2*l+1)/om := by
  have : ∑ m ∈ range (2*l+1), yw (l*l+m) * Y0 (l*l+m) n^2 = 1024*(2*l+1)*(n.1 0^2+n.1 1^2+n.1 2^2)^l := by
    interval_cases l <;> yex <;> ring
  rw [S2.e, one_pow] at this
  --> this : ∑ m ∈ range (2 * l + 1), ↑(yw (l * l + m)) * Y0 (l * l + m) ↑n ^ 2 = 1024 * (2 * ↑l + 1) * 1
  rw [show (2*l+1:ℝ)/om = 1024*(2*l+1)*1/1024/om by ring, ← this, sum_div, sum_div]; sc
  --> x✝ : x✝¹ ∈ range (2 * l + 1)
  --> ⊢ Y (l * l + x✝¹) ↑n * Y (l * l + x✝¹) ↑n = ↑(yw (l * l + x✝¹)) * Y0 (l * l + x✝¹) ↑n ^ 2 / 1024 / om
  rw [← pow_two, YY0, mul_pow, div_pow, div_pow, Real.sq_sqrt om_pos.le, Real.sq_sqrt (by positivity)]; /-> ⊢ ↑(yw (l * l + x✝¹)) / 32 ^ 2 / om * Y0 (l * l + x✝¹) ↑n ^ 2 = … -/ ring
theorem Ycomp (a b c) (h : a+b+c < 4) : ∃ w : List ℚ, ∀ n : S2, mo a b c n = ∑ p ∈ range 16, (w.getD p 0 : ℝ) * Y0 p n := by
  obtain ⟨rfl,rfl,rfl⟩|⟨rfl,rfl,rfl⟩|⟨rfl,rfl,rfl⟩|⟨rfl,rfl,rfl⟩|⟨rfl,rfl,rfl⟩|⟨rfl,rfl,rfl⟩|⟨rfl,rfl,rfl⟩|⟨rfl,rfl,rfl⟩|⟨rfl,rfl,rfl⟩|⟨rfl,rfl,rfl⟩|⟨rfl,rfl,rfl⟩|⟨rfl,rfl,rfl⟩|⟨rfl,rfl,rfl⟩|⟨rfl,rfl,rfl⟩|⟨rfl,rfl,rfl⟩|⟨rfl,rfl,rfl⟩|⟨rfl,rfl,rfl⟩|⟨rfl,rfl,rfl⟩|⟨rfl,rfl,rfl⟩|⟨rfl,rfl,rfl⟩ : (a=0∧b=0∧c=0) ∨ (a=0∧b=0∧c=1) ∨ (a=0∧b=0∧c=2) ∨ (a=0∧b=0∧c=3) ∨ (a=0∧b=1∧c=0) ∨ (a=0∧b=1∧c=1) ∨ (a=0∧b=1∧c=2) ∨ (a=0∧b=2∧c=0) ∨ (a=0∧b=2∧c=1) ∨ (a=0∧b=3∧c=0) ∨ (a=1∧b=0∧c=0) ∨ (a=1∧b=0∧c=1) ∨ (a=1∧b=0∧c=2) ∨ (a=1∧b=1∧c=0) ∨ (a=1∧b=1∧c=1) ∨ (a=1∧b=2∧c=0) ∨ (a=2∧b=0∧c=0) ∨ (a=2∧b=0∧c=1) ∨ (a=2∧b=1∧c=0) ∨ (a=3∧b=0∧c=0) := by
    have : a < 4 := by omega
    have : b < 4 := by omega
    have : c < 4 := by omega
    interval_cases a <;> interval_cases b <;> interval_cases c <;> simp at h ⊢
  --> ⊢ ∃ w, ∀ (n : ↑S2), mo 0 0 0 ↑n = ∑ p ∈ range 16, ↑(w.getD p 0) * Y0 p ↑n
  · refine ⟨[1, 0, 0, 0, 0, 0, 0, 0, 0, 0, 0, 0, 0, 0, 0, 0], fun n => ?_⟩; yex; simp only [List.getD_cons_succ, List.getD_cons_zero]; push_cast; /-> n : ↑S2  ⊢ (long) -/ linear_combination (0) * S2.e n
  --> ⊢ ∃ w, ∀ (n : ↑S2), mo 0 0 1 ↑n = ∑ p ∈ range 16, ↑(w.getD p 0) * Y0 p ↑n
  · refine ⟨[0, 0, 1, 0, 0, 0, 0, 0, 0, 0, 0, 0, 0, 0, 0, 0], fun n => ?_⟩; yex; simp only [List.getD_cons_succ, List.getD_cons_zero]; push_cast; linear_combination (0) * S2.e n
  --> ⊢ ∃ w, ∀ (n : ↑S2), mo 0 0 2 ↑n = ∑ p ∈ range 16, ↑(w.getD p 0) * Y0 p ↑n
  · refine ⟨[1/3, 0, 0, 0, 0, 0, 1/3, 0, 0, 0, 0, 0, 0, 0, 0, 0], fun n => ?_⟩; yex; simp only [List.getD_cons_succ, List.getD_cons_zero]; push_cast; linear_combination (1/3) * S2.e n
  --> ⊢ ∃ w, ∀ (n : ↑S2), mo 0 0 3 ↑n = ∑ p ∈ range 16, ↑(w.getD p 0) * Y0 p ↑n
  · refine ⟨[0, 0, 3/5, 0, 0, 0, 0, 0, 0, 0, 0, 0, 1/5, 0, 0, 0], fun n => ?_⟩; yex; simp only [List.getD_cons_succ, List.getD_cons_zero]; push_cast; linear_combination (3*n.1 2/5) * S2.e n
  --> ⊢ ∃ w, ∀ (n : ↑S2), mo 0 1 0 ↑n = ∑ p ∈ range 16, ↑(w.getD p 0) * Y0 p ↑n
  · refine ⟨[0, 1, 0, 0, 0, 0, 0, 0, 0, 0, 0, 0, 0, 0, 0, 0], fun n => ?_⟩; yex; simp only [List.getD_cons_succ, List.getD_cons_zero]; push_cast; linear_combination (0) * S2.e n
  --> ⊢ ∃ w, ∀ (n : ↑S2), mo 0 1 1 ↑n = ∑ p ∈ range 16, ↑(w.getD p 0) * Y0 p ↑n
  · refine ⟨[0, 0, 0, 0, 0, 1, 0, 0, 0, 0, 0, 0, 0, 0, 0, 0], fun n => ?_⟩; yex; simp only [List.getD_cons_succ, List.getD_cons_zero]; push_cast; linear_combination (0) * S2.e n
  --> ⊢ ∃ w, ∀ (n : ↑S2), mo 0 1 2 ↑n = ∑ p ∈ range 16, ↑(w.getD p 0) * Y0 p ↑n
  · refine ⟨[0, 1/5, 0, 0, 0, 0, 0, 0, 0, 0, 0, 1/5, 0, 0, 0, 0], fun n => ?_⟩; yex; simp only [List.getD_cons_succ, List.getD_cons_zero]; push_cast; linear_combination (n.1 1/5) * S2.e n
  --> ⊢ ∃ w, ∀ (n : ↑S2), mo 0 2 0 ↑n = ∑ p ∈ range 16, ↑(w.getD p 0) * Y0 p ↑n
  · refine ⟨[1/3, 0, 0, 0, 0, 0, -1/6, 0, -1/2, 0, 0, 0, 0, 0, 0, 0], fun n => ?_⟩; yex; simp only [List.getD_cons_succ, List.getD_cons_zero]; push_cast; linear_combination (1/3) * S2.e n
  --> ⊢ ∃ w, ∀ (n : ↑S2), mo 0 2 1 ↑n = ∑ p ∈ range 16, ↑(w.getD p 0) * Y0 p ↑n
  · refine ⟨[0, 0, 1/5, 0, 0, 0, 0, 0, 0, 0, 0, 0, -1/10, 0, -1/2, 0], fun n => ?_⟩; yex; simp only [List.getD_cons_succ, List.getD_cons_zero]; push_cast; linear_combination (n.1 2/5) * S2.e n
  --> ⊢ ∃ w, ∀ (n : ↑S2), mo 0 3 0 ↑n = ∑ p ∈ range 16, ↑(w.getD p 0) * Y0 p ↑n
  · refine ⟨[0, 3/5, 0, 0, 0, 0, 0, 0, 0, -1/4, 0, -3/20, 0, 0, 0, 0], fun n => ?_⟩; yex; simp only [List.getD_cons_succ, List.getD_cons_zero]; push_cast; linear_combination (3*n.1 1/5) * S2.e n
  --> ⊢ ∃ w, ∀ (n : ↑S2), mo 1 0 0 ↑n = ∑ p ∈ range 16, ↑(w.getD p 0) * Y0 p ↑n
  · refine ⟨[0, 0, 0, 1, 0, 0, 0, 0, 0, 0, 0, 0, 0, 0, 0, 0], fun n => ?_⟩; yex; simp only [List.getD_cons_succ, List.getD_cons_zero]; push_cast; linear_combination (0) * S2.e n
  --> ⊢ ∃ w, ∀ (n : ↑S2), mo 1 0 1 ↑n = ∑ p ∈ range 16, ↑(w.getD p 0) * Y0 p ↑n
  · refine ⟨[0, 0, 0, 0, 0, 0, 0, 1, 0, 0, 0, 0, 0, 0, 0, 0], fun n => ?_⟩; yex; simp only [List.getD_cons_succ, List.getD_cons_zero]; push_cast; linear_combination (0) * S2.e n
  --> ⊢ ∃ w, ∀ (n : ↑S2), mo 1 0 2 ↑n = ∑ p ∈ range 16, ↑(w.getD p 0) * Y0 p ↑n
  · refine ⟨[0, 0, 0, 1/5, 0, 0, 0, 0, 0, 0, 0, 0, 0, 1/5, 0, 0], fun n => ?_⟩; yex; simp only [List.getD_cons_succ, List.getD_cons_zero]; push_cast; linear_combination (n.1 0/5) * S2.e n
  --> ⊢ ∃ w, ∀ (n : ↑S2), mo 1 1 0 ↑n = ∑ p ∈ range 16, ↑(w.getD p 0) * Y0 p ↑n
  · refine ⟨[0, 0, 0, 0, 1, 0, 0, 0, 0, 0, 0, 0, 0, 0, 0, 0], fun n => ?_⟩; yex; simp only [List.getD_cons_succ, List.getD_cons_zero]; push_cast; linear_combination (0) * S2.e n
  --> ⊢ ∃ w, ∀ (n : ↑S2), mo 1 1 1 ↑n = ∑ p ∈ range 16, ↑(w.getD p 0) * Y0 p ↑n
  · refine ⟨[0, 0, 0, 0, 0, 0, 0, 0, 0, 0, 1, 0, 0, 0, 0, 0], fun n => ?_⟩; yex; simp only [List.getD_cons_succ, List.getD_cons_zero]; push_cast; linear_combination (0) * S2.e n
  --> ⊢ ∃ w, ∀ (n : ↑S2), mo 1 2 0 ↑n = ∑ p ∈ range 16, ↑(w.getD p 0) * Y0 p ↑n
  · refine ⟨[0, 0, 0, 1/5, 0, 0, 0, 0, 0, 0, 0, 0, 0, -1/20, 0, -1/4], fun n => ?_⟩; yex; simp only [List.getD_cons_succ, List.getD_cons_zero]; push_cast; linear_combination (n.1 0/5) * S2.e n
  --> ⊢ ∃ w, ∀ (n : ↑S2), mo 2 0 0 ↑n = ∑ p ∈ range 16, ↑(w.getD p 0) * Y0 p ↑n
  · refine ⟨[1/3, 0, 0, 0, 0, 0, -1/6, 0, 1/2, 0, 0, 0, 0, 0, 0, 0], fun n => ?_⟩; yex; simp only [List.getD_cons_succ, List.getD_cons_zero]; push_cast; linear_combination (1/3) * S2.e n
  --> ⊢ ∃ w, ∀ (n : ↑S2), mo 2 0 1 ↑n = ∑ p ∈ range 16, ↑(w.getD p 0) * Y0 p ↑n
  · refine ⟨[0, 0, 1/5, 0, 0, 0, 0, 0, 0, 0, 0, 0, -1/10, 0, 1/2, 0], fun n => ?_⟩; yex; simp only [List.getD_cons_succ, List.getD_cons_zero]; push_cast; linear_combination (n.1 2/5) * S2.e n
  --> ⊢ ∃ w, ∀ (n : ↑S2), mo 2 1 0 ↑n = ∑ p ∈ range 16, ↑(w.getD p 0) * Y0 p ↑n
  · refine ⟨[0, 1/5, 0, 0, 0, 0, 0, 0, 0, 1/4, 0, -1/20, 0, 0, 0, 0], fun n => ?_⟩; yex; simp only [List.getD_cons_succ, List.getD_cons_zero]; push_cast; linear_combination (n.1 1/5) * S2.e n
  --> ⊢ ∃ w, ∀ (n : ↑S2), mo 3 0 0 ↑n = ∑ p ∈ range 16, ↑(w.getD p 0) * Y0 p ↑n
  · refine ⟨[0, 0, 0, 3/5, 0, 0, 0, 0, 0, 0, 0, 0, 0, -3/20, 0, 1/4], fun n => ?_⟩; yex; simp only [List.getD_cons_succ, List.getD_cons_zero]; push_cast; linear_combination (3*n.1 0/5) * S2.e n
variable [FF]
theorem Yor (p) (hp : p < 64) (q) (hq : q < 64) : HI sg (fun n => Y p n * Y q n) (dl p q) := by
  refine (IY p q 0 0 0).cg (by simp [mo]) ?_
  --> ⊢ dl p q = ym p q 0 0 0
  have e : ym p q 0 0 0 = √(yw p)*√(yw q)*yo p q/2075673600 := by simp only [ym, yo, mul_sum, sum_div, yn, mom, add_zero]; sc; sc; /-> x✝² : x✝³ ∈ range 10;  x✝ : x✝¹ ∈ range 10  ⊢ (long) -/ ring
  have := f_yo p hp q hq; rw [e]
  --> this : ↑(yw p) * yo p q = dl p q * 2075673600  ⊢ dl p q = √↑(yw p) * √↑(yw q) * yo p q / 2075673600
  by_cases h : p = q
  --> h : p = q
  · subst h; rw [Real.mul_self_sqrt (by positivity), this]; /-> hq : p < 64;  e : ym p p 0 0 0 = √↑(yw p) * √↑(yw p) * yo p p / 2075673600;  this : ↑(yw p) * yo p p = dl p p * 2075673600  ⊢ dl p p = dl p p * 2075673600 / 2075673600 -/ simp
  --> h : ¬p = q
  · simp [dle, h, (ydeg p hp).1.ne'] at this ⊢; /-> this : yo p q = 0  ⊢ 0 = √↑(yw p) * √↑(yw q) * yo p q / 2075673600 -/ simp [this]
theorem angl {f : Space → ℝ} (h : ContDiff ℝ 1 f) (w : ℝ) (hw : -10 ≤ w) : ∑ p ∈ range 64, (lam (al p)/2 + w) * (∫ n, Y p n.1 * f n ∂sg)^2 ≤ (∫ n, LLp f f n.1 ∂sg)/2 + w * ∫ n, f n.1^2 ∂sg := by
  have c := h.continuous
  --> c : Continuous f
  let z (p) := ∫ n, Y p n.1 * f n ∂sg
  have hz (p) : HI sg (fun n => Y p n * f n) (z p) := hs _
  let g (x) := f x - ∑ p ∈ range 64, z p * Y p x
  have hg : ContDiff ℝ 1 g := by unfold g; /-> ⊢ ContDiff ℝ 1 fun x => f x - ∑ p ∈ range 64, z p * Y p x -/ fun_prop
  have o (p) (hp : p < 64) : HI sg (fun n => Y p n * g n) 0 := ((hz p).sub (HI.sum (range 64) fun q hq => (Yor p hp q (rlt hq)).cm (z q))).cg (fun n => by simp only [g, mul_sub, mul_sum, mul_left_comm]) (by simp [dle, hp])
  have b := bessel Yor hz (hs fun n => f n^2)
  --> b : HI sg (fun x => (f ↑x - ∑ p ∈ range 64, z p * Y p ↑x) ^ 2) (∫ (n : ↑S2), f ↑n ^ 2 ∂sg - ∑ p ∈ range 64, z p ^ 2)
  have e (k : Space → ℝ) (hk : ContDiff ℝ 1 k) : ∫ n, LLp k g n.1 ∂sg = ∫ n, LLp k f n.1 ∂sg - ∑ p ∈ range 64, z p * (lam (al p) * ∫ n, Y p n.1 * k n ∂sg) := ((hLL hk h).sub (HI.sum (range 64) fun p hp => (Ycas hk p (rlt hp)).cm (z p))).eq fun n => by
    --> k : Space → ℝ;  hk : ContDiff ℝ 1 k;  n : ↑S2
    --> ⊢ LLp k g ↑n = LLp k f ↑n - ∑ i ∈ range 64, z i * LLp k (Y i) ↑n
    rw [← LLsum _ _ fun _ => Y_cd ..]; /-> ⊢ LLp k g ↑n = LLp k f ↑n - LLp k (fun x => ∑ i ∈ range 64, z i * Y i x) ↑n -/ simp (disch := fun_prop) only [LLp, g, Lsub, mul_sub, sum_sub_distrib]
  have := sgap hg fun a b c l => by
    --> a b c : ℕ;  l : a + b + c < 4  ⊢ ∫ (n : ↑S2), g ↑n * mo a b c ↑n ∂sg = 0
    obtain ⟨v, hv⟩ := Ycomp a b c l
    --> v : List ℚ;  hv : ∀ (n : ↑S2), mo a b c ↑n = ∑ p ∈ range 16, ↑(v.getD p 0) * Y0 p ↑n
    refine ((HI.sum (range 16) fun p hp => (o p (by have := rlt hp; omega)).cm (v.getD p 0 / (√(yw p)/32/√om))).cg (fun n => ?_) (by simp)).2
    --> n : ↑S2
    --> ⊢ g ↑n * mo a b c ↑n = ∑ i ∈ range 16, ↑(v.getD i 0) / (√↑(yw i) / 32 / √om) * (Y i ↑n * g ↑n)
    rw [hv, mul_sum]; refine sum_congr rfl fun p hp => ?_
    --> p : ℕ;  hp : p ∈ range 16
    --> ⊢ g ↑n * (↑(v.getD p 0) * Y0 p ↑n) = ↑(v.getD p 0) / (√↑(yw p) / 32 / √om) * (Y p ↑n * g ↑n)
    have := (ydeg p (by have := rlt hp; omega)).1; have := om_pos; rw [YY0]; /-> this✝ : 0 < yw p;  this : 0 < om  ⊢ g ↑n * (↑(v.getD p 0) * Y0 p ↑n) = … * (√↑(yw p) / 32 / √om * Y0 p ↑n * g ↑n) -/ field_simp
  --> this : 20 * ∫ (n : ↑S2), g ↑n ^ 2 ∂sg ≤ ∫ (n : ↑S2), LLp g g ↑n ∂sg
  rw [e g hg, sum_eq_zero fun p hp => by rw [(o p (rlt hp)).2]; simp] at this
  --> this : 20 * ∫ (n : ↑S2), g ↑n ^ 2 ∂sg ≤ ∫ (n : ↑S2), LLp g f ↑n ∂sg - 0
  simp only [LLs g f] at this; rw [e f h, b.2] at this
  --> this : 20 * (∫ (n : ↑S2), f ↑n ^ 2 ∂sg - ∑ p ∈ range 64, z p ^ 2) ≤ ∫ (n : ↑S2), LLp f f ↑n ∂sg - ∑ p ∈ range 64, z p * (lam (al p) * ∫ (n : ↑S2), Y p ↑n * f ↑n ∂sg) - 0
  have k : ∑ p ∈ range 64, (lam (al p)/2 + w) * z p^2 = (∑ p ∈ range 64, z p * (lam (al p) * z p))/2 + w * ∑ p ∈ range 64, z p^2 := by rw [sum_div, mul_sum, ← sum_add_distrib]; sc; /-> x✝¹ : ℕ;  x✝ : x✝¹ ∈ range 64  ⊢ (lam (al x✝¹) / 2 + w) * z x✝¹ ^ 2 = z x✝¹ * (lam (al x✝¹) * z x✝¹) / 2 + w * z x✝¹ ^ 2 -/ ring
  refine k.trans_le ?_
  --> ⊢ (∑ p ∈ range 64, z p * (lam (al p) * z p)) / 2 + w * ∑ p ∈ range 64, z p ^ 2 ≤ …
  nlinarith [b.pos fun _ => sq_nonneg _]
def wk (k q s : ℕ) (m : S2) : ℝ := (2*k+1) * ∑ j ∈ range 15, leg k j * ∫ n, Y q n.1 * Y s n * dt m n^j ∂sg
theorem funkY {q s} (hq : q < 64) (hs' : s < 64) (m : S2) {K : ℝ → ℝ} (hK : Continuous K) : ∫ n, Y q n.1 * Y s n * K (dt m n) ∂sg = ∑ k ∈ range 15, Kl K k * wk k q s m := by
  refine funk (by fun_prop) m ?_ hK
  --> ⊢ (fun j => ∫ (n : ↑S2), Y q ↑n * Y s ↑n * dt ↑m ↑n ^ j ∂sg) ∈ Cl 15
  convert sum_mem fun t (ht : t ∈ range 10) => sum_mem fun u (hu : u ∈ range 10) => (Cl 15).smul_mem (yn q t * yn s u/om) (Cl_m (by have ⟨_,_,a⟩ := ydeg q hq; have ⟨_,_,b⟩ := ydeg s hs'; have := a t (rlt ht); have := b u (rlt hu); omega) (Cl_mo m (ya q t+ya s u) (yb q t+yb s u) (yz q t+yz s u))) using 1
  --> ⊢ … = ∑ c ∈ range 10, ∑ c_1 ∈ range 10, (yn q c * yn s c_1 / om) • fun j => ∫ (n : ↑S2), mo (ya q c + ya s c_1) (yb q c + yb s c_1) (yz q c + yz s c_1) ↑n * dt ↑m ↑n ^ j ∂sg
  ext j; simp only [Finset.sum_apply, Pi.smul_apply, smul_eq_mul, YYe, sum_mul, mul_assoc]
  --> j : ℕ
  --> ⊢ ∫ (n : ↑S2), ∑ x ∈ range 10, ∑ x_1 ∈ range 10, yn q x * yn s x_1 / om * (mo (ya q x + ya s x_1) (yb q x + yb s x_1) (yz q x + yz s x_1) ↑n * dt ↑m ↑n ^ j) ∂sg = ∑ x ∈ range 10, ∑ x_1 ∈ range 10, yn q x * yn s x_1 / om * ∫ (n : ↑S2), mo (ya q x + ya s x_1) (yb q x + yb s x_1) (yz q x + yz s x_1) ↑n * dt ↑m ↑n ^ j ∂sg
  exact (HI.sum _ fun t _ => HI.sum _ fun u _ => (hs _).cm _).2
theorem Iwk {p r q s} (hp : p < 64) (hr : r < 64) (hq : q < 64) (h4 : s < 64) (k) : HI sg (fun m => Y p m * Y r m * wk k q s m) (an k p r q s) := by
  have T (j) (hj : j < 15) : HI sg (fun m => Y p m * Y r m * ∫ n, Y q n.1 * Y s n * dt m n^j ∂sg) (tm j p r q s) := by
    refine (HI.sum (range (j+1)) fun a _ => HI.sum (range (j-a+1)) fun b _ => (IY p r a b (j-a-b)).cm (mult j a b * ym q s a b (j-a-b))).cg (fun m => ?_) ?_
    --> m : ↑S2
    --> ⊢ … = ∑ i ∈ range (j + 1), ∑ i_1 ∈ range (j - i + 1), mult j i i_1 * ym q s i i_1 (j - i - i_1) * (Y p ↑m * Y r ↑m * mo i i_1 (j - i - i_1) ↑m)
    · rw [(HI.sum (range (j+1)) fun a _ => HI.sum (range (j-a+1)) fun b _ => (IY q s a b (j-a-b)).cm (mult j a b * mo a b (j-a-b) m)).eq fun n => by simp only [dt, trinom, mul_sum, mo, mul_pow]; sc; sc; ring]
      --> ⊢ Y p ↑m * Y r ↑m * ∑ i ∈ range (j + 1), ∑ i_1 ∈ range (j - i + 1), mult j i i_1 * mo i i_1 (j - i - i_1) ↑m * ym q s i i_1 (j - i - i_1) = …
      simp only [mul_sum]; sc; sc; /-> x✝² : x✝³ ∈ range (j + 1);  x✝ : x✝¹ ∈ range (j - x✝³ + 1)  ⊢ Y p ↑m * Y r ↑m * (mult j x✝³ x✝¹ * mo x✝³ x✝¹ (j - x✝³ - x✝¹) ↑m * ym q s x✝³ x✝¹ (j - x✝³ - x✝¹)) = mult j x✝³ x✝¹ * ym q s x✝³ x✝¹ (j - x✝³ - x✝¹) * (Y p ↑m * Y r ↑m * mo x✝³ x✝¹ (j - x✝³ - x✝¹) ↑m) -/ ring
    --> ⊢ tm j p r q s = ∑ i ∈ range (j + 1), ∑ i_1 ∈ range (j - i + 1), mult j i i_1 * ym q s i i_1 (j - i - i_1) * ym p r i i_1 (j - i - i_1)
    rw [tm, ifz]
    --> ⊢ ∑ a ∈ range (j + 1), ∑ b ∈ range (j - a + 1), mult j a b * (ymt p r j a b * ymt q s j a b) = …
    · refine sum_congr rfl fun a ha => sum_congr rfl fun b hb => ?_
      --> a : ℕ;  ha : a ∈ range (j + 1);  b : ℕ;  hb : b ∈ range (j - a + 1)
      --> ⊢ mult j a b * (ymt p r j a b * ymt q s j a b) = mult j a b * ym q s a b (j - a - b) * ym p r a b (j - a - b)
      simp only [mem_range] at ha hb; rw [ymt, ymt, if_neg (by omega), if_neg (by omega)]; /-> ha : a < j + 1;  hb : b < j - a + 1  ⊢ mult j a b * (ym p r a b (j - a - b) * ym q s a b (j - a - b)) = … -/ ring
    --> ⊢ pl p r ≠ pl q s → ∑ a ∈ range (j + 1), ∑ b ∈ range (j - a + 1), mult j a b * (ymt p r j a b * ymt q s j a b) = 0
    refine fun h => sum_eq_zero fun a ha => sum_eq_zero fun b hb => ?_
    --> h : pl p r ≠ pl q s;  a : ℕ;  ha : a ∈ range (j + 1);  b : ℕ;  hb : b ∈ range (j - a + 1)
    simp only [mem_range] at ha hb
    --> ha : a < j + 1;  hb : b < j - a + 1
    rcases f_pl p hp r hr j hj a (by omega) b (by omega) with x|x
    --> x : pl p r = j % 2 * 4 + a % 2 * 2 + b % 2
    rcases f_pl q hq s h4 j hj a (by omega) b (by omega) with y|y
    --> y : pl q s = j % 2 * 4 + a % 2 * 2 + b % 2
    exacts [(h (x.trans y.symm)).elim, by simp [y], by simp [x]]
  refine ((HI.sum (range 15) fun j hj => (T j (rlt hj)).cm (leg k j)).cm (2*k+1)).cg (fun m => by simp only [wk, mul_sum]; sc; ring) ?_
  --> ⊢ an k p r q s = (2 * ↑k + 1) * ∑ i ∈ range 15, leg k i * tm i p r q s
  rw [an, ifz fun h => by simp [tm, h]]; congr 1; sc; /-> x✝ : x✝¹ ∈ range 15  ⊢ (if leg k x✝¹ = 0 then 0 else leg k x✝¹ * tm x✝¹ p r q s) = leg k x✝¹ * tm x✝¹ p r q s -/ exact ifz fun h => by simp [h]
end Harm
section Orb
def ib (x : Space) : ℝ := if ‖x‖ < Rr then 1 else 0
theorem ib0 (x) : 0 ≤ ib x := by unfold ib; /-> ⊢ 0 ≤ if ‖x‖ < Rr then 1 else 0 -/ positivity
theorem ib1 (x) : ib x ≤ 1 := by unfold ib; /-> ⊢ (if ‖x‖ < Rr then 1 else 0) ≤ 1 -/ split_ifs <;> simp
@[fun_prop] theorem ibm : Measurable ib := Measurable.ite (measurableSet_lt (by fun_prop) (by fun_prop)) (by fun_prop) (by fun_prop)
theorem ibb {f : Space → ℝ} (h : Continuous f) : BM fun x => ib x * f x := by
  obtain ⟨C, k⟩ := (isCompact_closedBall (0:Space) Rr).exists_bound_of_continuousOn h.continuousOn
  --> C : ℝ;  k : ∀ x ∈ Metric.closedBall 0 Rr, ‖f x‖ ≤ C
  refine ⟨by fun_prop, max C 0, fun x => ?_⟩; unfold ib; dsimp only; split_ifs with l
  --> x : Space;  l : ‖x‖ < Rr  ⊢ |1 * f x| ≤ max C 0
  · exact le_max_of_le_left (by simpa using k x (by simpa using l.le))
  --> x : Space;  l : ¬‖x‖ < Rr  ⊢ |0 * f x| ≤ max C 0
  · simp
theorem ibB : BM ib := by simpa using ibb (continuous_const (y := 1))
theorem ibi {f : ℝ → ℝ} (h : IntegrableOn (fun r => r^2 * f r) (Set.Ioo 0 Rr)) : Integrable fun x => ib x * f ‖x‖ := by
  refine ((integrable_indicator_iff measurableSet_ball).2 ((integrableOn_fun_norm_addHaar (volume : Measure Space) (f := f) (r := Rr)).2 (by simpa using h))).congr (.of_forall fun x => ?_)
  --> x : Space  ⊢ (Metric.ball 0 Rr).indicator (fun x => f ‖x‖) x = (fun x => ib x * f ‖x‖) x
  simp [ib, Set.indicator]
theorem ibI : Integrable ib := by simpa using ibi (f := fun _ => 1) (hio _ _ _).1
theorem ibS : Integrable fun x => ib x * ‖x‖⁻¹ := ibi (f := (·⁻¹)) (by convert (hio 0 Rr fun x => x).1 using 1; /-> ⊢ IntegrableOn (fun r => r ^ 2 * r⁻¹) (Set.Ioo 0 Rr) volume ↔ Integrable (fun x => x) (volume.restrict (Set.Ioo 0 Rr)) -/ simp [IntegrableOn, pow_two])
def Sp (f : Space → ℝ) := BM f ∧ ∀ x, ¬‖x‖ < Rr → f x = 0
theorem Sp.e {f} (h : Sp f) (x) : f x * ib x = f x := by unfold ib; /-> ⊢ (f x * if ‖x‖ < Rr then 1 else 0) = f x -/ split_ifs with k <;> simp [h.2 x, k]
theorem Sp.i {f} (h : Sp f) : Integrable f := by simpa only [h.e] using h.1.imul ibI
theorem Sp.mul {f g} (h : Sp f) (k : BM g) : Sp fun x => f x * g x := ⟨h.1.mul k, fun x l => by simp [h.2 x l]⟩
theorem Sp.mc {f g} (h : Sp f) (k : Continuous g) : Sp fun x => f x * g x := by simpa only [← mul_assoc, h.e] using h.mul (ibb k)
theorem spib : Sp ib := ⟨ibB, fun x h => if_neg h⟩
theorem sing {f : Space → ℝ} (h : BM f) (i : Integrable f) : (∀ y, Integrable fun x => f x * ‖x-y‖⁻¹) ∧ ∃ C, ∀ y, ∫ x, ‖f x * ‖x-y‖⁻¹‖ ≤ C := by
  obtain ⟨m, C, hC⟩ := h
  --> m : Measurable f;  C : ℝ;  hC : ∀ (x : Space), |f x| ≤ C
  have a (y : Space) := ((show HI volume _ _ from ⟨ibS.comp_sub_right y, integral_sub_right_eq_self (fun x => ib x * ‖x‖⁻¹) y⟩).cm C).add (.of i.abs)
  --> a : ∀ (y : Space), HI volume (fun x => C * (ib (x - y) * ‖x - y‖⁻¹) + |f x|) (C * ∫ (x : Space), ib x * ‖x‖⁻¹ ∂volume + ∫ (x : Space), |f x|)
  have b (y x : Space) : ‖f x * ‖x-y‖⁻¹‖ ≤ C * (ib (x-y) * ‖x-y‖⁻¹) + |f x| := by
    simp only [norm_mul, norm_inv, Real.norm_eq_abs, abs_norm, ib]; split_ifs with k
    --> k : ‖x - y‖ < Rr  ⊢ |f x| * ‖x - y‖⁻¹ ≤ C * (1 * ‖x - y‖⁻¹) + |f x|
    · nlinarith [hC x, abs_nonneg (f x), inv_nonneg.2 (norm_nonneg (x-y))]
    --> k : ¬‖x - y‖ < Rr  ⊢ |f x| * ‖x - y‖⁻¹ ≤ C * (0 * ‖x - y‖⁻¹) + |f x|
    · have : ‖x-y‖⁻¹ ≤ 1 := inv_le_one_of_one_le₀ (by unfold Rr at k; /-> k : ¬‖x - y‖ < 2.95  ⊢ 1 ≤ ‖x - y‖ -/ linarith)
      nlinarith [abs_nonneg (f x)]
  have c (y) := (a y).1.mono' (Measurable.aestronglyMeasurable (by fun_prop)) (.of_forall (b y))
  --> c : ∀ (y : Space), Integrable (fun x => f x * ‖x - y‖⁻¹) volume
  exact ⟨c, _, fun y => (HI.of (c y).norm).le (a y) (b y)⟩
abbrev v2 : Measure (Space × Space) := (volume : Measure Space).prod volume
theorem sing2 {f g : Space → ℝ} (h : BM f) (i : Integrable f) (k : BM g) (j : Integrable g) : Integrable (fun p => g p.1 * (f p.2 * ‖p.1-p.2‖⁻¹)) v2 := by
  obtain ⟨a, C, b⟩ := sing h i; have := h.1; have := k.1
  --> a : ∀ (y : Space), Integrable (fun x => f x * ‖x - y‖⁻¹) volume;  C : ℝ
  --> b : ∀ (y : Space), ∫ (x : Space), ‖f x * ‖x - y‖⁻¹‖ ≤ C;  this✝ : Measurable f;  this : Measurable g
  have m : AEStronglyMeasurable (fun p => g p.1 * (f p.2 * ‖p.1-p.2‖⁻¹)) v2 := Measurable.aestronglyMeasurable (by fun_prop)
  refine (integrable_prod_iff m).2 ⟨.of_forall fun x => by simpa only [norm_sub_rev x] using (a x).const_mul (g x), (j.norm.mul_const C).mono' m.norm.integral_prod_right' (.of_forall fun x => ?_)⟩
  --> x : Space
  --> ⊢ ‖∫ (y : Space), ‖g (x, y).1 * (f (x, y).2 * ‖(x, y).1 - (x, y).2‖⁻¹)‖ ∂volume‖ ≤ ‖g x‖ * C
  rw [Real.norm_of_nonneg (by positivity)]; simp only [norm_mul (g x), integral_const_mul, norm_sub_rev x]; gcongr; /-> ⊢ ∫ (a : Space), ‖f a * ‖a - x‖⁻¹‖ ∂volume ≤ C -/ exact b x
def pt (r : ℝ) (n : S2) : Space := (Rr*r) • n.1
theorem ptn {r} (h : 0 < r) (n) : ‖pt r n‖ = Rr*r := by simp [pt, norm_smul, abs_of_pos h, abs_of_pos Rpos]
theorem ibp' {r} (h : 0 < r ∧ r < 1) (n) : ib (pt r n) = 1 := if_pos (by rw [ptn h.1]; /-> ⊢ Rr * r < Rr -/ nlinarith [Rpos])
theorem polar {f : Space → ℝ} (h : Integrable f) (z : ∀ x, ¬‖x‖ < Rr → f x = 0) : ∫ x, f x = Rr^3 * ∫ r, r^2 * ∫ n, f (pt r n) ∂sg ∂m01 := by
  rw [polar0 h, setIntegral_eq_of_subset_of_forall_diff_eq_zero measurableSet_Ioi (Set.Ioo_subset_Ioi_self (a := Rr)) fun r ⟨a, b⟩ => by
    --> r : ℝ;  x✝ : r ∈ Set.Ioi 0 \ Set.Ioo 0 Rr;  a : r ∈ Set.Ioi 0;  b : r ∉ Set.Ioo 0 Rr
    --> ⊢ r ^ 2 * ∫ (n : ↑S2), f (r • ↑n) ∂sg = 0
    have (n : S2) : f (r • n.1) = 0 := z _ fun k => b ⟨a, by simpa [norm_smul, abs_of_pos (show 0 < r from a)] using k⟩
    simp [this]]
  --> ⊢ ∫ (x : ℝ) in Set.Ioo 0 Rr, x ^ 2 * ∫ (n : ↑S2), f (x • ↑n) ∂sg ∂volume = …
  have := intervalIntegral.smul_integral_comp_mul_left (fun r => r^2 * ∫ n, f (r • n.1) ∂sg) (a := 0) (b := 1) Rr
  --> this : Rr • ∫ (x : ℝ) in 0..1, (Rr * x) ^ 2 * ∫ (n : ↑S2), f ((Rr * x) • ↑n) ∂sg = ∫ (x : ℝ) in Rr * 0..Rr * 1, x ^ 2 * ∫ (n : ↑S2), f (x • ↑n) ∂sg
  rw [mul_zero, mul_one] at this; rw [ioo Rpos.le, ioo zero_le_one, ← this]
  --> this : … = ∫ (x : ℝ) in 0..Rr, x ^ 2 * ∫ (n : ↑S2), f (x • ↑n) ∂sg
  --> ⊢ Rr • ∫ (x : ℝ) in 0..1, (Rr * x) ^ 2 * ∫ (n : ↑S2), f ((Rr * x) • ↑n) ∂sg = Rr ^ 3 * ∫ (x : ℝ) in 0..1, x ^ 2 * ∫ (n : ↑S2), f (pt x n) ∂sg
  simp only [mul_pow, mul_assoc, intervalIntegral.integral_const_mul, pt, smul_eq_mul]; /-> ⊢ Rr * (Rr ^ 2 * ∫ (x : ℝ) in 0..1, x ^ 2 * ∫ (n : ↑S2), f ((Rr * x) • ↑n) ∂sg) = Rr ^ 3 * ∫ (x : ℝ) in 0..1, x ^ 2 * ∫ (n : ↑S2), f ((Rr * x) • ↑n) ∂sg -/ ring
theorem pol {f : Space → ℝ} (h : Integrable f) (z : ∀ x, ¬‖x‖ < Rr → f x = 0) {g v} (k : HI m01 g v) (e : ∀ r, 0 < r ∧ r < 1 → r^2 * ∫ n, f (pt r n) ∂sg = g r) : HI volume f (Rr^3*v) :=
  ⟨h, by rw [polar h z, ← k.2, integral_congr_ae (ae01.mono e)]⟩
def shp (F : ℝ → ℝ) (G : Space → ℝ) (x : Space) := ib x * F (‖x‖/Rr) * G (‖x‖⁻¹ • x)
theorem sps {F G} (h : Continuous F) (k : Continuous G) : Sp (shp F G) := by
  obtain ⟨C, l⟩ := (isCompact_closedBall (0:Space) 1).exists_bound_of_continuousOn k.continuousOn
  --> C : ℝ;  l : ∀ x ∈ Metric.closedBall 0 1, ‖G x‖ ≤ C
  exact (spib.mc (by fun_prop)).mul ⟨by fun_prop, C, fun x => l _ (inv_norm_smul_mem_unitClosedBall x)⟩
theorem shpt {r} (h : 0 < r ∧ r < 1) (F G n) : shp F G (pt r n) = F r * G n := by
  have := Rpos; have := h.1
  --> this✝ : 0 < Rr;  this : 0 < r
  rw [shp, ibp' h, ptn h.1, pt, inv_smul_smul₀ (by positivity)]; /-> ⊢ 1 * F (Rr * r / Rr) * G ↑n = F r * G ↑n -/ simp [Rpos.ne']
theorem shm (F G f g x) : shp F G x * shp f g x = shp (fun r => F r * f r) (fun x => G x * g x) x := by unfold shp ib; /-> ⊢ (if ‖x‖ < Rr then 1 else 0) * F (‖x‖ / Rr) * G (‖x‖⁻¹ • x) * ((if ‖x‖ < Rr then 1 else 0) * f (‖x‖ / Rr) * g (‖x‖⁻¹ • x)) = (if ‖x‖ < Rr then 1 else 0) * (fun r => F r * f r) (‖x‖ / Rr) * (fun x => G x * g x) (‖x‖⁻¹ • x) -/ split_ifs <;> ring
theorem shI {F G : _ → ℝ} {a b} (h : HI m01 (fun r => r^2 * F r) a) (k : HI sg (fun n => G n.1) b) (c : Continuous F := by fun_prop) (d : Continuous G := by fun_prop) : HI volume (shp F G) (Rr^3 * (b*a)) :=
  pol (sps c d).i (sps c d).2 (h.cm b) fun r hr => by simp only [shpt hr, integral_const_mul, k.2]; /-> ⊢ r ^ 2 * (F r * b) = b * (r ^ 2 * F r) -/ ring
variable [FF]
def ob (y p : ℕ) := shp (rad y (sh y p)) (Y (ag y p))
theorem obS (y p) : Sp (ob y p) := sps (rad_c ..) (Y_c _)
theorem agl {y p} (h : y < 2) (k : p < no y) : al (ag y p) = ls y (sh y p) ∧ ag y p < 64 := alm _ (f_ix y h _ (f_sh y h p k).1).1 _ (f_sh y h p k).2.1
theorem age {y p q} (h : y < 2) (k : p < no y) (l : q < no y) : ag y p = ag y q ↔ ls y (sh y p) = ls y (sh y q) ∧ mm y p = mm y q := by
  have := (agl h k).1; have := (agl h l).1; unfold ag at *; /-> this✝ : al (ls y (sh y p) * ls y (sh y p) + mm y p) = ls y (sh y p);  this : al (ls y (sh y q) * ls y (sh y q) + mm y q) = ls y (sh y q)  ⊢ ls y (sh y p) * ls y (sh y p) + mm y p = ls y (sh y q) * ls y (sh y q) + mm y q ↔ … -/ grind
theorem flat {y} (h : y < 2) (f : ℕ → ℕ → ℝ) : ∑ p ∈ range (no y), f (sh y p) (ag y p) = ∑ a ∈ range (ns y), ∑ m ∈ range (2*ls y a+1), f a (ls y a*ls y a+m) := by
  rw [sum_sigma']; have A := f_sh y h; have B := fun a k => (f_ix y h a k).2
  --> A : ∀ p < no y, sh y p < ns y ∧ mm y p < 2 * ls y (sh y p) + 1 ∧ ix y (sh y p) (mm y p) = p
  --> B : ∀ a < ns y, ∀ m < 2 * ls y a + 1, ix y a m < no y ∧ sh y (ix y a m) = a ∧ mm y (ix y a m) = m
  --> ⊢ … = ∑ x ∈ (range (ns y)).sigma fun a => range (2 * ls y a + 1), f x.fst (ls y x.fst * ls y x.fst + x.snd)
  refine sum_nbij' (fun p => ⟨sh y p, mm y p⟩) (fun x => ix y x.1 x.2) ?_ ?_ ?_ ?_ fun _ _ => rfl <;> simp +contextual only [mem_sigma, mem_range, Sigma.forall, A, B, and_self, implies_true]
theorem sum_ag {y} (h : y < 2) (f : ℕ → ℕ → ℝ) : ∑ p ∈ range (no y), f (sh y p) (ag y p) = ∑ t ∈ range 64, ∑ a ∈ range (ns y), if ls y a = al t then f a t else 0 := by
  rw [flat h, sum_comm (s := range 64)]; refine sum_congr rfl fun a ha => ?_
  --> a : ℕ;  ha : a ∈ range (ns y)
  --> ⊢ ∑ m ∈ range (2 * ls y a + 1), f a (ls y a * ls y a + m) = ∑ x ∈ range 64, if ls y a = al x then f a x else 0
  have : ∀ l < 8, (range 64).filter (l = al ·) = Ico (l*l) (l*l+(2*l+1)) := by decide +kernel
  rw [← sum_filter, this _ (f_ix y h a (rlt ha)).1, sum_Ico_eq_sum_range, Nat.add_sub_cancel_left]
theorem obO {y} (h : y < 2) (p) (hp : p < no y) (q) (hq : q < no y) : HI volume (fun x => ob y p x * ob y q x) (dl p q) := by
  refine (shI (G := fun x => Y (ag y p) x * Y (ag y q) x) (hev 2 (rc y (sh y p)) 40 (rc y (sh y q)) 40) (Yor _ (agl h hp).2 _ (agl h hq).2)).cg (fun x => shm ..) ?_
  --> ⊢ dl p q = Rr ^ 3 * (dl (ag y p) (ag y q) * ∑ i ∈ range 40, ∑ j ∈ range 40, rc y (sh y p) i * rc y (sh y q) j / (↑(i + j + 2) + 1))
  have L := LC0; have R := Rpos
  --> L : 0 < LC;  R : 0 < Rr
  have e (a b) : ∑ i ∈ range 40, ∑ j ∈ range 40, rc y a i * rc y b j / ((i+j+2:ℕ)+1) = nn y a b / LC / (√(nn y a a/LC*Rr^3) * √(nn y b b/LC*Rr^3)) := by
    simp only [rc]; generalize √(nn y a a/LC*Rr^3) = u; generalize √(nn y b b/LC*Rr^3) = v; simp only [nn, sum_div]; sc; sc; /-> u v : ℝ;  x✝² : x✝³ ∈ range 40;  x✝ : x✝¹ ∈ range 40  ⊢ big (ri y a x✝³) / u * (big (ri y b x✝¹) / v) / (↑(x✝³ + x✝¹ + 2) + 1) = big (ri y a x✝³) * big (ri y b x✝¹) * (LC / (↑(x✝³ + x✝¹ + 2) + 1)) / LC / (u * v) -/ field_simp
  have ⟨a, _, b⟩ := f_sh y h p hp; have ⟨c, _, d⟩ := f_sh y h q hq; have ⟨n0, n1⟩ := f_nn y h _ a
  --> a : sh y p < ns y;  left✝¹ : mm y p < 2 * ls y (sh y p) + 1;  b : ix y (sh y p) (mm y p) = p
  --> c : sh y q < ns y;  left✝ : mm y q < 2 * ls y (sh y q) + 1;  d : ix y (sh y q) (mm y q) = q
  --> n0 : 0 < nn y (sh y p) (sh y p)
  --> n1 : ∀ b < ns y, sh y p = b ∨ ls y (sh y p) ≠ ls y b ∨ nn y (sh y p) b = 0
  rw [e]; by_cases k : p = q
  --> k : p = q
  --> ⊢ dl p q = Rr ^ 3 * (dl (ag y p) (ag y q) * (nn y (sh y p) (sh y q) / LC / (√(nn y (sh y p) (sh y p) / LC * Rr ^ 3) * √(nn y (sh y q) (sh y q) / LC * Rr ^ 3))))
  · subst k; rw [Real.mul_self_sqrt (by positivity)]; simp only [dle, if_true]; /-> hq : p < no y;  c : sh y p < ns y;  d : ix y (sh y p) (mm y p) = p  ⊢ 1 = Rr ^ 3 * (1 * (nn y (sh y p) (sh y p) / LC / (nn y (sh y p) (sh y p) / LC * Rr ^ 3))) -/ field_simp
  --> k : ¬p = q
  --> ⊢ dl p q = Rr ^ 3 * (dl (ag y p) (ag y q) * (nn y (sh y p) (sh y q) / LC / (√(nn y (sh y p) (sh y p) / LC * Rr ^ 3) * √(nn y (sh y q) (sh y q) / LC * Rr ^ 3))))
  simp only [dle, k, if_false, age h hp hq]; split_ifs with l
  --> l : ls y (sh y p) = ls y (sh y q) ∧ mm y p = mm y q  ⊢ 0 = Rr ^ 3 * (1 * …)
  · rw [show nn y (sh y p) (sh y q) = 0 by have := n1 _ c; grind]; /-> ⊢ 0 = Rr ^ 3 * (1 * (0 / LC / …)) -/ simp
  --> l : ¬(ls y (sh y p) = ls y (sh y q) ∧ mm y p = mm y q)  ⊢ 0 = Rr ^ 3 * (0 * …)
  · simp
def gdot (f g : Space → ℝ) (x : Space) := ∑ k, fderiv ℝ f x (eb k) * fderiv ℝ g x (eb k)
omit [FF] in
theorem gdc {f g : Space → ℝ} (h : ContDiff ℝ 1 f) (k : ContDiff ℝ 1 g) : Continuous (gdot f g) := by have := h.continuous_fderiv one_ne_zero; have := k.continuous_fderiv one_ne_zero; unfold gdot; /-> this✝ : Continuous (fderiv ℝ f);  this : Continuous (fderiv ℝ g)  ⊢ Continuous fun x => ∑ k, (fderiv ℝ f x) (eb k) * (fderiv ℝ g x) (eb k) -/ fun_prop
theorem gsplit (f g x) : ‖x‖^2 * gdot f g x = fderiv ℝ f x x * fderiv ℝ g x x + LLp f g x := by
  have e (L : Space →L[ℝ] ℝ) : L x = L (∑ k, x k • eb k) := by congr 1; ext i; /-> i : Fin 3  ⊢ x.ofLp i = (∑ k, x.ofLp k • eb k).ofLp i -/ fin_cases i <;> simp [eb, Fin.sum_univ_three]
  rw [e, e, nsq]; simp [gdot, LLp, Lk, Jv, Fin.sum_univ_three]; ring
theorem Lsc (c : ℝ) (f : Space → ℝ) (k x) : Lk k (fun x => f (c • x)) x = Lk k f (c • x) := by simp [Lk, fderiv_comp_smul, Jv]; /-> ⊢ c * (x.ofLp (k + 1) * (fderiv ℝ f (c • x)) (eb (k + 2)) - x.ofLp (k + 2) * (fderiv ℝ f (c • x)) (eb (k + 1))) = c * x.ofLp (k + 1) * (fderiv ℝ f (c • x)) (eb (k + 2)) - c * x.ofLp (k + 2) * (fderiv ℝ f (c • x)) (eb (k + 1)) -/ ring
theorem ptd {f : Space → ℝ} (h : ContDiff ℝ 1 f) (r n) : HasDerivAt (fun r => f (pt r n)) (fderiv ℝ f (pt r n) (Rr • n.1)) r :=
  (h.differentiable one_ne_zero _).hasFDerivAt.comp_hasDerivAt r (by simpa [pt] using ((hasDerivAt_id r).const_mul Rr).smul_const n.1)
theorem gpt (f g) {r} (h : 0 < r) (n) : gdot f g (pt r n) = (r^2 * (fderiv ℝ f (pt r n) (Rr • n.1) * fderiv ℝ g (pt r n) (Rr • n.1)) + LLp f g (pt r n)) / (Rr*r)^2 := by
  have := Rpos; rw [eq_div_iff (by positivity), mul_comm, ← ptn h n, gsplit]; simp [pt]; /-> this : 0 < Rr  ⊢ Rr * r * (fderiv ℝ f ((Rr * r) • ↑n)) ↑n * (Rr * r * (fderiv ℝ g ((Rr * r) • ↑n)) ↑n) = r ^ 2 * (Rr * (fderiv ℝ f ((Rr * r) • ↑n)) ↑n * (Rr * (fderiv ℝ g ((Rr * r) • ↑n)) ↑n)) -/ ring
def vv (x : Space) := ib x * (ev vp 14 (‖x‖/Rr) / Rr) * ‖x‖⁻¹
theorem vvI {f} (h : Continuous f) : Integrable fun x => vv x * f x := by
  have := (spib.mc (g := fun x => ev vp 14 (‖x‖/Rr)/Rr) (by fun_prop)).mc h
  --> this : Sp fun x => ib x * (ev vp 14 (‖x‖ / Rr) / Rr) * f x
  simpa only [vv, sub_zero, mul_right_comm _ (f _)] using (sing this.1 this.i).1 0
theorem oneb {f : Space → ℝ} (h : ContDiff ℝ 1 f) : ∑ p ∈ range (no 0), ∑ q ∈ range (no 0), dl (ag 0 p) (ag 0 q) * hr (sh 0 p) (sh 0 q) * ((∫ x, ob 0 p x * f x) * ∫ x, ob 0 q x * f x) ≤ ∫ x, ib x * (gdot f f x/2) + vv x * f x^2 := by
  have c0 := h.continuous; have c1 := h.continuous_fderiv one_ne_zero; have c2 := Lk_c h; have R := Rpos
  --> c0 : Continuous f;  c1 : Continuous (fderiv ℝ f);  c2 : ∀ (k : Fin 3), Continuous (Lk k f)
  --> R : 0 < Rr
  let c (t : ℕ) (r : ℝ) := ∫ n, Y t n.1 * f (pt r n) ∂sg
  have d (t r) : HasDerivAt (c t) _ r := sdiff' (fun r n => Y t n.1 * f (pt r n)) (fun r n => Y t n.1 * fderiv ℝ f (pt r n) (Rr • n.1)) (by unfold pt; fun_prop) (by unfold pt; fun_prop) (fun r n => (ptd h r n).const_mul _) r
  --> d : ∀ (t : ℕ) (r : ℝ), HasDerivAt (c t) (∫ (n : ↑S2), Y t ↑n * (fderiv ℝ f (pt r n)) (Rr • ↑n) ∂sg) r
  have c3 (t) : Continuous (deriv (c t)) := by rw [funext fun r => (d t r).deriv]; unfold pt; /-> ⊢ Continuous fun r => ∫ (n : ↑S2), Y t ↑n * (fderiv ℝ f ((Rr * r) • ↑n)) (Rr • ↑n) ∂sg -/ fun_prop
  have c4 (t) : ContDiff ℝ 1 (c t) := contDiff_one_iff_deriv.2 ⟨fun r => (d t r).differentiableAt, c3 t⟩
  have c5 (t) := (c4 t).continuous
  --> c5 : ∀ (t : ℕ), Continuous (c t)
  let z (a t) := Rr^3 * ∫ x, x^2 * (rad 0 a x * c t x) ∂m01
  have Z (p) : ∫ x, ob 0 p x * f x = z (sh 0 p) (ag 0 p) := (pol ((obS 0 p).mc c0).i ((obS 0 p).mc c0).2 (hio 0 1 _) fun r hr => by simp only [ob, shpt hr, mul_assoc, integral_const_mul, c]).2
  have G := hio 0 1 (fun r => r^2 * (∫ n, fderiv ℝ f (pt r n) (Rr • n.1)^2 ∂sg)/2 + (∫ n, LLp f f (pt r n) ∂sg)/2 + r * ev vp 14 r * ∫ n, f (pt r n)^2 ∂sg) (by unfold LLp pt; /-> ⊢ Continuous fun r => (r ^ 2 * ∫ (n : ↑S2), (fderiv ℝ f ((Rr * r) • ↑n)) (Rr • ↑n) ^ 2 ∂sg) / 2 + (∫ (n : ↑S2), ∑ k, Lk k f ((Rr * r) • ↑n) * Lk k f ((Rr * r) • ↑n) ∂sg) / 2 + r * ev vp 14 r * ∫ (n : ↑S2), f ((Rr * r) • ↑n) ^ 2 ∂sg -/ fun_prop)
  --> G : HI (volume.restrict (Set.Ioo 0 1)) (fun r => (r ^ 2 * ∫ (n : ↑S2), (fderiv ℝ f (pt r n)) (Rr • ↑n) ^ 2 ∂sg) / 2 + (∫ (n : ↑S2), LLp f f (pt r n) ∂sg) / 2 + r * ev vp 14 r * ∫ (n : ↑S2), f (pt r n) ^ 2 ∂sg) (∫ (x : ℝ) in Set.Ioo 0 1, (x ^ 2 * ∫ (n : ↑S2), (fderiv ℝ f (pt x n)) (Rr • ↑n) ^ 2 ∂sg) / 2 + (∫ (n : ↑S2), LLp f f (pt x n) ∂sg) / 2 + x * ev vp 14 x * ∫ (n : ↑S2), f (pt x n) ^ 2 ∂sg)
  have h1 (r) := hs (fun n => fderiv ℝ f (pt r n) (Rr • n.1)^2) (by unfold pt; /-> r : ℝ  ⊢ Continuous fun n => (fderiv ℝ f ((Rr * r) • ↑n)) (Rr • ↑n) ^ 2 -/ fun_prop)
  --> h1 : ∀ (r : ℝ), HI sg (fun n => (fderiv ℝ f (pt r n)) (Rr • ↑n) ^ 2) (∫ (n : ↑S2), (fderiv ℝ f (pt r n)) (Rr • ↑n) ^ 2 ∂sg)
  rw [(pol (f := fun x => ib x * (gdot f f x/2) + vv x * f x^2) ((spib.mc ((gdc h h).div_const 2)).i.add (vvI (c0.pow 2))) (fun x k => by simp [vv, ib, k]) (G.cm (Rr^2)⁻¹) fun r hr => by
    --> r : ℝ;  hr : 0 < r ∧ r < 1
    --> ⊢ r ^ 2 * ∫ (n : ↑S2), ib (pt r n) * (gdot f f (pt r n) / 2) + vv (pt r n) * f (pt r n) ^ 2 ∂sg = (Rr ^ 2)⁻¹ * ((r ^ 2 * ∫ (n : ↑S2), (fderiv ℝ f (pt r n)) (Rr • ↑n) ^ 2 ∂sg) / 2 + (∫ (n : ↑S2), LLp f f (pt r n) ∂sg) / 2 + r * ev vp 14 r * ∫ (n : ↑S2), f (pt r n) ^ 2 ∂sg)
    have := hr.1
    --> this : 0 < r
    rw [((((h1 r).cm (1/2/Rr^2)).add ((hs (fun n => LLp f f (pt r n)) (by unfold LLp pt; fun_prop)).cm (1/2/(Rr*r)^2))).add ((hs (fun n => f (pt r n)^2) (by unfold pt; fun_prop)).cm (ev vp 14 r/Rr^2/r))).eq fun n => by
      --> n : ↑S2
      --> ⊢ … = 1 / 2 / Rr ^ 2 * (fderiv ℝ f (pt r n)) (Rr • ↑n) ^ 2 + 1 / 2 / (Rr * r) ^ 2 * LLp f f (pt r n) + ev vp 14 r / Rr ^ 2 / r * f (pt r n) ^ 2
      rw [vv, ibp' hr, gpt _ _ hr.1, ptn hr.1]; /-> ⊢ 1 * ((r ^ 2 * ((fderiv ℝ f (pt r n)) (Rr • ↑n) * (fderiv ℝ f (pt r n)) (Rr • ↑n)) + LLp f f (pt r n)) / (Rr * r) ^ 2 / 2) + 1 * (ev vp 14 (Rr * r / Rr) / Rr) * (Rr * r)⁻¹ * f (pt r n) ^ 2 = … -/ field_simp]
    --> ⊢ r ^ 2 * (1 / 2 / Rr ^ 2 * … + 1 / 2 / (Rr * r) ^ 2 * ∫ (n : ↑S2), LLp f f (pt r n) ∂sg + ev vp 14 r / Rr ^ 2 / r * ∫ (n : ↑S2), f (pt r n) ^ 2 ∂sg) = (Rr ^ 2)⁻¹ * ((r ^ 2 * ∫ (n : ↑S2), (fderiv ℝ f (pt r n)) (Rr • ↑n) ^ 2 ∂sg) / 2 + … + …)
    field_simp).2, ← mul_assoc, show Rr^3*(Rr^2)⁻¹ = Rr by field_simp]
  --> ⊢ … ≤ Rr * ∫ (x : ℝ) in Set.Ioo 0 1, (x ^ 2 * ∫ (n : ↑S2), (fderiv ℝ f (pt x n)) (Rr • ↑n) ^ 2 ∂sg) / 2 + (∫ (n : ↑S2), LLp f f (pt x n) ∂sg) / 2 + x * ev vp 14 x * ∫ (n : ↑S2), f (pt x n) ^ 2 ∂sg
  refine le_trans (le_of_eq ?_) ((sum_le_sum fun t (ht : t ∈ range 64) => radial (al t) (ydeg t (rlt ht)).2.1 (c4 t)).trans ?_)
  --> ⊢ … = ∑ i ∈ range 64, ∑ a ∈ range (ns 0), ∑ b ∈ range (ns 0), hrl (al i) a b * (Rr ^ 3 * ∫ (x : ℝ), x ^ 2 * (rad 0 a x * c i x) ∂m01) * (Rr ^ 3 * ∫ (x : ℝ), x ^ 2 * (rad 0 b x * c i x) ∂m01)
  · simp only [Z]; rw [sum_ag two_pos fun a t => ∑ q ∈ range (no 0), dl t (ag 0 q) * hr a (sh 0 q) * (z a t * z (sh 0 q) (ag 0 q))]
    --> ⊢ (∑ t ∈ range 64, ∑ a ∈ range (ns 0), if ls 0 a = al t then ∑ q ∈ range (no 0), dl t (ag 0 q) * hr a (sh 0 q) * (z a t * z (sh 0 q) (ag 0 q)) else 0) = …
    refine sum_congr rfl fun t ht => sum_congr rfl fun a _ => ?_
    --> t : ℕ;  ht : t ∈ range 64;  a : ℕ;  x✝ : a ∈ range (ns 0)
    --> ⊢ (if ls 0 a = al t then … else 0) = ∑ b ∈ range (ns 0), hrl (al t) a b * (Rr ^ 3 * ∫ (x : ℝ), x ^ 2 * (rad 0 a x * c t x) ∂m01) * (Rr ^ 3 * ∫ (x : ℝ), x ^ 2 * (rad 0 b x * c t x) ∂m01)
    rw [sum_ag two_pos fun b u => dl t u * hr a b * (z a t * z b u), sum_eq_single_of_mem t ht fun u _ k => by simp [dle, k.symm]]
    --> ⊢ (if ls 0 a = al t then ∑ a_1 ∈ range (ns 0), if ls 0 a_1 = al t then dl t t * hr a a_1 * (z a t * z a_1 t) else 0 else 0) = …
    split_ifs with k <;> simp [hrl, k, dle, z, mul_assoc]
  --> ⊢ ∑ i ∈ range 64, Rr * ∫ (x : ℝ), (x * deriv (c i) x) ^ 2 / 2 + (lam (al i) / 2 + x * ev vp 14 x) * c i x ^ 2 ∂m01 ≤ …
  rw [← mul_sum]; refine mul_le_mul_of_nonneg_left ((HI.sum _ fun t _ => hio 0 1 _).lea G (ae01.mono fun r hr => ?_)) R.le
  --> r : ℝ;  hr : 0 < r ∧ r < 1
  --> ⊢ ∑ i ∈ range 64, ((r * deriv (c i) r) ^ 2 / 2 + (lam (al i) / 2 + r * ev vp 14 r) * c i r ^ 2) ≤ (r ^ 2 * ∫ (n : ↑S2), (fderiv ℝ f (pt r n)) (Rr • ↑n) ^ 2 ∂sg) / 2 + (∫ (n : ↑S2), LLp f f (pt r n) ∂sg) / 2 + r * ev vp 14 r * ∫ (n : ↑S2), f (pt r n) ^ 2 ∂sg
  have a := angl (f := fun x => f ((Rr*r) • x)) (by fun_prop) _ (vlow hr.1.le hr.2).2
  --> a : ∑ p ∈ range 64, (lam (al p) / 2 + r * ev vp 14 r) * (∫ (n : ↑S2), Y p ↑n * f ((Rr * r) • ↑n) ∂sg) ^ 2 ≤ (∫ (n : ↑S2), LLp (fun x => f ((Rr * r) • x)) (fun x => f ((Rr * r) • x)) ↑n ∂sg) / 2 + r * ev vp 14 r * ∫ (n : ↑S2), f ((Rr * r) • ↑n) ^ 2 ∂sg
  have b := mul_nonneg (sq_nonneg r) ((bessel Yor (fun p => hs _ (by unfold pt; fun_prop)) (h1 r)).pos fun _ => sq_nonneg _)
  --> b : 0 ≤ r ^ 2 * (∫ (n : ↑S2), (fderiv ℝ f (pt r n)) (Rr • ↑n) ^ 2 ∂sg - ∑ p ∈ range 64, (∫ (n : ↑S2), Y p ↑n * (fderiv ℝ f (pt r n)) (Rr • ↑n) ∂sg) ^ 2)
  simp only [sum_add_distrib, (d _ _).deriv, mul_pow, ← sum_div, ← mul_sum]
  --> ⊢ (r ^ 2 * ∑ i ∈ range 64, (∫ (n : ↑S2), Y i ↑n * (fderiv ℝ f (pt r n)) (Rr • ↑n) ∂sg) ^ 2) / 2 + ∑ x ∈ range 64, (lam (al x) / 2 + r * ev vp 14 r) * c x r ^ 2 ≤ …
  simp only [LLp, Lsc, c, pt] at a b ⊢; linarith
end Orb
section Two
def kk (y : ℕ) (s : ℝ) := ev (Gc y) 24 s / s
def Kf (y : ℕ) (a b t : ℝ) := kk y (√(max ((a-b)^2) (a^2+b^2-2*a*b*t)))
theorem Kfc (y) {a b} (h : a ≠ b) : Continuous (Kf y a b) := by
  have := sub_ne_zero.2 h; unfold Kf kk; /-> this : a - b ≠ 0  ⊢ Continuous fun t => ev (Gc y) 24 √(max ((a - b) ^ 2) (a ^ 2 + b ^ 2 - 2 * a * b * t)) / √(max ((a - b) ^ 2) (a ^ 2 + b ^ 2 - 2 * a * b * t)) -/ exact Continuous.div (by fun_prop) (by fun_prop) fun t => by positivity
theorem Kfs (y a b) : Kf y a b = Kf y b a := by ext t; unfold Kf; /-> t : ℝ  ⊢ kk y √(max ((a - b) ^ 2) (a ^ 2 + b ^ 2 - 2 * a * b * t)) = kk y √(max ((b - a) ^ 2) (b ^ 2 + a ^ 2 - 2 * b * a * t)) -/ congr 3 <;> ring
theorem Kfe (y) {a b} (h : 0 < a) (k : 0 < b) (m n) : kk y (‖pt a m - pt b n‖/Rr) = Kf y a b (dt m n) := by
  have := Rpos
  --> this : 0 < Rr
  rw [Kf, max_eq_right (by nlinarith [(dt1 m n).2, mul_pos h k]), ← dtd, Real.sqrt_sq (norm_nonneg _), pt, pt, mul_smul, mul_smul, ← smul_sub, norm_smul, Real.norm_of_nonneg this.le]; /-> ⊢ kk y (Rr * ‖a • ↑m - b • ↑n‖ / Rr) = kk y ‖a • ↑m - b • ↑n‖ -/ field_simp
def kp (n j : ℕ) (x : ℝ) := ∑ i ∈ range (n+1), ∑ u ∈ range (j+1), ∑ v ∈ range (j-u+1), (n.choose i * (mult j u v * ((1/2)^u*(-1)^v*(-1/2)^(j-u-v))) * ye (i+v+2*(j-u-v))) * x^(i+u+(j-u-v))
theorem kp1 (n j x) : HI m11 (fun t => (x*t+1)^n * (1/2*x + (-1)*t + (-1/2)*x*t^2)^j) (2 * kp n j x) :=
  (HI.sum (range (n+1)) fun i _ => HI.sum (range (j+1)) fun u _ => HI.sum (range (j-u+1)) fun v _ => (hye (i+v+2*(j-u-v))).cm (n.choose i * (mult j u v * ((1/2)^u*(-1)^v*(-1/2)^(j-u-v))) * x^(i+u+(j-u-v)))).cg
  (fun t => by rw [trinom, add_pow, sum_mul]; simp only [mul_sum, mul_pow, one_pow]; sc; sc; sc; ring) (by simp only [kp, mul_sum]; sc; sc; sc; ring)
theorem kp2 (n j b) : HI m01 (fun x => x^b * kp n j x) (JJ n j b) :=
  (HI.sum (range (n+1)) fun i _ => HI.sum (range (j+1)) fun u _ => HI.sum (range (j-u+1)) fun v _ => (hpow (b+i+u+(j-u-v))).cm (n.choose i * (mult j u v * ((1/2)^u*(-1)^v*(-1/2)^(j-u-v))) * ye (i+v+2*(j-u-v)))).cg
  (fun t => by simp only [kp, mul_sum]; sc; sc; sc; ring) (by simp only [JJ, mul_sum]; sc; sc; sc; ring)
def Kj (y j : ℕ) (a b : ℝ) := (∫ t, t^j * Kf y a b t ∂m11)/2
theorem Kje (y j) {a b} (h : 0 < b) (k : b < a) : Kj y j a b = ∑ n ∈ range 24, Gc y n * a^n / a * kp n j (b/a) := by
  have a0 := h.trans k; have c := Kfc y k.ne'
  --> a0 : 0 < a;  c : Continuous (Kf y a b)
  obtain ⟨x, rfl⟩ : ∃ x, b = a*x := ⟨b/a, by field_simp⟩
  --> ⊢ Kj y j a (a * x) = ∑ n ∈ range 24, Gc y n * a ^ n / a * kp n j (a * x / a)
  have x0 : 0 < x := by nlinarith
  have x1 : x < 1 := by nlinarith
  have := intervalIntegral.integral_comp_mul_deriv (a := -1) (b := 1) (f := fun t => 1/2*x + (-1)*t + (-1/2)*x*t^2) (f' := fun t => -(x*t+1)) (g := fun t => t^j * Kf y a (a*x) t)
    (fun t _ => ((((hasDerivAt_id' t).const_mul (-1)).const_add _).fun_add ((hasDerivAt_pow 2 t).const_mul _)).congr_deriv (by simp; ring)) (by fun_prop) (by fun_prop)
  --> this : ∫ (x_1 : ℝ) in -1..1, ((fun t => t ^ j * Kf y a (a * x) t) ∘ fun t => 1 / 2 * x + -1 * t + -1 / 2 * x * t ^ 2) x_1 * -(x * x_1 + 1) = ∫ (x_1 : ℝ) in 1 / 2 * x + -1 * -1 + -1 / 2 * x * (-1) ^ 2..1 / 2 * x + -1 * 1 + -1 / 2 * x * 1 ^ 2, x_1 ^ j * Kf y a (a * x) x_1
  rw [show 1/2*x + (-1)*(-1) + (-1/2)*x*(-1)^2 = 1 by ring, show 1/2*x + (-1)*1 + (-1/2)*x*1^2 = -1 by ring] at this
  --> this : … = ∫ (x_1 : ℝ) in 1..-1, x_1 ^ j * Kf y a (a * x) x_1
  rw [Kj, ioo (by norm_num), intervalIntegral.integral_symm, ← this, ← intervalIntegral.integral_neg, ← ioo (by norm_num), ((HI.sum (range 24) fun n _ => (kp1 n j x).cm (Gc y n * a^n/a)).ae ((ae_restrict_mem measurableSet_Ioo).mono fun t ht => ?_)).2, sum_div]
  --> ⊢ ∑ i ∈ range 24, Gc y i * a ^ i / a * (2 * kp i j x) / 2 = …
  · sc; /-> x✝ : x✝¹ ∈ range 24  ⊢ Gc y x✝¹ * a ^ x✝¹ / a * (2 * kp x✝¹ j x) / 2 = Gc y x✝¹ * a ^ x✝¹ / a * kp x✝¹ j (a * x / a) -/ field_simp
  --> t : ℝ;  ht : t ∈ Set.Ioo (-1) 1
  --> ⊢ ∑ i ∈ range 24, Gc y i * a ^ i / a * ((x * t + 1) ^ i * (1 / 2 * x + -1 * t + -1 / 2 * x * t ^ 2) ^ j) = -(((fun t => t ^ j * Kf y a (a * x) t) ∘ fun t => 1 / 2 * x + -1 * t + -1 / 2 * x * t ^ 2) t * -(x * t + 1))
  have p : 1-x ≤ x*t+1 := by nlinarith [ht.1]
  have q : 0 < x*t+1 := by linarith
  simp only [Function.comp, Kf]
  --> ⊢ … = -((1 / 2 * x + -1 * t + -1 / 2 * x * t ^ 2) ^ j * kk y √(max ((a - a * x) ^ 2) (a ^ 2 + (a * x) ^ 2 - 2 * a * (a * x) * (1 / 2 * x + -1 * t + -1 / 2 * x * t ^ 2))) * -(x * t + 1))
  rw [show a^2+(a*x)^2-2*a*(a*x)*(1/2*x + (-1)*t + (-1/2)*x*t^2) = (a*(x*t+1))^2 by ring, max_eq_right (pow_le_pow_left₀ (by linarith) (by nlinarith) 2), Real.sqrt_sq (by positivity)]
  --> ⊢ … = -(… * kk y (a * (x * t + 1)) * -(x * t + 1))
  simp only [kk, ev, sum_div, mul_sum, sum_mul, ← sum_neg_distrib, mul_pow]; sc; /-> x✝ : x✝¹ ∈ range 24  ⊢ Gc y x✝¹ * a ^ x✝¹ / a * ((x * t + 1) ^ x✝¹ * …) = -(… * (Gc y x✝¹ * (a ^ x✝¹ * (x * t + 1) ^ x✝¹) / (a * (x * t + 1))) * -(x * t + 1)) -/ field_simp
theorem aep {X} [MeasurableSpace X] [MeasurableEq X] (μ : Measure X) [SFinite μ] [NullSingletonClass μ] : ∀ᵐ p ∂μ.prod μ, p.1 ≠ p.2 := …  -- left out, as it's much like another proof
theorem HI.swap {X} [MeasurableSpace X] {μ : Measure X} [SFinite μ] {f v} (h : HI (μ.prod μ) f v) : HI (μ.prod μ) (fun p => f (p.2,p.1)) v := ⟨h.1.swap, (integral_prod_swap f).trans h.2⟩
theorem tri (m : ℕ) {g v} (h : HI m01 g v) (c : Continuous g) : HI (m01.prod m01) (fun p => if p.2 < p.1 then p.1^m * g (p.2/p.1) else 0) (v/(m+2)) := by
  obtain ⟨C, l⟩ := (isCompact_Icc (a := (0:ℝ)) (b := 1)).exists_bound_of_continuousOn c.continuousOn
  --> C : ℝ;  l : ∀ x ∈ Set.Icc 0 1, ‖g x‖ ≤ C
  have i : Integrable (fun p : ℝ×ℝ => if p.2 < p.1 then p.1^m * g (p.2/p.1) else 0) (m01.prod m01) := by
    refine .of_bound (Measurable.ite (measurableSet_lt (by fun_prop) (by fun_prop)) (by fun_prop) (by fun_prop)).aestronglyMeasurable (max (1*C) 0) ?_
    --> ⊢ ∀ᵐ (x : ℝ × ℝ) ∂m01.prod m01, ‖if x.2 < x.1 then x.1 ^ m * g (x.2 / x.1) else 0‖ ≤ max (1 * C) 0
    filter_upwards [Measure.quasiMeasurePreserving_fst.ae ae01, Measure.quasiMeasurePreserving_snd.ae ae01] with p ⟨a,b⟩ ⟨c,d⟩
    --> p : ℝ × ℝ;  a : 0 < p.1;  b : p.1 < 1;  c : 0 < p.2;  d : p.2 < 1
    --> ⊢ ‖if p.2 < p.1 then p.1 ^ m * g (p.2 / p.1) else 0‖ ≤ max (1 * C) 0
    split_ifs with k
    --> k : p.2 < p.1  ⊢ ‖p.1 ^ m * g (p.2 / p.1)‖ ≤ max (1 * C) 0
    · exact le_max_of_le_left (absmul (by rw [abs_of_pos (by positivity)]; exact pow_le_one₀ a.le b.le) (l _ ⟨by positivity, (div_le_one a).2 k.le⟩))
    --> k : ¬p.2 < p.1  ⊢ ‖0‖ ≤ max (1 * C) 0
    · simp
  refine ⟨i, ?_⟩
  --> ⊢ ∫ (x : ℝ × ℝ), (fun p => if p.2 < p.1 then p.1 ^ m * g (p.2 / p.1) else 0) x ∂m01.prod m01 = v / (↑m + 2)
  rw [integral_prod _ i, (((hpow (m+1)).cm v).ae (ae01.mono fun a ha => ?_)).2]; push_cast; /-> ⊢ v * (1 / (↑m + 1 + 1)) = v / (↑m + 2) -/ ring
  --> a : ℝ;  ha : 0 < a ∧ a < 1
  --> ⊢ v * a ^ (m + 1) = ∫ (y : ℝ), if (a, y).2 < (a, y).1 then (a, y).1 ^ m * g ((a, y).2 / (a, y).1) else 0 ∂m01
  change _ = ∫ b, (Set.Iio a).indicator (fun b => a^m * g (b/a)) b ∂m01
  --> ⊢ v * a ^ (m + 1) = ∫ (b : ℝ), (Set.Iio a).indicator (fun b => a ^ m * g (b / a)) b ∂m01
  rw [setIntegral_indicator measurableSet_Iio, Set.Ioo_inter_Iio, min_eq_right ha.2.le, ioo ha.1.le, ← h.2, ioo zero_le_one]; simp [ha.1.ne']; /-> ⊢ (∫ (x : ℝ) in 0..1, g x) * a ^ (m + 1) = a ^ m * (a * ∫ (x : ℝ) in 0..1, g x) -/ ring
theorem Kjm (y j e f) : HI (m01.prod m01) (fun p => p.1^(e+2) * p.2^(f+2) * Kj y j p.1 p.2) (∑ n ∈ range 24, Gc y n * ((JJ n j (e+2) + JJ n j (f+2)) / (e+f+n+5:ℕ))) := by
  have T (n f') := tri (e+f+n+3) (kp2 n j (f'+2)) (by unfold kp; /-> n f' : ℕ  ⊢ Continuous fun x => x ^ (f' + 2) * ∑ i ∈ range (n + 1), ∑ u ∈ range (j + 1), ∑ v ∈ range (j - u + 1), ↑(n.choose i) * (mult j u v * ((1 / 2) ^ u * (-1) ^ v * (-1 / 2) ^ (j - u - v))) * ye (i + v + 2 * (j - u - v)) * x ^ (i + u + (j - u - v)) -/ fun_prop)
  --> T : ∀ (n f' : ℕ), HI (m01.prod m01) (fun p => if p.2 < p.1 then p.1 ^ (e + f + n + 3) * ((p.2 / p.1) ^ (f' + 2) * kp n j (p.2 / p.1)) else 0) (JJ n j (f' + 2) / (↑(e + f + n + 3) + 2))
  refine ((HI.sum (range 24) fun n _ => ((T n e).swap.add (T n f)).cm (Gc y n)).ae ?_).cg (fun _ => rfl) (by sc; push_cast; /-> x✝ : x✝¹ ∈ range 24  ⊢ Gc y x✝¹ * ((JJ x✝¹ j (e + 2) + JJ x✝¹ j (f + 2)) / (↑e + ↑f + ↑x✝¹ + 5)) = Gc y x✝¹ * (JJ x✝¹ j (e + 2) / (↑e + ↑f + ↑x✝¹ + 3 + 2) + JJ x✝¹ j (f + 2) / (↑e + ↑f + ↑x✝¹ + 3 + 2)) -/ ring)
  --> ⊢ ∀ᵐ (x : ℝ × ℝ) ∂m01.prod m01, ∑ i ∈ range 24, Gc y i * ((if (x.2, x.1).2 < (x.2, x.1).1 then (x.2, x.1).1 ^ (e + f + i + 3) * (((x.2, x.1).2 / (x.2, x.1).1) ^ (e + 2) * kp i j ((x.2, x.1).2 / (x.2, x.1).1)) else 0) + if x.2 < x.1 then x.1 ^ (e + f + i + 3) * ((x.2 / x.1) ^ (f + 2) * kp i j (x.2 / x.1)) else 0) = x.1 ^ (e + 2) * x.2 ^ (f + 2) * Kj y j x.1 x.2
  filter_upwards [Measure.quasiMeasurePreserving_fst.ae ae01, Measure.quasiMeasurePreserving_snd.ae ae01, aep m01] with ⟨a,b⟩ ⟨a0,_⟩ ⟨b0,_⟩ h
  --> a b : ℝ;  a0 : 0 < (a, b).1;  right✝¹ : (a, b).1 < 1;  b0 : 0 < (a, b).2;  right✝ : (a, b).2 < 1
  --> h : (a, b).1 ≠ (a, b).2
  --> ⊢ ∑ i ∈ range 24, Gc y i * ((if (a, b).1 < (a, b).2 then (a, b).2 ^ (e + f + i + 3) * (((a, b).1 / (a, b).2) ^ (e + 2) * kp i j ((a, b).1 / (a, b).2)) else 0) + if (a, b).2 < (a, b).1 then (a, b).1 ^ (e + f + i + 3) * (((a, b).2 / (a, b).1) ^ (f + 2) * kp i j ((a, b).2 / (a, b).1)) else 0) = (a, b).1 ^ (e + 2) * (a, b).2 ^ (f + 2) * Kj y j (a, b).1 (a, b).2
  dsimp only at *
  --> a0 : 0 < a;  right✝¹ : a < 1;  b0 : 0 < b;  right✝ : b < 1;  h : a ≠ b
  --> ⊢ ∑ i ∈ range 24, Gc y i * ((if a < b then b ^ (e + f + i + 3) * ((a / b) ^ (e + 2) * kp i j (a / b)) else 0) + if b < a then a ^ (e + f + i + 3) * ((b / a) ^ (f + 2) * kp i j (b / a)) else 0) = a ^ (e + 2) * b ^ (f + 2) * Kj y j a b
  rcases h.lt_or_gt with h|h
  --> h : a < b
  · rw [Kj, Kfs, ← Kj, Kje y j a0 h, mul_sum]; sc; rw [if_pos h, if_neg h.not_gt, div_pow]; field_simp; /-> x✝ : x✝¹ ∈ range 24  ⊢ Gc y x✝¹ * b * (b ^ (e + f + x✝¹ + 3) * a ^ (e + 2) * kp x✝¹ j (a / b) + b ^ (e + 2) * 0) = Gc y x✝¹ * a ^ (e + 2) * b ^ (e + 2) * kp x✝¹ j (a / b) * b ^ (f + 2) * b ^ x✝¹ -/ ring
  --> h : b < a
  · rw [Kje y j b0 h, mul_sum]; sc; rw [if_pos h, if_neg h.not_gt, div_pow]; field_simp; /-> x✝ : x✝¹ ∈ range 24  ⊢ Gc y x✝¹ * a * (0 * a ^ (f + 2) + a ^ (e + f + x✝¹ + 3) * b ^ (f + 2) * kp x✝¹ j (b / a)) = Gc y x✝¹ * b ^ (f + 2) * a ^ (f + 2) * kp x✝¹ j (b / a) * a ^ (e + 2) * a ^ x✝¹ -/ ring
theorem kk1 (s) : kk 1 (s/Rr) = s⁻¹ := by have := Rpos; simp [kk, ev, Gc, dle, ite_div]; /-> this : 0 < Rr  ⊢ Rr⁻¹ / (s / Rr) = s⁻¹ -/ field_simp
theorem exm {x : Space} (h : x ≠ 0) : ∃ r n, 0 < r ∧ x = pt r n := by
  have := Rpos; have := norm_pos_iff.2 h
  --> this✝ : 0 < Rr;  this : 0 < ‖x‖
  exact ⟨‖x‖/Rr, ⟨‖x‖⁻¹ • x, by simp [norm_smul, h]⟩, by positivity, by rw [pt, smul_smul, show Rr*(‖x‖/Rr)*‖x‖⁻¹ = 1 by field_simp, one_smul]⟩
theorem newton {r} (h : 0 < r ∧ r < 1) {x : Space} (k : Rr ≤ ‖x‖) : ∫ n, ‖pt r n - x‖⁻¹ ∂sg = om * ‖x‖⁻¹ := by
  have := Rpos
  --> this : 0 < Rr
  obtain ⟨s, m, s0, rfl⟩ := exm (norm_pos_iff.1 (this.trans_le k)); rw [ptn s0] at *
  --> s : ℝ;  m : ↑S2;  s0 : 0 < s;  k : Rr ≤ Rr * s
  --> ⊢ ∫ (n : ↑S2), ‖pt r n - pt s m‖⁻¹ ∂sg = om * (Rr * s)⁻¹
  have l : r < s := by nlinarith
  rw [icg fun n => by rw [norm_sub_rev, ← kk1, Kfe 1 s0 h.1], archi m (Kfc 1 l.ne')]
  --> ⊢ om * ((∫ (t : ℝ), Kf 1 s r t ∂m11) / 2) = om * (Rr * s)⁻¹
  have := Kje 1 0 h.1 l; simp only [Kj, pow_zero, one_mul] at this; rw [this]; congr 1
  --> this : (∫ (t : ℝ), Kf 1 s r t ∂m11) / 2 = ∑ n ∈ range 24, Gc 1 n * s ^ n / s * kp n 0 (r / s)
  --> ⊢ ∑ n ∈ range 24, Gc 1 n * s ^ n / s * kp n 0 (r / s) = (Rr * s)⁻¹
  simp [Gc, dle, ite_div]; simp [kp, mult, ye]; /-> ⊢ Rr⁻¹ / s = s⁻¹ * Rr⁻¹ -/ ring
variable [FF]
theorem Rke (y k a c b d) (hb : b < ns y) (hd : d < ns y) : HI (m01.prod m01) (fun p => Rr^6 * (p.1^2 * p.2^2 * ((rad y a p.1 * rad y c p.1) * (rad y b p.2 * rad y d p.2))) * Kl (Kf y p.1 p.2) k) (Rk y k a c b d) := by
  have e (a c x) : rad y a x * rad y c x = ev (pp y a c) 79 x := ev_mul _ _ 40 40 79 le_rfl x
  refine (HI.sum (range 79) fun e _ => (HI.sum (range 79) fun f _ => ((HI.sum (range 15) fun j _ => (Kjm y j e f).cm (leg k j)).cm (Rr^6)).cm (pp y b d f)).cm (pp y a c e)).cg (fun p => ?_) (by unfold Rk; sc; rw [half, if_neg (by omega)]; /-> x✝ : x✝¹ ∈ range 79  ⊢ pp y a c x✝¹ * ∑ f ∈ range 79, pp y b d f * KM y k x✝¹ f = pp y a c x✝¹ * ∑ i ∈ range 79, pp y b d i * (Rr ^ 6 * ∑ i_1 ∈ range 15, leg k i_1 * ∑ n ∈ range 24, Gc y n * ((JJ n i_1 (x✝¹ + 2) + JJ n i_1 (i + 2)) / ↑(x✝¹ + i + n + 5))) -/ rfl)
  --> p : ℝ × ℝ
  --> ⊢ … = ∑ i ∈ range 79, pp y a c i * ∑ i_1 ∈ range 79, pp y b d i_1 * (Rr ^ 6 * ∑ i_2 ∈ range 15, leg k i_2 * (p.1 ^ (i + 2) * p.2 ^ (i_1 + 2) * Kj y i_2 p.1 p.2))
  rw [e, e, ev, ev, sum_mul_sum]; simp only [mul_sum, sum_mul]; sc; sc; simp only [Kl, Kj, mul_sum]; sc; /-> x✝⁴ : x✝⁵ ∈ range 79;  x✝² : x✝³ ∈ range 79;  x✝ : x✝¹ ∈ range 15  ⊢ Rr ^ 6 * (p.1 ^ 2 * p.2 ^ 2 * (pp y a c x✝⁵ * p.1 ^ x✝⁵ * (pp y b d x✝³ * p.2 ^ x✝³))) * (leg k x✝¹ * ((∫ (t : ℝ), t ^ x✝¹ * Kf y p.1 p.2 t ∂m11) / 2)) = pp y a c x✝⁵ * (pp y b d x✝³ * (Rr ^ 6 * (leg k x✝¹ * (p.1 ^ (x✝⁵ + 2) * p.2 ^ (x✝³ + 2) * ((∫ (t : ℝ), t ^ x✝¹ * Kf y p.1 p.2 t ∂m11) / 2))))) -/ ring
def VV (y p q r s : ℕ) := ∑ k ∈ range 15, Rk y k (sh y p) (sh y r) (sh y q) (sh y s) * an k (ag y p) (ag y r) (ag y q) (ag y s)
theorem kkb (y) : BM fun x : Space × Space => ib x.1 * ib x.2 * (ev (Gc y) 24 (‖x.1-x.2‖/Rr) * Rr) := by
  obtain ⟨C, k⟩ := (isCompact_closedBall (0:Space×Space) Rr).exists_bound_of_continuousOn (f := fun x => ev (Gc y) 24 (‖x.1-x.2‖/Rr) * Rr) (by fun_prop)
  --> C : ℝ;  k : ∀ x ∈ Metric.closedBall 0 Rr, ‖ev (Gc y) 24 (‖x.1 - x.2‖ / Rr) * Rr‖ ≤ C
  refine ⟨by fun_prop, max C 0, fun x => ?_⟩; unfold ib; dsimp only; split_ifs with l m
  --> x : Space × Space;  l : ‖x.1‖ < Rr;  m : ‖x.2‖ < Rr
  --> ⊢ |1 * 1 * (ev (Gc y) 24 (‖x.1 - x.2‖ / Rr) * Rr)| ≤ max C 0
  · exact le_max_of_le_left (by simpa using k x (by simp [Prod.norm_def, l.le, m.le]))
  --> x : Space × Space;  l : ‖x.1‖ < Rr;  m : ¬‖x.2‖ < Rr
  --> ⊢ |1 * 0 * (ev (Gc y) 24 (‖x.1 - x.2‖ / Rr) * Rr)| ≤ max C 0
  all_goals simp
theorem VVe {y p q r s} (h : y < 2) (hp : p < no y) (hq : q < no y) (hr : r < no y) (h4 : s < no y) : HI v2 (fun x => ob y p x.1 * ob y r x.1 * (ob y q x.2 * ob y s x.2 * kk y (‖x.1-x.2‖/Rr))) (VV y p q r s) := by
  have A := (obS y p).mul (obS y r).1; have B := (obS y q).mul (obS y s).1
  --> A : Sp fun x => ob y p x * ob y r x;  B : Sp fun x => ob y q x * ob y s x
  have i : Integrable (fun x => ob y p x.1 * ob y r x.1 * (ob y q x.2 * ob y s x.2 * kk y (‖x.1-x.2‖/Rr))) v2 := ((kkb y).imul (sing2 B.1 B.i A.1 A.i)).congr (.of_forall fun x => by
    --> x : Space × Space
    --> ⊢ (fun x => ib x.1 * ib x.2 * (ev (Gc y) 24 (‖x.1 - x.2‖ / Rr) * Rr) * (ob y p x.1 * ob y r x.1 * (ob y q x.2 * ob y s x.2 * ‖x.1 - x.2‖⁻¹))) x = … x
    dsimp only; conv_rhs => rw [← (obS y p).e, ← (obS y q).e]
    --> ⊢ … = ob y p x.1 * ib x.1 * ob y r x.1 * (ob y q x.2 * ib x.2 * ob y s x.2 * kk y (‖x.1 - x.2‖ / Rr))
    rw [kk, div_div_eq_mul_div]; /-> ⊢ … = ob y p x.1 * ib x.1 * ob y r x.1 * (ob y q x.2 * ib x.2 * ob y s x.2 * (ev (Gc y) 24 (‖x.1 - x.2‖ / Rr) * Rr / ‖x.1 - x.2‖)) -/ ring)
  have j (x : Space) : Integrable fun z => ob y q z * ob y s z * kk y (‖x-z‖/Rr) := by
    have := B.mc (g := fun z => ev (Gc y) 24 (‖x-z‖/Rr) * Rr) (by fun_prop)
    --> this : Sp fun x_1 => ob y q x_1 * ob y s x_1 * (ev (Gc y) 24 (‖x - x_1‖ / Rr) * Rr)
    exact ((sing this.1 this.i).1 x).congr (.of_forall fun z => by dsimp only; rw [kk, div_div_eq_mul_div, norm_sub_rev z]; /-> z : Space  ⊢ ob y q z * ob y s z * (ev (Gc y) 24 (‖x - z‖ / Rr) * Rr) * ‖x - z‖⁻¹ = ob y q z * ob y s z * (ev (Gc y) 24 (‖x - z‖ / Rr) * Rr / ‖x - z‖) -/ ring)
  have K (k) := Rke y k (sh y p) (sh y r) _ _ (f_sh y h q hq).1 (f_sh y h s h4).1
  --> K : ∀ (k : ℕ), HI (m01.prod m01) (fun p_1 => Rr ^ 6 * (p_1.1 ^ 2 * p_1.2 ^ 2 * (rad y (sh y p) p_1.1 * rad y (sh y r) p_1.1 * (rad y (sh y q) p_1.2 * rad y (sh y s) p_1.2))) * Kl (Kf y p_1.1 p_1.2) k) (Rk y k (sh y p) (sh y r) (sh y q) (sh y s))
  refine ⟨i, ?_⟩
  --> ⊢ ∫ (x : Space × Space), … x ∂v2 = VV y p q r s
  rw [integral_prod _ i, polar i.integral_prod_left fun x k => by simp [(obS y p).2 x k], ← integral_const_mul]
  --> ⊢ ∫ (a : ℝ), Rr ^ 3 * (a ^ 2 * ∫ (n : ↑S2), ∫ (y_1 : Space), ob y p (pt a n, y_1).1 * ob y r (pt a n, y_1).1 * (ob y q (pt a n, y_1).2 * ob y s (pt a n, y_1).2 * kk y (‖(pt a n, y_1).1 - (pt a n, y_1).2‖ / Rr)) ∂volume ∂sg) ∂m01 = VV y p q r s
  refine (((HI.sum (range 15) fun k _ => (show HI m01 _ _ from ⟨(K k).1.integral_prod_left, (integral_prod _ (K k).1).symm.trans (K k).2⟩).cm (an k (ag y p) (ag y r) (ag y q) (ag y s))).ae ?_).cg (fun _ => rfl) (by unfold VV; sc; ring)).2
  filter_upwards [ae01, ae_all_iff.2 fun k => (K k).1.prod_right_ae] with a ha I
  --> a : ℝ;  ha : 0 < a ∧ a < 1
  --> I : ∀ (i : ℕ), Integrable (fun y_1 => Rr ^ 6 * (a ^ 2 * y_1 ^ 2 * (rad y (sh y p) a * rad y (sh y r) a * (rad y (sh y q) y_1 * rad y (sh y s) y_1))) * Kl (Kf y a y_1) i) m01
  --> ⊢ ∑ i ∈ range 15, an i (ag y p) (ag y r) (ag y q) (ag y s) * ∫ (y_1 : ℝ), Rr ^ 6 * (a ^ 2 * y_1 ^ 2 * (rad y (sh y p) a * rad y (sh y r) a * (rad y (sh y q) y_1 * rad y (sh y s) y_1))) * Kl (Kf y a y_1) i ∂m01 = Rr ^ 3 * (a ^ 2 * ∫ (n : ↑S2), ∫ (y_1 : Space), ob y p (pt a n) * ob y r (pt a n) * (ob y q y_1 * ob y s y_1 * kk y (‖pt a n - y_1‖ / Rr)) ∂volume ∂sg)
  symm; rw [← integral_const_mul, ← integral_const_mul]; simp only [mul_comm (an _ _ _ _ _)]
  --> ⊢ ∫ (a_1 : ↑S2), Rr ^ 3 * (a ^ 2 * ∫ (y_1 : Space), ob y p (pt a a_1) * ob y r (pt a a_1) * (ob y q y_1 * ob y s y_1 * kk y (‖pt a a_1 - y_1‖ / Rr)) ∂volume) ∂sg = ∑ x ∈ range 15, (∫ (y_1 : ℝ), … * Kl (Kf y a y_1) x ∂m01) * an x (ag y p) (ag y r) (ag y q) (ag y s)
  refine (HI.sum (range 15) fun k _ => (Iwk (agl h hp).2 (agl h hr).2 (agl h hq).2 (agl h h4).2 k).cm _).eq fun m => ?_
  --> m : ↑S2
  --> ⊢ Rr ^ 3 * (a ^ 2 * ∫ (y_1 : Space), ob y p (pt a m) * ob y r (pt a m) * (ob y q y_1 * ob y s y_1 * kk y (‖pt a m - y_1‖ / Rr)) ∂volume) = ∑ i ∈ range 15, (∫ (y_1 : ℝ), … * Kl (Kf y a y_1) i ∂m01) * (Y (ag y p) ↑m * Y (ag y r) ↑m * wk i (ag y q) (ag y s) m)
  rw [integral_const_mul, polar (j _) fun x k => by simp [(obS y q).2 x k]]
  --> ⊢ Rr ^ 3 * (a ^ 2 * (ob y p (pt a m) * ob y r (pt a m) * (Rr ^ 3 * ∫ (r : ℝ), r ^ 2 * ∫ (n : ↑S2), ob y q (pt r n) * ob y s (pt r n) * kk y (‖pt a m - pt r n‖ / Rr) ∂sg ∂m01))) = …
  simp only [← mul_assoc _ _ (integral m01 _)]; rw [← integral_const_mul]
  --> ⊢ ∫ (a_1 : ℝ), Rr ^ 3 * (a ^ 2 * (ob y p (pt a m) * ob y r (pt a m) * Rr ^ 3)) * (a_1 ^ 2 * ∫ (n : ↑S2), ob y q (pt a_1 n) * ob y s (pt a_1 n) * kk y (‖pt a m - pt a_1 n‖ / Rr) ∂sg) ∂m01 = …
  refine (((HI.sum (range 15) fun k _ => (HI.of (I k)).cm (Y (ag y p) m * Y (ag y r) m * wk k (ag y q) (ag y s) m)).ae ?_).cg (fun _ => rfl) (by sc; exact mul_comm _ _)).2
  --> ⊢ ∀ᵐ (x : ℝ) ∂m01, ∑ i ∈ range 15, Y (ag y p) ↑m * Y (ag y r) ↑m * wk i (ag y q) (ag y s) m * (Rr ^ 6 * (a ^ 2 * x ^ 2 * (rad y (sh y p) a * rad y (sh y r) a * (rad y (sh y q) x * rad y (sh y s) x))) * Kl (Kf y a x) i) = … * (x ^ 2 * ∫ (n : ↑S2), ob y q (pt x n) * ob y s (pt x n) * kk y (‖pt a m - pt x n‖ / Rr) ∂sg)
  filter_upwards [ae01, m01.ae_ne a] with b hb ne
  --> b : ℝ;  hb : 0 < b ∧ b < 1;  ne : b ≠ a
  --> ⊢ ∑ i ∈ range 15, … * (Rr ^ 6 * (a ^ 2 * b ^ 2 * (rad y (sh y p) a * rad y (sh y r) a * (rad y (sh y q) b * rad y (sh y s) b))) * Kl (Kf y a b) i) = … * (b ^ 2 * ∫ (n : ↑S2), ob y q (pt b n) * ob y s (pt b n) * kk y (‖pt a m - pt b n‖ / Rr) ∂sg)
  simp only [ob, shm]; simp only [shpt ha, shpt hb, Kfe y ha.1 hb.1, mul_assoc (rad y _ b * rad y _ b), integral_const_mul]
  --> ⊢ … = Rr ^ 3 * (a ^ 2 * (rad y (sh y p) a * rad y (sh y r) a * (Y (ag y p) ↑m * Y (ag y r) ↑m) * Rr ^ 3)) * (b ^ 2 * (rad y (sh y q) b * rad y (sh y s) b * ∫ (a_1 : ↑S2), Y (ag y q) ↑a_1 * Y (ag y s) ↑a_1 * Kf y a b (dt ↑m ↑a_1) ∂sg))
  rw [funkY (agl h hq).2 (agl h h4).2 m (Kfc y ne.symm)]; simp only [mul_sum]; sc; /-> x✝ : x✝¹ ∈ range 15  ⊢ Y (ag y p) ↑m * Y (ag y r) ↑m * wk x✝¹ (ag y q) (ag y s) m * (… * Kl (Kf y a b) x✝¹) = … * (b ^ 2 * (rad y (sh y q) b * rad y (sh y s) b * (Kl (Kf y a b) x✝¹ * wk x✝¹ (ag y q) (ag y s) m))) -/ ring
end Two
section Ons
theorem HI.prod {X Z} [MeasurableSpace X] [MeasurableSpace Z] {μ : Measure X} {ν : Measure Z} [SFinite μ] [SFinite ν] {f g a b} (h : HI μ f a) (k : HI ν g b) : HI (μ.prod ν) (fun p => f p.1 * g p.2) (a*b) := ⟨h.1.mul_prod k.1, by rw [integral_prod_mul, h.2, k.2]⟩
theorem Rre : Rr = 59/20 := by norm_num [Rr]
theorem gge {a : ℝ} (h : 0 < a) (s) : gg a s = 2/√Real.pi * ∫ u in (0:ℝ)..(√a)⁻¹, Real.exp (-s*u^2) := by
  have := intervalIntegral.smul_integral_comp_mul_left (fun u => Real.exp (-s*u^2)) (a := 0) (b := 1) (√a)⁻¹
  rw [mul_zero, mul_one] at this; rw [← this, gg, boys, smul_eq_mul, ← mul_assoc]; congr 2; ext t
  simp [mul_pow, Real.sq_sqrt h.le]; ring
theorem ggerf {a d : ℝ} (h : 0 < a) (k : d ≠ 0) : gg a (d^2) = erf ((√a)⁻¹*d) / d := by
  have := intervalIntegral.smul_integral_comp_mul_left (fun u => Real.exp (-u^2)) (a := 0) (b := (√a)⁻¹) d
  --> this : d • ∫ (x : ℝ) in 0..(√a)⁻¹, Real.exp (-(d * x) ^ 2) = ∫ (x : ℝ) in d * 0..d * (√a)⁻¹, Real.exp (-x ^ 2)
  rw [mul_zero, mul_comm d] at this; rw [gge h, erf, ← this]; simp only [mul_pow, neg_mul, smul_eq_mul]; /-> this : d • ∫ (x : ℝ) in 0..(√a)⁻¹, Real.exp (-(d * x) ^ 2) = ∫ (x : ℝ) in 0..(√a)⁻¹ * d, Real.exp (-x ^ 2)  ⊢ 2 / √Real.pi * ∫ (u : ℝ) in 0..(√a)⁻¹, Real.exp (-(d ^ 2 * u ^ 2)) = 2 / √Real.pi * (d * ∫ (x : ℝ) in 0..(√a)⁻¹, Real.exp (-(d ^ 2 * x ^ 2))) / d -/ field_simp
theorem erfm : Monotone erf := fun a b h => mul_le_mul_of_nonneg_left (monotone_of_hasDerivAt_nonneg (fun x => (Continuous.integral_hasStrictDerivAt (f := fun t => Real.exp (-t^2)) (by fun_prop) 0 x).hasDerivAt) (fun _ => (Real.exp_pos _).le) h) (by positivity)
theorem erf0 {x} (h : 0 ≤ x) : 0 ≤ erf x := by simpa [erf] using erfm h
theorem erf1 {x} (h : 0 ≤ x) : erf x ≤ 1 := by
  have := setIntegral_mono_set (integrable_exp_neg_mul_sq one_pos).integrableOn (.of_forall fun _ => (Real.exp_pos _).le) (Set.Ioo_subset_Ioi_self (b := (0:ℝ)) (a := x)).eventuallyLE
  rw [integral_gaussian_Ioi, ioo h] at this; simp only [neg_mul, one_mul, div_one] at this
  exact (mul_le_mul_of_nonneg_left this (by positivity)).trans_eq (by field_simp)
theorem gaus {a b : ℝ} (h : 0 < a) (k : 0 < b) (x y : ℝ) : HI volume (fun z => Real.exp (-(z-x)^2/a)/√a * (Real.exp (-(z-y)^2/b)/√b)) (√Real.pi * (Real.exp (-(x-y)^2/(a+b))/√(a+b))) := by
  have p : 0 < (a+b)/(a*b) := by positivity
  refine ((show HI volume _ _ from ⟨(integrable_exp_neg_mul_sq p).comp_sub_right ((b*x+a*y)/(a+b)), (integral_sub_right_eq_self (fun z => Real.exp (-((a+b)/(a*b))*z^2)) _).trans (integral_gaussian _)⟩).cm (Real.exp (-(x-y)^2/(a+b))/(√a*√b))).cg (fun z => ?_) ?_
  --> z : ℝ
  --> ⊢ … = Real.exp (-(x - y) ^ 2 / (a + b)) / (√a * √b) * Real.exp (-((a + b) / (a * b)) * (z - (b * x + a * y) / (a + b)) ^ 2)
  · rw [div_mul_div_comm, div_mul_eq_mul_div, ← Real.exp_add, ← Real.exp_add]; congr 2; field_simp; /-> ⊢ (-((z - x) ^ 2 * b) + -(a * (z - y) ^ 2)) * (a + b) = -(a * b * (x - y) ^ 2) + -(z * (a + b) - (x * b + a * y)) ^ 2 -/ ring
  --> ⊢ √Real.pi * … = Real.exp (-(x - y) ^ 2 / (a + b)) / (√a * √b) * √(Real.pi / ((a + b) / (a * b)))
  · rw [Real.sqrt_div Real.pi_pos.le, Real.sqrt_div (by positivity), Real.sqrt_mul h.le]; /-> ⊢ … = … * (√Real.pi / (√(a + b) / (√a * √b))) -/ field_simp
open Filter Topology in
theorem ggpd {ι} (S : Finset ι) (c a : ι → ℝ) (x : ι → Space) (h : ∀ i, 0 < a i) : 0 ≤ ∑ i ∈ S, ∑ j ∈ S, c i * c j * gg (a i+a j) (‖x i-x j‖^2) := by
  let F (t : ℝ) := ∑ i ∈ S, ∑ j ∈ S, c i * c j * (2/√Real.pi * ∫ u in (0:ℝ)..(√(a i+t+(a j+t)))⁻¹, Real.exp (-‖x i-x j‖^2*u^2))
  have I (s u : ℝ) := (Continuous.integral_hasStrictDerivAt (f := fun t => Real.exp (-s*t^2)) (by fun_prop) 0 u).hasDerivAt
  --> I : ∀ (s u : ℝ), HasDerivAt (fun u => ∫ (x : ℝ) in 0..u, Real.exp (-s * x ^ 2)) (Real.exp (-s * u ^ 2)) u
  have D (t) (ht : 0 ≤ t) : ∃ d ≤ 0, HasDerivAt F d t := by
    have p (i) : 0 < a i+t := by linarith [h i]
    have := (HI.quad (μ := (volume : Measure ℝ).prod ((volume : Measure ℝ).prod (volume : Measure ℝ))) S S c c (f := fun i z => Real.exp (-(z.1-x i 0)^2/(a i+t))/√(a i+t) * (Real.exp (-(z.2.1-x i 1)^2/(a i+t))/√(a i+t) * (Real.exp (-(z.2.2-x i 2)^2/(a i+t))/√(a i+t)))) (g := fun i z => Real.exp (-(z.1-x i 0)^2/(a i+t))/√(a i+t) * (Real.exp (-(z.2.1-x i 1)^2/(a i+t))/√(a i+t) * (Real.exp (-(z.2.2-x i 2)^2/(a i+t))/√(a i+t)))) fun i _ j _ =>
      ((gaus (p i) (p j) (x i 0) (x j 0)).prod ((gaus (p i) (p j) (x i 1) (x j 1)).prod (gaus (p i) (p j) (x i 2) (x j 2)))).cg (fun z => by ring) rfl).pos fun _ => mul_self_nonneg _
    --> this : 0 ≤ ∑ i ∈ S, ∑ j ∈ S, c i * c j * (√Real.pi * (Real.exp (-((x i).ofLp 0 - (x j).ofLp 0) ^ 2 / (a i + t + (a j + t))) / √(a i + t + (a j + t))) * (√Real.pi * (Real.exp (-((x i).ofLp 1 - (x j).ofLp 1) ^ 2 / (a i + t + (a j + t))) / √(a i + t + (a j + t))) * (√Real.pi * (Real.exp (-((x i).ofLp 2 - (x j).ofLp 2) ^ 2 / (a i + t + (a j + t))) / √(a i + t + (a j + t))))))
    refine ⟨_, mul_nonpos_of_nonpos_of_nonneg (neg_nonpos.2 (by positivity : 0 ≤ 2/√Real.pi^4)) this, ?_⟩
    --> ⊢ HasDerivAt F (-(2 / √Real.pi ^ 4) * ∑ i ∈ S, ∑ j ∈ S, c i * c j * (√Real.pi * (Real.exp (-((x i).ofLp 0 - (x j).ofLp 0) ^ 2 / (a i + t + (a j + t))) / √(a i + t + (a j + t))) * (√Real.pi * (Real.exp (-((x i).ofLp 1 - (x j).ofLp 1) ^ 2 / (a i + t + (a j + t))) / √(a i + t + (a j + t))) * (√Real.pi * (Real.exp (-((x i).ofLp 2 - (x j).ofLp 2) ^ 2 / (a i + t + (a j + t))) / √(a i + t + (a j + t))))))) t
    simp only [mul_sum]; refine .fun_sum fun i _ => .fun_sum fun j _ => ?_
    --> i : ι;  x✝¹ : i ∈ S;  j : ι;  x✝ : j ∈ S
    --> ⊢ HasDerivAt (fun t => c i * c j * (2 / √Real.pi * ∫ (u : ℝ) in 0..(√(a i + t + (a j + t)))⁻¹, Real.exp (-‖x i - x j‖ ^ 2 * u ^ 2))) (-(2 / √Real.pi ^ 4) * (c i * c j * …)) t
    have q := add_pos (p i) (p j)
    --> q : 0 < a i + t + (a j + t)
    refine ((((I (‖x i-x j‖^2) _).comp t (((((hasDerivAt_id' t).const_add (a i)).fun_add ((hasDerivAt_id' t).const_add (a j))).sqrt q.ne').fun_inv (by positivity))).const_mul _).const_mul _).congr_deriv ?_
    --> ⊢ c i * c j * (2 / √Real.pi * (Real.exp (-‖x i - x j‖ ^ 2 * (√(a i + t + (a j + t)))⁻¹ ^ 2) * (-((1 + 1) / (2 * √(a i + t + (a j + t)))) / √(a i + t + (a j + t)) ^ 2))) = -(2 / √Real.pi ^ 4) * …
    generalize a i+t+(a j+t) = s at *
    --> s : ℝ;  q : 0 < s
    --> ⊢ c i * c j * (2 / √Real.pi * (Real.exp (-‖x i - x j‖ ^ 2 * (√s)⁻¹ ^ 2) * (-((1 + 1) / (2 * √s)) / √s ^ 2))) = -(2 / √Real.pi ^ 4) * (c i * c j * (√Real.pi * (Real.exp (-((x i).ofLp 0 - (x j).ofLp 0) ^ 2 / s) / √s) * (√Real.pi * (Real.exp (-((x i).ofLp 1 - (x j).ofLp 1) ^ 2 / s) / √s) * (√Real.pi * (Real.exp (-((x i).ofLp 2 - (x j).ofLp 2) ^ 2 / s) / √s)))))
    rw [show -‖x i-x j‖^2*(√s)⁻¹^2 = -(x i 0-x j 0)^2/s + -(x i 1-x j 1)^2/s + -(x i 2-x j 2)^2/s by rw [nsq, inv_pow, Real.sq_sqrt q.le]; simp; ring, Real.exp_add, Real.exp_add]; field_simp; /-> ⊢ -(c i * c j * (1 + 1)) = -(c i * c j * 2) -/ ring
  choose! d d0 d1 using D
  --> d : ℝ → ℝ;  d0 : ∀ (t : ℝ), 0 ≤ t → d t ≤ 0;  d1 : ∀ (t : ℝ), 0 ≤ t → HasDerivAt F (d t) t
  have A : AntitoneOn F (Set.Ici 0) := antitoneOn_of_hasDerivWithinAt_nonpos (convex_Ici 0) (fun t h => (d1 t h).continuousAt.continuousWithinAt) (fun t h => (d1 t (Set.mem_Ici.1 (interior_subset h))).hasDerivWithinAt) fun t h => d0 t (Set.mem_Ici.1 (interior_subset h))
  have T : Tendsto F atTop _ := tendsto_finset_sum S fun i _ => tendsto_finset_sum S fun j _ => (((I (‖x i-x j‖^2) 0).continuousAt.tendsto.comp (tendsto_inv_atTop_zero.comp (Real.tendsto_sqrt_atTop.comp ((tendsto_atTop_add_const_left _ (a i) tendsto_id).atTop_add_atTop (tendsto_atTop_add_const_left _ (a j) tendsto_id))))).const_mul (2/√Real.pi)).const_mul (c i*c j)
  --> T : Tendsto F atTop (𝓝 (∑ c_1 ∈ S, ∑ c_2 ∈ S, c c_1 * c c_2 * (2 / √Real.pi * ∫ (x_1 : ℝ) in 0..0, Real.exp (-‖x c_1 - x c_2‖ ^ 2 * x_1 ^ 2))))
  simpa [F, gge (add_pos (h _) (h _))] using le_of_tendsto T ((eventually_ge_atTop 0).mono fun t h => A (Set.mem_Ici.2 le_rfl) h h)
def NN (A : ℕ) : Space := !₂[pos A 0, pos A 1, pos A 2]
def DP (I s : ℕ) : Space := !₂[dpos I s 0, dpos I s 1, dpos I s 2]
theorem d2e (A B) : ‖NN A - NN B‖^2 = d2 A B := by rw [nsq]; /-> ⊢ (NN A - NN B).ofLp 0 ^ 2 + (NN A - NN B).ofLp 1 ^ 2 + (NN A - NN B).ofLp 2 ^ 2 = d2 A B -/ simp [d2, sum_range_succ, NN]
def fdp (I : ℕ) (x : Space) := ∑ j ∈ range 2, ∑ s ∈ range 2, dq j * (-1)^s * gg (Numerics.ae+da j) (‖x-DP I s‖^2)
theorem ae1 : 1 ≤ Numerics.ae := by norm_num [Numerics.ae]
theorem boyd (n x) : HasDerivAt (boys n) (-boys (n+1) x) x := …  -- left out, as it's proved elsewhere
@[fun_prop] theorem boyc (n) : Continuous (boys n) := continuous_iff_continuousAt.2 fun x => (boyd n x).continuousAt
theorem boyb (n) {x} (h : 0 ≤ x) : |boys n x| ≤ 1 := by
  refine (intervalIntegral.norm_integral_le_of_norm_le_const (E := ℝ) (C := 1*1) fun t ht => ?_).trans (by simp)
  --> t : ℝ;  ht : t ∈ Set.uIoc 0 1  ⊢ ‖t ^ (2 * n) * Real.exp (-x * t ^ 2)‖ ≤ 1 * 1
  rw [Set.uIoc_of_le zero_le_one] at ht
  --> ht : t ∈ Set.Ioc 0 1
  exact absmul (by rw [abs_pow, abs_of_pos ht.1]; exact pow_le_one₀ ht.1.le ht.2) (by simp; /-> ⊢ 0 ≤ x * t ^ 2 -/ positivity)
theorem boym {u v w e : ℝ} (hu : 0 ≤ u) (hv : 0 ≤ v) (hw : 0 ≤ w) (a : |u-w| ≤ e) (b : |v-w| ≤ e) : |boys 0 u + u * boys 1 w - (boys 0 v + v * boys 1 w)| ≤ e * |u-v| := by
  refine ((convex_Ici (0:ℝ)).inter (convex_closedBall w e)).norm_image_sub_le_of_norm_hasDerivWithin_le (fun x _ => ((boyd 0 x).fun_add ((hasDerivAt_id' x).mul_const (boys 1 w))).hasDerivWithinAt) (fun x h => ?_) ⟨hv, b⟩ ⟨hu, a⟩
  --> x : ℝ;  h : x ∈ Set.Ici 0 ∩ Metric.closedBall w e  ⊢ ‖-boys (0 + 1) x + 1 * boys 1 w‖ ≤ e
  have := (convex_Ici (0:ℝ)).norm_image_sub_le_of_norm_hasDerivWithin_le (C := 1) (fun x _ => (boyd 1 x).hasDerivWithinAt) (fun x h => by simpa using boyb 2 h) hw h.1
  --> this : ‖boys 1 x - boys 1 w‖ ≤ 1 * ‖x - w‖
  rw [one_mul, neg_add_eq_sub, norm_sub_rev]; rw [one_mul] at this; /-> this : ‖boys 1 x - boys 1 w‖ ≤ ‖x - w‖  ⊢ ‖boys (0 + 1) x - boys 1 w‖ ≤ e -/ exact this.trans h.2
theorem sep : ∀ A < 13, ∀ B < 13, A ≠ B → 2*Rr+9e-5 ≤ ‖NN A - NN B‖ := by
  have : ∀ A < 13, ∀ B < 13, A ≠ B → 180000 ≤ ∑ c ∈ range 3, ((NI A c:ℤ) - NI B c)^2 := by decide +kernel
  intro A a B b h; have := (Int.cast_le (R := ℝ)).2 (this A a B b h)
  --> A : ℕ;  a : A < 13;  B : ℕ;  b : B < 13;  h : A ≠ B
  --> this : ↑180000 ≤ ↑(∑ c ∈ range 3, (↑(NI A c) - ↑(NI B c)) ^ 2)
  refine le_of_sq_le_sq ?_ (norm_nonneg _); rw [d2e]; simp only [d2, pos, show hh = 4172/300000 by norm_num [hh], Rre, sum_range_succ, sum_range_zero] at this ⊢; push_cast at this; /-> this : 180000 ≤ 0 + (↑(NI A 0) - ↑(NI B 0)) ^ 2 + (↑(NI A 1) - ↑(NI B 1)) ^ 2 + (↑(NI A 2) - ↑(NI B 2)) ^ 2  ⊢ (2 * (59 / 20) + 9e-5) ^ 2 ≤ 0 + ((↑(NI A 0) - 600) * (4172 / 300000) - (↑(NI B 0) - 600) * (4172 / 300000)) ^ 2 + ((↑(NI A 1) - 600) * (4172 / 300000) - (↑(NI B 1) - 600) * (4172 / 300000)) ^ 2 + ((↑(NI A 2) - 600) * (4172 / 300000) - (↑(NI B 2) - 600) * (4172 / 300000)) ^ 2 -/ linarith
theorem ibd {A B} (a : A < 13) (b : B < 13) (h : A ≠ B) {x} (k : ‖x-NN A‖ < Rr) : Rr+9e-5 ≤ ‖x-NN B‖ := by
  linarith [sep A a B b h, norm_sub_le_norm_sub_add_norm_sub (NN A) x (NN B), norm_sub_rev x (NN A)]
theorem ibs (x) : ∑ A ∈ range 13, ib (x-NN A) ≤ 1 := by
  simp only [ib, sum_boole, Nat.cast_le_one, card_le_one, mem_filter, mem_range]
  --> ⊢ ∀ (a : ℕ), a < 13 ∧ ‖x - NN a‖ < Rr → ∀ (b : ℕ), b < 13 ∧ ‖x - NN b‖ < Rr → a = b
  intro A a B b; by_contra h; /-> A : ℕ;  a : A < 13 ∧ ‖x - NN A‖ < Rr;  B : ℕ;  b : B < 13 ∧ ‖x - NN B‖ < Rr;  h : ¬A = B  ⊢ False -/ linarith [ibd a.1 b.1 h a.2, b.2]
theorem NIb : ∀ A < 13, ∀ c < 3, 300 ≤ NI A c ∧ NI A c ≤ 900 := by decide +kernel
theorem NNb {A} (h : A < 13) : ‖NN A‖ ≤ 8 := by
  have (c) (k : c < 3) : pos A c^2 ≤ 20 := by
    have a : (300:ℝ) ≤ NI A c ∧ (NI A c:ℝ) ≤ 900 := mod_cast NIb A h c k
    unfold pos hh; /-> ⊢ ((↑(NI A c) - 600) * (4.172 / 300)) ^ 2 ≤ 20 -/ nlinarith
  refine le_of_sq_le_sq ?_ (by norm_num); rw [nsq]; simp [NN]; /-> ⊢ pos A 0 ^ 2 + pos A 1 ^ 2 + pos A 2 ^ 2 ≤ 8 ^ 2 -/ linarith [this 0 (by omega), this 1 (by omega), this 2 (by omega)]
theorem nuce : nuclei = (List.range 13).map fun A => (10, NN A) := by
  simp only [nuclei, List.range_succ, List.range_zero, NN, pos, NI, hh]; norm_num
def Enn := ∑ A ∈ range 13, ∑ B ∈ range A, 100 * ‖NN A - NN B‖⁻¹
theorem Enne : nuclearRepulsion nuclei = Enn := by
  simp only [nuce, Enn, List.range_succ, List.range_zero, List.nil_append, List.cons_append, List.map, nuclearRepulsion, List.sum_cons, List.sum_nil, sum_range_succ, sum_range_zero]
  simp only [norm_sub_rev]; ring
def att (x : Space) := ∑ A ∈ range 13, 10 * ‖x-NN A‖⁻¹
theorem halfs {ι} [LinearOrder ι] [DecidableEq ι] (S : Finset ι) (f : ι → ι → ℝ) (h : ∀ i j, f i j = f j i) : ∑ i ∈ S, ∑ j ∈ S.erase i, f i j = 2 * ∑ i ∈ S, ∑ j ∈ S.filter (· < i), f i j := by
  rw [two_mul]; simp only [← filter_ne', sum_filter]; nth_rw 3 [sum_comm]; simp only [← sum_add_distrib]
  --> ⊢ (∑ x ∈ S, ∑ a ∈ S, if a ≠ x then f x a else 0) = ∑ x ∈ S, ∑ x_1 ∈ S, ((if x_1 < x then f x x_1 else 0) + if x < x_1 then f x_1 x else 0)
  refine sum_congr rfl fun i _ => sum_congr rfl fun j _ => ?_
  --> i : ι;  x✝¹ : i ∈ S;  j : ι;  x✝ : j ∈ S
  --> ⊢ (if j ≠ i then f i j else 0) = (if j < i then f i j else 0) + if i < j then f j i else 0
  rw [h j i]; /-> ⊢ (if j ≠ i then f i j else 0) = (if j < i then f i j else 0) + if i < j then f i j else 0 -/ grind
theorem coule {N} (x : Fin N → Space) : coulomb nuclei x = (1/2) * ∑ i, ∑ j ∈ univ.erase i, ‖x i-x j‖⁻¹ - ∑ i, att (x i) := by
  rw [halfs _ _ fun i j => by rw [norm_sub_rev], coulomb, sum_sub_distrib, nuce]; congr 1
  --> ⊢ ∑ x_1, ∑ j < x_1, 1 / ‖x x_1 - x j‖ = 1 / 2 * (2 * ∑ i, ∑ j with j < i, ‖x i - x j‖⁻¹)
  simp [filter_gt_eq_Iio]
variable [FF]
theorem fdpB (I) : BM (fdp I) := by
  refine ⟨by unfold fdp gg; fun_prop, ∑ j ∈ range 2, ∑ s ∈ range 2, |dq j*(-1)^s| * (|2/√Real.pi/√(Numerics.ae+da j)| * 1), fun x => (abs_sum_le_sum_abs _ _).trans (sum_le_sum fun j h => (abs_sum_le_sum_abs _ _).trans (sum_le_sum fun s _ => absmul le_rfl (absmul le_rfl (boyb 0 ?_))))⟩
  --> x : Space;  j : ℕ;  h : j ∈ range 2;  s : ℕ;  x✝ : s ∈ range 2
  --> ⊢ 0 ≤ ‖x - DP I s‖ ^ 2 / (Numerics.ae + da j)
  have := f_dip.1 j (rlt h); have := ae1; /-> this✝ : 1 ≤ da j;  this : 1 ≤ Numerics.ae -/ positivity
theorem onsager : ∃ c : ℕ → ℝ, ∀ N (x : Fin N → Space), ∑ I ∈ range 39, (∑ i, fdp I (x i) + c I)^2 ≤ (1/2) * ∑ i, ∑ j, gg (Numerics.ae+Numerics.ae) (‖x i-x j‖^2) - 10 * ∑ i, ∑ A ∈ range 13, gg 4 (‖x i-NN A‖^2) + 50 * ∑ A ∈ range 13, ∑ B ∈ range 13, gg (4-Numerics.ae+(4-Numerics.ae)) (d2 A B) := by
  let K (p q : ℝ × Space) := gg (max p.1 1 + max q.1 1) (‖p.2-q.2‖^2)
  obtain ⟨B, hB⟩ : ∃ B : (ℝ×Space →₀ ℝ) →ₗ[ℝ] (ℝ×Space →₀ ℝ) →ₗ[ℝ] ℝ, ∀ u v, B u v = u.sum fun p a => v.sum fun q b => a * b * K p q := ⟨Finsupp.linearCombination ℝ fun p => Finsupp.linearCombination ℝ (K p), fun u v => by simp [Finsupp.linearCombination_apply, Finsupp.sum, mul_sum, mul_assoc]⟩
  have s (u v) : B u v = B v u := by rw [hB, hB]; /-> ⊢ (u.sum fun p a => v.sum fun q b => a * b * K p q) = v.sum fun p a => u.sum fun q b => a * b * K p q -/ exact scc fun p _ q _ => by simp only [K]; rw [add_comm, norm_sub_rev]; /-> p : ℝ × Space;  x✝¹ : p ∈ u.support;  q : ℝ × Space;  x✝ : q ∈ v.support  ⊢ u p * v q * gg (max q.1 1 + max p.1 1) (‖q.2 - p.2‖ ^ 2) = v q * u p * gg (max q.1 1 + max p.1 1) (‖q.2 - p.2‖ ^ 2) -/ ring
  obtain ⟨e, he⟩ : ∃ e : ℝ → Space → (ℝ×Space →₀ ℝ), ∀ a b x y, 1 ≤ a → 1 ≤ b → B (e a x) (e b y) = gg (a+b) (‖x-y‖^2) := ⟨fun a x => .single (a,x) 1, fun a b x y h k => by simp [hB, K, h, k]⟩
  let τ (I) := ∑ j ∈ range 2, ∑ s ∈ range 2, (dq j * (-1)^s) • e (da j) (DP I s)
  let σ := ∑ A ∈ range 13, e (4-Numerics.ae) (NN A)
  refine ⟨fun I => -10 * B σ (τ I), fun N x => ?_⟩
  --> N : ℕ;  x : Fin N → Space
  --> ⊢ ∑ I ∈ range 39, (∑ i, fdp I (x i) + (fun I => -10 * (B σ) (τ I)) I) ^ 2 ≤ …
  let ρ := ∑ i, e Numerics.ae (x i) - (10:ℝ) • σ
  have a2 : 1 ≤ 4-Numerics.ae := by norm_num [Numerics.ae]
  have a3 (j) (h : j ∈ range 2) := f_dip.1 j (rlt h)
  --> a3 : ∀ j ∈ range 2, 1 ≤ da j
  have F (I) : ∑ i, fdp I (x i) + -10 * B σ (τ I) = B ρ (τ I) := by
    have this (y) : B (e Numerics.ae y) (τ I) = fdp I y := by simp +contextual only [τ, fdp, map_sum, map_smul, he, ae1, a3, smul_eq_mul]
    simp [ρ, this, sub_eq_add_neg]
  have G : psd 39 fun I J => dl I J/2 - B (τ I) (τ J) := by
    convert f_dip.2 using 4 with I J
    --> I J : ℕ
    --> ⊢ (B (τ I)) (τ J) = ∑ j ∈ range 2, ∑ s ∈ range 2, ∑ k ∈ range 2, ∑ t ∈ range 2, dq j * (-1) ^ s * (dq k * (-1) ^ t) * gg (da j + da k) (∑ c ∈ range 3, (dpos I s c - dpos J t c) ^ 2)
    simp only [τ, map_sum B, map_smul B, LinearMap.sum_apply, LinearMap.smul_apply]
    --> ⊢ ∑ x ∈ range 2, ∑ x_1 ∈ range 2, (dq x * (-1) ^ x_1) • (B (e (da x) (DP I x_1))) (∑ j ∈ range 2, ∑ s ∈ range 2, (dq j * (-1) ^ s) • e (da j) (DP J s)) = …
    simp +contextual only [map_sum, map_smul, he, a3, smul_eq_mul, mul_sum, mul_assoc, nsq]; sc; sc; sc; sc; /-> x✝⁶ : x✝⁷ ∈ range 2;  x✝⁴ : x✝⁵ ∈ range 2;  x✝² : x✝³ ∈ range 2;  x✝ : x✝¹ ∈ range 2  ⊢ dq x✝⁷ * ((-1) ^ x✝⁵ * (dq x✝³ * ((-1) ^ x✝¹ * gg (da x✝⁷ + da x✝³) ((DP I x✝⁵ - DP J x✝¹).ofLp 0 ^ 2 + (DP I x✝⁵ - DP J x✝¹).ofLp 1 ^ 2 + (DP I x✝⁵ - DP J x✝¹).ofLp 2 ^ 2)))) = dq x✝⁷ * ((-1) ^ x✝⁵ * (dq x✝³ * ((-1) ^ x✝¹ * gg (da x✝⁷ + da x✝³) (∑ c ∈ range 3, (dpos I x✝⁵ c - dpos J x✝¹ c) ^ 2)))) -/ simp [sum_range_succ, DP]
  have p (u) : 0 ≤ B u u := by rw [hB]; /-> ⊢ 0 ≤ u.sum fun p a => u.sum fun q b => a * b * K p q -/ exact ggpd _ _ (fun p : ℝ×Space => max p.1 1) _ fun _ => by positivity
  let z := ∑ I ∈ range 39, B ρ (τ I) • τ I
  have z1 : B ρ z = ∑ I ∈ range 39, B ρ (τ I)^2 := by simp [z, pow_two]
  have z2 : B z z ≤ B ρ z/2 := by
    refine sub_nonneg.1 ((G fun I => B ρ (τ I)).trans_eq ?_)
    --> ⊢ ∑ i ∈ range 39, ∑ j ∈ range 39, (B ρ) (τ i) * (fun I J => dl I J / 2 - (B (τ I)) (τ J)) i j * (B ρ) (τ j) = (B ρ) z / 2 - (B z) z
    simp only [mul_sub, sub_mul, sum_sub_distrib]; congr 1
    --> ⊢ ∑ x ∈ range 39, ∑ x_1 ∈ range 39, (B ρ) (τ x) * (dl x x_1 / 2) * (B ρ) (τ x_1) = (B ρ) z / 2
    · rw [z1, sum_div]; /-> ⊢ … = ∑ i ∈ range 39, (B ρ) (τ i) ^ 2 / 2 -/ exact sum_congr rfl fun I h => by simp [dle, ite_div, rlt h]; /-> I : ℕ;  h : I ∈ range 39  ⊢ (B ρ) (τ I) * 2⁻¹ * (B ρ) (τ I) = (B ρ) (τ I) ^ 2 / 2 -/ ring
    --> ⊢ ∑ x ∈ range 39, ∑ x_1 ∈ range 39, (B ρ) (τ x) * (B (τ x)) (τ x_1) * (B ρ) (τ x_1) = (B z) z
    · simp only [z, map_sum, map_smul, LinearMap.sum_apply, LinearMap.smul_apply, smul_eq_mul, mul_sum]; /-> ⊢ … = ∑ x ∈ range 39, ∑ i ∈ range 39, (B ρ) (τ x) * ((B ρ) (τ i) * (B (τ i)) (τ x)) -/ exact scc fun _ _ _ _ => by ring
  have := p (ρ - (2:ℝ) • z); simp only [F, ← z1]; simp [s z ρ] at this
  --> this : 2 * ((B ρ) z - 2 * (B z) z) ≤ (B ρ) ρ - 2 * (B ρ) z
  --> ⊢ (B ρ) z ≤ 1 / 2 * ∑ i, ∑ j, gg (Numerics.ae + Numerics.ae) (‖x i - x j‖ ^ 2) - 10 * ∑ i, ∑ A ∈ range 13, gg 4 (‖x i - NN A‖ ^ 2) + 50 * ∑ A ∈ range 13, ∑ B ∈ range 13, gg (4 - Numerics.ae + (4 - Numerics.ae)) (d2 A B)
  refine (show _ ≤ B ρ ρ/2 by linarith).trans_eq ?_
  --> ⊢ (B ρ) ρ / 2 = …
  simp only [ρ, map_sub, map_smul, LinearMap.sub_apply, LinearMap.smul_apply, s σ (∑ i, e Numerics.ae (x i)), smul_eq_mul]
  --> ⊢ ((B (∑ i, e Numerics.ae (x i))) (∑ i, e Numerics.ae (x i)) - 10 * (B (∑ i, e Numerics.ae (x i))) σ - 10 * ((B (∑ i, e Numerics.ae (x i))) σ - 10 * (B σ) σ)) / 2 = …
  simp only [σ, map_sum B, LinearMap.sum_apply]; simp only [map_sum, he, ae1, a2, d2e, add_sub_cancel]; ring
def UU (d : ℝ) := (1 - erf (0.54*d)) * d⁻¹
theorem UU0 {d} (h : 0 ≤ d) : 0 ≤ UU d := mul_nonneg (sub_nonneg.2 (erf1 (by positivity))) (by positivity)
theorem UUe {d} (h : d ≠ 0) : UU d = d⁻¹ - gg (Numerics.ae+Numerics.ae) (d^2) := by
  rw [ggerf (by linarith [ae1]) h, show (√(Numerics.ae+Numerics.ae))⁻¹ = 0.54 by rw [Numerics.ae, add_halves]; norm_num, UU]; /-> ⊢ (1 - erf (0.54 * d)) * d⁻¹ = d⁻¹ - erf (0.54 * d) / d -/ ring
theorem WWe {d} (h : d ≠ 0) : WW d = 10 * d⁻¹ - 10 * gg 4 (d^2) := by
  rw [ggerf (by norm_num) h, show (√4)⁻¹*d = d/2 by norm_num; ring, WW]; /-> ⊢ 10 * (1 - erf (d / 2)) / d = 10 * d⁻¹ - 10 * (erf (d / 2) / d) -/ ring
theorem FTa {a b} (h : a ≤ b) (k : b ≤ 360000) : FT b ≤ FT a := by
  induction h with
  --> k : a ≤ 360000  ⊢ FT a ≤ FT a
  | refl => rfl
  --> h : a.le m✝;  ih : m✝ ≤ 360000 → FT m✝ ≤ FT a;  k : m✝.succ ≤ 360000  ⊢ FT m✝.succ ≤ FT a
  | step h ih => exact (f_anti _ k).trans (ih (by omega))
theorem f_grid (i) (hi : i < 1200) (j) (hj : j < 1200) (k) (hk : k < 1200) : ∑ A ∈ range 13, FT (min 360000 (cd A 0 i + cd A 1 j + cd A 2 k)) ≤ kap := by
  rcases f_grid6 i hi j hj (k/10) (by omega) with h|h
  --> h : ∑ A ∈ range 13, FT (min 360000 (cd A 0 i + cd A 1 j + cdm A (k / 10))) ≤ kap
  · exact (sum_le_sum fun A a => FTa (by have := f_cdm A (rlt a) k hk; omega) (min_le_left _ _)).trans h
  --> h : ∀ k_1 < 10, ∑ A ∈ range 13, FT (min 360000 (cd A 0 i + cd A 1 j + cd A 2 (10 * (k / 10) + k_1))) ≤ kap
  · have := h (k%10) (by omega); /-> this : ∑ A ∈ range 13, FT (min 360000 (cd A 0 i + cd A 1 j + cd A 2 (10 * (k / 10) + k % 10))) ≤ kap -/ rwa [Nat.div_add_mod] at this
theorem FTb {x : Space} (h : x ≠ 0) {n : ℕ} (k : n ≤ 360000) (l : n*hh^2 ≤ ‖x‖^2) : WW ‖x‖ + vv x ≤ FT n/1e9 := by
  have R := Rpos; have d := norm_pos_iff.2 h
  --> R : 0 < Rr;  d : 0 < ‖x‖
  unfold vv ib; generalize ‖x‖ = r at *; split_ifs with m
  --> r : ℝ;  l : ↑n * hh ^ 2 ≤ r ^ 2;  d : 0 < r;  m : r < Rr
  --> ⊢ WW r + 1 * (ev vp 14 (r / Rr) / Rr) * r⁻¹ ≤ ↑(FT n) / 1e9
  · obtain ⟨i, hi, a, b⟩ := cellx 2000000 (by norm_num) (div_pos d R).le ((div_lt_one R).2 m)
    --> i : ℕ;  hi : i < 2000000;  a : ↑i / ↑2000000 ≤ r / Rr;  b : r / Rr ≤ (↑i + 1) / ↑2000000
    have ⟨c1, c2, c3⟩ := f_near i hi; have e := (abs_le.1 (ev_cell vp 14 (by positivity) a b)).2
    --> c1 : cell i ≤ 360000;  c2 : (Rr * ((↑i + 1) / 2000000)) ^ 2 ≤ ↑(cell i) * hh ^ 2
    --> c3 : 10 * (1 - erf (Rr * (↑i / 2000000) / 2)) + (vpe (↑i / 2000000) + (vpa ((↑i + 1) / 2000000) - vpa (↑i / 2000000))) / Rr ≤ ↑(FT (cell i)) / 1000000000 * (Rr * (↑i / 2000000))
    --> e : ev vp 14 (r / Rr) - ev vp 14 (↑i / ↑2000000) ≤ ev (fun i => |vp i|) 14 ((↑i + 1) / ↑2000000) - ev (fun i => |vp i|) 14 (↑i / ↑2000000)
    simp only [show vpe = ev vp 14 from rfl, show vpa = ev (|vp ·|) 14 from rfl] at c3; push_cast at *
    --> a : ↑i / 2000000 ≤ r / Rr;  b : r / Rr ≤ (↑i + 1) / 2000000
    --> e : ev vp 14 (r / Rr) - ev vp 14 (↑i / 2000000) ≤ ev (fun i => |vp i|) 14 ((↑i + 1) / 2000000) - ev (fun i => |vp i|) 14 (↑i / 2000000)
    --> c3 : … + (ev vp 14 (↑i / 2000000) + (ev (fun x => |vp x|) 14 ((↑i + 1) / 2000000) - ev (fun x => |vp x|) 14 (↑i / 2000000))) / Rr ≤ …
    rw [le_div_iff₀' R] at a; rw [div_le_iff₀' R] at b
    --> a : Rr * (↑i / 2000000) ≤ r;  b : r ≤ Rr * ((↑i + 1) / 2000000)
    have f := FTa (Nat.cast_le.1 (le_of_mul_le_mul_right (l.trans ((pow_le_pow_left₀ d.le b 2).trans c2)) (by norm_num [hh]))) c1
    --> f : FT (cell i) ≤ FT n
    have g : FT (cell i)/1e9*(Rr*(i/2000000)) ≤ FT n/1e9*r := by gcongr
    have := erfm (div_le_div_of_nonneg_right a zero_le_two)
    --> this : erf (Rr * (↑i / 2000000) / 2) ≤ erf (r / 2)
    rw [WW, ← div_eq_mul_inv, ← add_div, div_le_iff₀ d]; simp only [Rre, show (1e9:ℝ) = 1000000000 by norm_num] at *; norm_num1 at c3; linarith
  --> r : ℝ;  l : ↑n * hh ^ 2 ≤ r ^ 2;  d : 0 < r;  m : ¬r < Rr
  --> ⊢ WW r + 0 * (ev vp 14 (r / Rr) / Rr) * r⁻¹ ≤ ↑(FT n) / 1e9
  · have a : max Rr (√n*hh) ≤ r := max_le (not_lt.1 m) (le_of_sq_le_sq (by simpa [mul_pow] using l) d.le)
    have b : 0 < max Rr (√n*hh) := by positivity
    refine le_trans ?_ ((f_far n (by omega)).trans_eq (by norm_num)); simp only [zero_mul, add_zero]
    --> ⊢ WW r ≤ WW (max Rr (√↑n * hh))
    exact div_le_div₀ (by linarith [erf1 (half_pos b).le]) (by linarith [erfm (div_le_div_of_nonneg_right a zero_le_two)]) b a
theorem geo (x : Space) (h : ∀ A, x ≠ NN A) : ∑ A ∈ range 13, (WW ‖x-NN A‖ + vv (x-NN A)) ≤ kap/1e9 := by
  have C (c) (hc : c < 3) (t : ℝ) : ∃ i < 1200, ∀ A < 13, cd A c i * hh^2 ≤ (t - pos A c)^2 := by
    obtain ⟨t, rfl⟩ : ∃ s, t = (s-600)*hh := ⟨t/hh+600, by unfold hh; /-> ⊢ t = (t / (4.172 / 300) + 600 - 600) * (4.172 / 300) -/ ring⟩
    --> ⊢ ∃ i < 1200, ∀ A < 13, ↑(cd A c i) * hh ^ 2 ≤ ((t - 600) * hh - pos A c) ^ 2
    refine ⟨min ⌊t⌋₊ 1199, by omega, fun A a => ?_⟩
    --> A : ℕ;  a : A < 13  ⊢ ↑(cd A c (min ⌊t⌋₊ 1199)) * hh ^ 2 ≤ ((t - 600) * hh - pos A c) ^ 2
    have := NIb A a c hc; rw [pos, ← sub_mul, mul_pow, cd, NP, Nat.cast_pow, sub_sub_sub_cancel_right, ← sq_abs (t-_)]; gcongr
    --> this : 300 ≤ NI A c ∧ NI A c ≤ 900
    --> ⊢ ↑(min ⌊t⌋₊ 1199 - NI A c + (NI A c - (min ⌊t⌋₊ 1199 + 1))) ≤ |t - ↑(NI A c)|
    generalize hi : min ⌊t⌋₊ 1199 = i
    --> i : ℕ;  hi : min ⌊t⌋₊ 1199 = i  ⊢ ↑(i - NI A c + (NI A c - (i + 1))) ≤ |t - ↑(NI A c)|
    rcases le_or_gt (NI A c) i with k|k
    --> k : NI A c ≤ i
    · have : (i:ℝ) ≤ t := (Nat.le_floor_iff' (by omega)).1 (by omega)
      rw [show NI A c-(i+1) = 0 by omega, add_zero, Nat.cast_sub k]; /-> ⊢ ↑i - ↑(NI A c) ≤ |t - ↑(NI A c)| -/ linarith [le_abs_self (t-NI A c)]
    --> k : i < NI A c
    · have : t < (i+1:ℕ) := Nat.lt_of_floor_lt (by omega)
      rw [show i-NI A c = 0 by omega, zero_add, Nat.cast_sub k]; /-> ⊢ ↑(NI A c) - ↑i.succ ≤ |t - ↑(NI A c)| -/ linarith [neg_abs_le (t-NI A c)]
  obtain ⟨i, hi, a⟩ := C 0 (by omega) (x 0); obtain ⟨j, hj, b⟩ := C 1 (by omega) (x 1); obtain ⟨k, hk, c⟩ := C 2 (by omega) (x 2)
  --> i : ℕ;  hi : i < 1200;  a : ∀ A < 13, ↑(cd A 0 i) * hh ^ 2 ≤ (x.ofLp 0 - pos A 0) ^ 2;  j : ℕ
  --> hj : j < 1200;  b : ∀ A < 13, ↑(cd A 1 j) * hh ^ 2 ≤ (x.ofLp 1 - pos A 1) ^ 2;  k : ℕ;  hk : k < 1200
  --> c : ∀ A < 13, ↑(cd A 2 k) * hh ^ 2 ≤ (x.ofLp 2 - pos A 2) ^ 2
  refine le_trans ?_ (div_le_div_of_nonneg_right (Nat.cast_le.2 (f_grid i hi j hj k hk)) (by norm_num))
  --> ⊢ … ≤ ↑(∑ A ∈ range 13, FT (min 360000 (cd A 0 i + cd A 1 j + cd A 2 k))) / 1e9
  rw [Nat.cast_sum, sum_div]; refine sum_le_sum fun A hA => FTb (sub_ne_zero.2 (h A)) (min_le_left _ _) ((mul_le_mul_of_nonneg_right (Nat.cast_le.2 (min_le_right _ _)) (sq_nonneg _)).trans ?_)
  --> A : ℕ;  hA : A ∈ range 13  ⊢ ↑(cd A 0 i + cd A 1 j + cd A 2 k) * hh ^ 2 ≤ ‖x - NN A‖ ^ 2
  rw [nsq]; simp [NN]; /-> ⊢ (↑(cd A 0 i) + ↑(cd A 1 j) + ↑(cd A 2 k)) * hh ^ 2 ≤ (x.ofLp 0 - pos A 0) ^ 2 + (x.ofLp 1 - pos A 1) ^ 2 + (x.ofLp 2 - pos A 2) ^ 2 -/ linarith [a A (rlt hA), b A (rlt hA), c A (rlt hA)]
def ax (j : ℕ) := mo (ex j 0) (ex j 1) (ex j 2)
theorem fdpa (A) {M} (hM : M < 3) {x : Space} (h : ‖x‖ < Rr) : |fdp (3*A+M) (x+NN A) - ax M x * ev gp 10 (‖x‖/Rr)| ≤ 3e-5 := by
  have R := Rpos; have x0 := norm_nonneg x
  --> R : 0 < Rr;  x0 : 0 ≤ ‖x‖
  have n (s) : ‖x+NN A-DP (3*A+M) s‖^2 = ‖x‖^2 - 2*((-1)^s*1e-8)*ax M x + ((-1)^s*1e-8)^2 := by
    rw [nsq, nsq]; simp only [DP, dpos, show (3*A+M)/3 = A by omega, show (3*A+M)%3 = M by omega]
    interval_cases M <;> simp [NN, ax, mo, ex] <;> ring
  have y : |ax M x| ≤ 3 := by
    have this (i) : |x i| ≤ 3 := (PiLp.norm_apply_le x i).trans (by unfold Rr at h; /-> h : ‖x‖ < 2.95;  i : Fin 3  ⊢ ‖x‖ ≤ 3 -/ linarith)
    interval_cases M <;> simp [ax, mo, ex, this]
  obtain ⟨i, hi, a, b⟩ := cellx 2000000 (by norm_num) (div_nonneg x0 R.le) ((div_lt_one R).2 h)
  --> i : ℕ;  hi : i < 2000000;  a : ↑i / ↑2000000 ≤ ‖x‖ / Rr;  b : ‖x‖ / Rr ≤ (↑i + 1) / ↑2000000
  have c := f_gp i hi; have e := ev_cell gp 10 (by positivity) a b
  --> c : |∑ j ∈ range 2, dco j * boys 1 ((Rr * (↑i / 2000000)) ^ 2 / (Numerics.ae + da j)) - ∑ k ∈ range 10, gp k * (↑i / 2000000) ^ k| + (gpa ((↑i + 1) / 2000000) - gpa (↑i / 2000000)) + ∑ j ∈ range 2, |dco j| * (9e-6 / (Numerics.ae + da j)) ≤ 1e-5
  --> e : |ev gp 10 (‖x‖ / Rr) - ev gp 10 (↑i / ↑2000000)| ≤ ev (fun i => |gp i|) 10 ((↑i + 1) / ↑2000000) - ev (fun i => |gp i|) 10 (↑i / ↑2000000)
  simp only [show gpa = ev (|gp ·|) 10 from rfl] at c; push_cast at *
  --> a : ↑i / 2000000 ≤ ‖x‖ / Rr;  b : ‖x‖ / Rr ≤ (↑i + 1) / 2000000
  --> e : |ev gp 10 (‖x‖ / Rr) - ev gp 10 (↑i / 2000000)| ≤ ev (fun i => |gp i|) 10 ((↑i + 1) / 2000000) - ev (fun i => |gp i|) 10 (↑i / 2000000)
  --> c : … + (ev (fun x => |gp x|) 10 ((↑i + 1) / 2000000) - ev (fun x => |gp x|) 10 (↑i / 2000000)) + … ≤ 1e-5
  rw [le_div_iff₀' R] at a; rw [div_le_iff₀' R, add_div] at b
  --> a : Rr * (↑i / 2000000) ≤ ‖x‖;  b : ‖x‖ ≤ Rr * (↑i / 2000000 + 1 / 2000000)
  have t0 : (0:ℝ) ≤ i/2000000 := by positivity
  generalize (i:ℝ)/2000000 = t at *
  --> t : ℝ;  a : Rr * t ≤ ‖x‖;  b : ‖x‖ ≤ Rr * (t + 1 / 2000000)
  --> e : |ev gp 10 (‖x‖ / Rr) - ev gp 10 t| ≤ ev (fun i => |gp i|) 10 ((↑i + 1) / 2000000) - ev (fun i => |gp i|) 10 t
  --> c : |∑ j ∈ range 2, dco j * boys 1 ((Rr * t) ^ 2 / (Numerics.ae + da j)) - ∑ k ∈ range 10, gp k * t ^ k| + (… - ev (fun x => |gp x|) 10 t) + … ≤ 1e-5
  --> t0 : 0 ≤ t
  have ⟨y1, y2⟩ := abs_le.1 y
  --> y1 : -3 ≤ ax M x;  y2 : ax M x ≤ 3
  have w1 : (Rr*t)^2 ≤ ‖x‖^2 := by gcongr
  have w2 : ‖x‖^2 ≤ (Rr*t)^2+8.8e-6 := by unfold Rr at *; /-> h : ‖x‖ < 2.95;  R : 0 < 2.95;  a : 2.95 * t ≤ ‖x‖;  b : ‖x‖ ≤ 2.95 * (t + 1 / 2000000);  e : |ev gp 10 (‖x‖ / 2.95) - ev gp 10 t| ≤ …;  c : |∑ j ∈ range 2, dco j * boys 1 ((2.95 * t) ^ 2 / (Numerics.ae + da j)) - ∑ k ∈ range 10, gp k * t ^ k| + … + … ≤ 1e-5;  w1 : (2.95 * t) ^ 2 ≤ ‖x‖ ^ 2  ⊢ ‖x‖ ^ 2 ≤ (2.95 * t) ^ 2 + 88e-7 -/ nlinarith
  have J (j) (hj : j ∈ range 2) : |∑ s ∈ range 2, dq j * (-1)^s * gg (Numerics.ae+da j) (‖x+NN A-DP (3*A+M) s‖^2) - ax M x * (dco j * boys 1 ((Rr*t)^2/(Numerics.ae+da j)))| ≤ 3 * (|dco j| * (9e-6/(Numerics.ae+da j))) := by
    have p : 0 < Numerics.ae+da j := by linarith [ae1, f_dip.1 j (rlt hj)]
    unfold dco; generalize Numerics.ae+da j = α at *
    --> α : ℝ;  p : 0 < α
    --> ⊢ |∑ s ∈ range 2, dq j * (-1) ^ s * gg α (‖x + NN A - DP (3 * A + M) s‖ ^ 2) - ax M x * (dq j * (2 / √Real.pi / √α) * 4e-8 / α * boys 1 ((Rr * t) ^ 2 / α))| ≤ 3 * (|dq j * (2 / √Real.pi / √α) * 4e-8 / α| * (9e-6 / α))
    have k (s) (l : s < 2) : |‖x+NN A-DP (3*A+M) s‖^2/α - (Rr*t)^2/α| ≤ 9e-6/α := by
      rw [← sub_div, abs_div, abs_of_pos p, n]; gcongr; rw [abs_le]; /-> ⊢ -9e-6 ≤ ‖x‖ ^ 2 - 2 * ((-1) ^ s * 1e-8) * ax M x + ((-1) ^ s * 1e-8) ^ 2 - (Rr * t) ^ 2 ∧ ‖x‖ ^ 2 - 2 * ((-1) ^ s * 1e-8) * ax M x + ((-1) ^ s * 1e-8) ^ 2 - (Rr * t) ^ 2 ≤ 9e-6 -/ interval_cases s <;> constructor <;> linarith
    have := absmul (le_refl |dq j*(2/√Real.pi/√α)|) (boym (by positivity) (by positivity) (by positivity) (k 0 (by omega)) (k 1 (by omega)))
    --> this : |dq j * (2 / √Real.pi / √α) * (boys 0 (‖x + NN A - DP (3 * A + M) 0‖ ^ 2 / α) + ‖x + NN A - DP (3 * A + M) 0‖ ^ 2 / α * boys 1 ((Rr * t) ^ 2 / α) - (boys 0 (‖x + NN A - DP (3 * A + M) 1‖ ^ 2 / α) + ‖x + NN A - DP (3 * A + M) 1‖ ^ 2 / α * boys 1 ((Rr * t) ^ 2 / α)))| ≤ |dq j * (2 / √Real.pi / √α)| * (9e-6 / α * |‖x + NN A - DP (3 * A + M) 0‖ ^ 2 / α - ‖x + NN A - DP (3 * A + M) 1‖ ^ 2 / α|)
    refine le_trans (le_of_eq (congrArg _ ?_)) (this.trans (le_trans (le_of_eq ?_) (mul_le_mul_of_nonneg_right y (by positivity))))
    --> ⊢ … = dq j * (2 / √Real.pi / √α) * (boys 0 (‖x + NN A - DP (3 * A + M) 0‖ ^ 2 / α) + ‖x + NN A - DP (3 * A + M) 0‖ ^ 2 / α * boys 1 ((Rr * t) ^ 2 / α) - (boys 0 (‖x + NN A - DP (3 * A + M) 1‖ ^ 2 / α) + ‖x + NN A - DP (3 * A + M) 1‖ ^ 2 / α * boys 1 ((Rr * t) ^ 2 / α)))
    · simp only [sum_range_succ, sum_range_zero, gg, n]; ring
    --> ⊢ |dq j * (2 / √Real.pi / √α)| * (9e-6 / α * |‖x + NN A - DP (3 * A + M) 0‖ ^ 2 / α - ‖x + NN A - DP (3 * A + M) 1‖ ^ 2 / α|) = |ax M x| * …
    · rw [mul_comm (9e-6/α), ← mul_assoc, ← mul_assoc, ← abs_mul, ← abs_mul, ← abs_neg, n, n]; congr 2; /-> ⊢ -(dq j * (2 / √Real.pi / √α) * ((‖x‖ ^ 2 - 2 * ((-1) ^ 0 * 1e-8) * ax M x + ((-1) ^ 0 * 1e-8) ^ 2) / α - (‖x‖ ^ 2 - 2 * ((-1) ^ 1 * 1e-8) * ax M x + ((-1) ^ 1 * 1e-8) ^ 2) / α)) = ax M x * (dq j * (2 / √Real.pi / √α) * 4e-8 / α) -/ ring
  have J := (abs_sum_le_sum_abs _ _).trans (sum_le_sum J); rw [sum_sub_distrib, ← mul_sum, ← mul_sum] at J
  --> J : |∑ x_1 ∈ range 2, ∑ s ∈ range 2, dq x_1 * (-1) ^ s * gg (Numerics.ae + da x_1) (‖x + NN A - DP (3 * A + M) s‖ ^ 2) - ax M x * ∑ i ∈ range 2, dco i * boys 1 ((Rr * t) ^ 2 / (Numerics.ae + da i))| ≤ 3 * ∑ i ∈ range 2, |dco i| * (9e-6 / (Numerics.ae + da i))
  rw [abs_sub_comm] at e
  --> e : |ev gp 10 t - ev gp 10 (‖x‖ / Rr)| ≤ ev (fun i => |gp i|) 10 ((↑i + 1) / 2000000) - ev (fun i => |gp i|) 10 t
  have K := absmul y ((abs_sub_le (∑ j ∈ range 2, dco j * boys 1 ((Rr*t)^2/(Numerics.ae+da j))) _ _).trans (add_le_add le_rfl e)); rw [mul_sub] at K
  --> K : |ax M x * ∑ j ∈ range 2, dco j * boys 1 ((Rr * t) ^ 2 / (Numerics.ae + da j)) - ax M x * ev gp 10 (‖x‖ / Rr)| ≤ 3 * (|∑ j ∈ range 2, dco j * boys 1 ((Rr * t) ^ 2 / (Numerics.ae + da j)) - ev gp 10 t| + (ev (fun i => |gp i|) 10 ((↑i + 1) / 2000000) - ev (fun i => |gp i|) 10 t))
  refine (abs_sub_le _ _ _).trans ((add_le_add J K).trans ?_)
  --> ⊢ 3 * ∑ i ∈ range 2, |dco i| * (9e-6 / (Numerics.ae + da i)) + 3 * (|∑ j ∈ range 2, dco j * boys 1 ((Rr * t) ^ 2 / (Numerics.ae + da j)) - ev gp 10 t| + (ev (fun i => |gp i|) 10 ((↑i + 1) / 2000000) - ev (fun i => |gp i|) 10 t)) ≤ 3e-5
  simp only [ev] at c ⊢; /-> c : … + (∑ x ∈ range 10, |gp x| * ((↑i + 1) / 2000000) ^ x - ∑ x ∈ range 10, |gp x| * t ^ x) + … ≤ 1e-5  ⊢ … + 3 * (|… - ∑ i ∈ range 10, gp i * t ^ i| + (∑ x ∈ range 10, |gp x| * ((↑i + 1) / 2000000) ^ x - ∑ x ∈ range 10, |gp x| * t ^ x)) ≤ 3e-5 -/ linarith
end Ons
section Cert
theorem bsum {n : ℕ} {f : ℕ → ℝ} {B : ℝ} (N : ℕ) (l : n ≤ N) (h : ∀ i < n, |f i| ≤ B) (b : 0 ≤ B := by positivity) : |∑ i ∈ range n, f i| ≤ N*B :=
  (abs_sum_le_sum_abs _ _).trans ((sum_le_card_nsmul _ _ B fun i k => h i (rlt k)).trans (by simp; /-> ⊢ ↑n * B ≤ ↑N * B -/ gcongr))
theorem bqf {n : ℕ} {g : ℕ → ℕ → ℝ} {K L : ℕ → ℕ → ℕ → ℕ → ℝ} {A B : ℝ} (l : n ≤ 1000) (h : ∀ p < n, ∀ q < n, |g p q| ≤ A) (k : ∀ p < n, ∀ q < n, ∀ r < n, ∀ s < n, |K p q r s - L p q r s| ≤ B) (a : 0 ≤ A) (b : 0 ≤ B) : qf (range n) g K - qf (range n) g L ≤ 1e12*A^2*B := by
  simp only [qf, ← sum_sub_distrib, ← mul_sub]
  --> ⊢ ∑ x ∈ range n, ∑ x_1 ∈ range n, ∑ x_2 ∈ range n, ∑ x_3 ∈ range n, g x x_1 * g x_2 x_3 * (K x x_1 x_2 x_3 - L x x_1 x_2 x_3) ≤ 1e12 * A ^ 2 * B
  exact (le_of_abs_le (bsum _ l fun p hp => bsum _ l fun q hq => bsum _ l fun r hr => bsum _ l fun s hs => absmul (absmul (h p hp q hq) (h r hr s hs)) (k p hp q hq r hr s hs))).trans_eq (by push_cast; /-> ⊢ 1000 * (1000 * (1000 * (1000 * (A * A * B)))) = 1e12 * A ^ 2 * B -/ ring)
theorem bif' {c : Prop} [Decidable c] {x B : ℝ} (h : |x| ≤ B) : |if c then 0 else x| ≤ B := by split_ifs; simpa using (abs_nonneg _).trans h; /-> h✝ : ¬c  ⊢ |x| ≤ B -/ exact h
theorem dMb {g} (h : g < 30) : dM g ≤ 29 := by unfold dM; /-> ⊢ 2 * (g / 2) + 1 ≤ 29 -/ omega
notation "PP" => Finset.range (no 0)
notation "SS" => Finset.range (ns 0)
variable [FF]
theorem AAe (g p q r s) : AA g p q r s = ∑ M ∈ range (dM g), CC g p q M * CC g r s M := ifz (by rintro (h|h) <;> simp [CC, h])
theorem XXe (y g a b c d) : XX y g a b c d = ∑ k ∈ range (rk y g), Fv y g a b k * Fv y g c d k := by
  by_cases h : row y g a b = 0 <;> by_cases k : row y g c d = 0 <;> simp [XX, Fv, XT, XD, h, k]
theorem f_Zpsd (g) (h : g < 30) : 0 ≤ dlt g ∧ psd (sz g) fun i j => XX 4 g (s1 g i) (s2 g i) (s1 g j) (s2 g j) + dlt g * dl (s1 g i) (s1 g j) * dl (s2 g i) (s2 g j) - Zr g (s1 g i) (s2 g i) (s1 g j) (s2 g j) := by
  have := f_Zpsd6 (g/6) (by omega) (g%6) (by omega); rwa [Nat.div_add_mod'] at this
theorem shl {p} (h : p < no 0) : sh 0 p < ns 0 := (f_sh 0 two_pos p h).1
theorem lsl {a} (h : a < ns 0) : ls 0 a < 8 := (f_ix 0 two_pos a h).1
theorem dlb {a} (h : a < ns 0) : 2*ls 0 a+1 ≤ 15 := by have := lsl h; /-> this : ls 0 a < 8 -/ omega
theorem ag0 {p} (h : p < no 0) : al (ag 0 p) = ls 0 (sh 0 p) := (agl two_pos h).1
theorem ag1 {p} (h : p < no 0) : ag 0 p < 64 := (agl two_pos h).2
theorem ixl {a m} (h : a < ns 0) (k : m < 2*ls 0 a+1) : ix 0 a m < no 0 ∧ sh 0 (ix 0 a m) = a ∧ ag 0 (ix 0 a m) = ls 0 a*ls 0 a+m := by simp [ag, (f_ix 0 two_pos a h).2 m k]
theorem rowm {y g a b} (hy : y < 4) (hg : g < 30) (ha : a < ns 0) (hb : b < ns 0) (h : msk a b = 0) : row y g a b = 0 := by have := ((f_Fv y (by omega) g hg).2 a ha b hb).1; /-> this : row y g a b = 0 ∨ ok g (ls 0 a) (ls 0 b) ≠ 0 ∧ (y = 4 ∨ msk a b ≠ 0) -/ omega
theorem Fb {y g a b k} (hy : y < 5) (hg : g < 30) (ha : a < ns 0) (hb : b < ns 0) (h : k < rk y g) : |Fv y g a b k| ≤ 100 := ((f_Fv y hy g hg).2 a ha b hb).2 k h
theorem Cb {g p q M} (hg : g < 30) (hp : p < 64) (hq : q < 64) (h : M < dM g) : |CC g p q M| ≤ 10 := (f_CC g hg p hp q hq M (h.trans_le (dMb hg))).1
def lif (X : ℕ → ℕ → ℕ → ℕ → ℕ → ℝ) (p q r s : ℕ) := ∑ g ∈ range 30, X g (sh 0 p) (sh 0 q) (sh 0 r) (sh 0 s) * AA g (ag 0 p) (ag 0 q) (ag 0 r) (ag 0 s)
def yy (z : ℕ → ℕ → ℝ) (g M a b : ℕ) := ∑ m ∈ range (2*ls 0 a+1), ∑ n ∈ range (2*ls 0 b+1), CC g (ls 0 a*ls 0 a+m) (ls 0 b*ls 0 b+n) M * z (ix 0 a m) (ix 0 b n)
theorem flatI (F : ℕ → ℝ) : ∑ p ∈ PP, F p = ∑ a ∈ SS, ∑ m ∈ range (2*ls 0 a+1), F (ix 0 a m) := by
  simpa +contextual [ag, f_sh 0 two_pos] using (sum_congr rfl fun p (h : p ∈ PP) => by simp [ag, f_sh 0 two_pos p (rlt h)] : ∑ p ∈ PP, F p = _).trans (flat two_pos fun a t => F (ix 0 a (t - ls 0 a*ls 0 a)))
theorem flat2 (z g M) (f : ℕ → ℕ → ℝ) : ∑ a ∈ SS, ∑ b ∈ SS, yy z g M a b * f a b = ∑ p ∈ PP, ∑ q ∈ PP, CC g (ag 0 p) (ag 0 q) M * z p q * f (sh 0 p) (sh 0 q) := by
  simp only [flatI, yy, sum_mul]; refine sum_congr rfl fun a ha => scc fun b hb m hm => sum_congr rfl fun n hn => ?_
  --> a : ℕ;  ha : a ∈ SS;  b : ℕ;  hb : b ∈ SS;  m : ℕ;  hm : m ∈ range (2 * ls 0 a + 1);  n : ℕ
  --> hn : n ∈ range (2 * ls 0 b + 1)
  --> ⊢ CC g (ls 0 a * ls 0 a + m) (ls 0 b * ls 0 b + n) M * z (ix 0 a m) (ix 0 b n) * f a b = CC g (ag 0 (ix 0 a m)) (ag 0 (ix 0 b n)) M * z (ix 0 a m) (ix 0 b n) * f (sh 0 (ix 0 a m)) (sh 0 (ix 0 b n))
  simp only [ixl (rlt ha) (rlt hm), ixl (rlt hb) (rlt hn)]
theorem qf2 (P z K) : qf P z K = ∑ a ∈ P, ∑ b ∈ P, z a b * ∑ c ∈ P, ∑ d ∈ P, z c d * K a b c d := by simp only [qf, mul_sum, mul_assoc]
theorem qlif (z X) : qf PP z (lif X) = ∑ g ∈ range 30, ∑ M ∈ range (dM g), qf SS (yy z g M) (X g) := by
  simp only [qf2, flat2]; simp only [lif, AAe, mul_sum]; rw [← in4]; sc; rw [← in4]; sc; sc; sc; sc; sc; ring
def Zf (p q r s : ℕ) := LL 0 p q r s + LL 1 p r s q + LL 3 p r s q - LL 2 p r s q - LL 2 p s r q - LL 2 q r s p
section
variable {p q r s : ℕ} (hp : p < no 0) (hq : q < no 0) (hr : r < no 0) (h4 : s < no 0)
include hp hq hr h4
theorem LLe {y} (hy : y < 4) : LL y p q r s = lif (XX y) p q r s := ifz fun h => sum_eq_zero fun g hg => by
  --> ⊢ XX y g (sh 0 p) (sh 0 q) (sh 0 r) (sh 0 s) * AA g (ag 0 p) (ag 0 q) (ag 0 r) (ag 0 s) = 0
  rcases h with h|h; simp [XX, rowm hy (rlt hg) (shl hp) (shl hq) h]; /-> h : msk (sh 0 r) (sh 0 s) = 0 -/ simp [XX, rowm hy (rlt hg) (shl hr) (shl h4) h]
theorem panda {y} (hy : y < 4) : |LL y p r s q - lif (Pan y) p q r s| ≤ 1e-100 := by
  have e := f_aerr _ (ag1 hp) _ (ag1 hq) _ (ag1 hr) _ (ag1 h4)
  --> e : aerr (ag 0 p) (ag 0 q) (ag 0 r) (ag 0 s) ≤ eps
  have e := fun K (h : K < 30) => (single_le_sum (fun _ _ => abs_nonneg _) (mem_range.2 h)).trans ((le_add_of_nonneg_right (sum_nonneg fun _ _ => abs_nonneg _)).trans e)
  --> e : ∀ K < 30, |AA K (ag 0 p) (ag 0 r) (ag 0 s) (ag 0 q) - if ok K (al (ag 0 p)) (al (ag 0 r)) = 0 ∨ ok K (al (ag 0 s)) (al (ag 0 q)) = 0 then 0 else ∑ g ∈ range 30, TP K g (al (ag 0 p)) (al (ag 0 q)) (al (ag 0 r)) (al (ag 0 s)) * (fun g => AA g (ag 0 p) (ag 0 q) (ag 0 r) (ag 0 s)) g| ≤ eps
  simp only [ag0 hp, ag0 hq, ag0 hr, ag0 h4, eps] at e
  --> e : ∀ K < 30, |… - if ok K (ls 0 (sh 0 p)) (ls 0 (sh 0 r)) = 0 ∨ ok K (ls 0 (sh 0 s)) (ls 0 (sh 0 q)) = 0 then 0 else ∑ x ∈ range 30, TP K x (ls 0 (sh 0 p)) (ls 0 (sh 0 q)) (ls 0 (sh 0 r)) (ls 0 (sh 0 s)) * AA x (ag 0 p) (ag 0 q) (ag 0 r) (ag 0 s)| ≤ 1e-150
  have b (K) (h : K < 30) := bsum _ (f_Fv y (by omega) K h).1 fun k hk => absmul (Fb (by omega) h (shl hp) (shl hr) hk) (Fb (by omega) h (shl h4) (shl hq) hk)
  --> b : ∀ K < 30, |∑ i ∈ range (rk y K), Fv y K (sh 0 p) (sh 0 r) i * Fv y K (sh 0 s) (sh 0 q) i| ≤ ↑1000 * (100 * 100)
  simp only [← XXe] at b
  --> b : ∀ K < 30, |XX y K (sh 0 p) (sh 0 r) (sh 0 s) (sh 0 q)| ≤ ↑1000 * (100 * 100)
  unfold LL lif Pan; split_ifs; /-> h✝ : msk (sh 0 p) (sh 0 r) = 0 ∨ msk (sh 0 s) (sh 0 q) = 0  ⊢ |0 - ∑ x ∈ range 30, 0 * AA x (ag 0 p) (ag 0 q) (ag 0 r) (ag 0 s)| ≤ 1e-100 -/ norm_num
  --> h✝ : ¬(msk (sh 0 p) (sh 0 r) = 0 ∨ msk (sh 0 s) (sh 0 q) = 0)
  --> ⊢ |∑ g ∈ range 30, XX y g (sh 0 p) (sh 0 r) (sh 0 s) (sh 0 q) * AA g (ag 0 p) (ag 0 r) (ag 0 s) (ag 0 q) - ∑ x ∈ range 30, (∑ K ∈ range 30, if ok K (ls 0 (sh 0 p)) (ls 0 (sh 0 r)) = 0 ∨ ok K (ls 0 (sh 0 s)) (ls 0 (sh 0 q)) = 0 then 0 else XX y K (sh 0 p) (sh 0 r) (sh 0 s) (sh 0 q) * TP K x (ls 0 (sh 0 p)) (ls 0 (sh 0 q)) (ls 0 (sh 0 r)) (ls 0 (sh 0 s))) * AA x (ag 0 p) (ag 0 q) (ag 0 r) (ag 0 s)| ≤ 1e-100
  refine le_trans (le_of_eq (congrArg _ ?_)) ((bsum 30 le_rfl fun K h => absmul (b K h) (e K h)).trans (by norm_num))
  --> ⊢ … = ∑ i ∈ range 30, XX y i (sh 0 p) (sh 0 r) (sh 0 s) (sh 0 q) * (AA i (ag 0 p) (ag 0 r) (ag 0 s) (ag 0 q) - if ok i (ls 0 (sh 0 p)) (ls 0 (sh 0 r)) = 0 ∨ ok i (ls 0 (sh 0 s)) (ls 0 (sh 0 q)) = 0 then 0 else ∑ x ∈ range 30, TP i x (ls 0 (sh 0 p)) (ls 0 (sh 0 q)) (ls 0 (sh 0 r)) (ls 0 (sh 0 s)) * AA x (ag 0 p) (ag 0 q) (ag 0 r) (ag 0 s))
  simp only [mul_sub, sum_sub_distrib, sum_mul]; congr 1; rw [sum_comm]; sc; /-> x✝ : x✝¹ ∈ range 30  ⊢ (long) -/ split_ifs <;> simp [mul_sum, mul_assoc]
theorem Zfe : |Zf p q r s - lif Zr p q r s| ≤ 1e-99 := by
  have e : lif Zr p q r s = lif (XX 0) p q r s + lif (Pan 1) p q r s + lif (Pan 3) p q r s - lif (Pan 2) p q r s - lif (Pan 2) p q s r - lif (Pan 2) q p r s := by
    simp only [lif, mul_sum, ← sum_add_distrib, ← sum_sub_distrib]; refine sum_congr rfl fun g hg => ?_
    --> g : ℕ;  hg : g ∈ range 30  ⊢ (long)
    have : AA g (ag 0 p) (ag 0 q) (ag 0 s) (ag 0 r) = ph g (ls 0 (sh 0 r)) (ls 0 (sh 0 s)) * AA g (ag 0 p) (ag 0 q) (ag 0 r) (ag 0 s) := by
      simp only [AAe, mul_sum]; refine sum_congr rfl fun M hM => ?_
      --> M : ℕ;  hM : M ∈ range (dM g)
      --> ⊢ CC g (ag 0 p) (ag 0 q) M * CC g (ag 0 s) (ag 0 r) M = … * (CC g (ag 0 p) (ag 0 q) M * CC g (ag 0 r) (ag 0 s) M)
      rw [(f_CC g (rlt hg) _ (ag1 hr) _ (ag1 h4) M ((rlt hM).trans_le (dMb (rlt hg)))).2, ag0 hr, ag0 h4]; /-> ⊢ CC g (ag 0 p) (ag 0 q) M * (… * CC g (ag 0 r) (ag 0 s) M) = ph g (ls 0 (sh 0 r)) (ls 0 (sh 0 s)) * … -/ ring
    have t2 : AA g (ag 0 q) (ag 0 p) (ag 0 r) (ag 0 s) = ph g (ls 0 (sh 0 p)) (ls 0 (sh 0 q)) * AA g (ag 0 p) (ag 0 q) (ag 0 r) (ag 0 s) := by
      simp only [AAe, mul_sum]; refine sum_congr rfl fun M hM => ?_
      --> M : ℕ;  hM : M ∈ range (dM g)
      --> ⊢ CC g (ag 0 q) (ag 0 p) M * CC g (ag 0 r) (ag 0 s) M = … * (CC g (ag 0 p) (ag 0 q) M * CC g (ag 0 r) (ag 0 s) M)
      rw [(f_CC g (rlt hg) _ (ag1 hp) _ (ag1 hq) M ((rlt hM).trans_le (dMb (rlt hg)))).2, ag0 hp, ag0 hq]; /-> ⊢ … * CC g (ag 0 p) (ag 0 q) M * CC g (ag 0 r) (ag 0 s) M = ph g (ls 0 (sh 0 p)) (ls 0 (sh 0 q)) * … -/ ring
    rw [this, t2, Zr]; split_ifs with h
    --> h : ok g (ls 0 (sh 0 p)) (ls 0 (sh 0 q)) = 0 ∨ ok g (ls 0 (sh 0 r)) (ls 0 (sh 0 s)) = 0  ⊢ (long)
    · simp [AA, ag0 hp, ag0 hq, ag0 hr, ag0 h4, h]
    --> h : ¬(ok g (ls 0 (sh 0 p)) (ls 0 (sh 0 q)) = 0 ∨ ok g (ls 0 (sh 0 r)) (ls 0 (sh 0 s)) = 0)  ⊢ (long)
    · ring
  have ⟨_,_⟩ := abs_le.1 (panda hp hq hr h4 (y := 1) (by omega)); have ⟨_,_⟩ := abs_le.1 (panda hp hq hr h4 (y := 2) (by omega))
  --> left✝¹ : -1e-100 ≤ LL 1 p r s q - lif (Pan 1) p q r s
  --> right✝¹ : LL 1 p r s q - lif (Pan 1) p q r s ≤ 1e-100
  --> left✝ : -1e-100 ≤ LL 2 p r s q - lif (Pan 2) p q r s
  --> right✝ : LL 2 p r s q - lif (Pan 2) p q r s ≤ 1e-100
  have ⟨_,_⟩ := abs_le.1 (panda hp hq hr h4 (y := 3) (by omega)); have ⟨_,_⟩ := abs_le.1 (panda hp hq h4 hr (y := 2) (by omega))
  --> left✝¹ : -1e-100 ≤ LL 3 p r s q - lif (Pan 3) p q r s
  --> right✝¹ : LL 3 p r s q - lif (Pan 3) p q r s ≤ 1e-100
  --> left✝ : -1e-100 ≤ LL 2 p s r q - lif (Pan 2) p q s r
  --> right✝ : LL 2 p s r q - lif (Pan 2) p q s r ≤ 1e-100
  have ⟨_,_⟩ := abs_le.1 (panda hq hp hr h4 (y := 2) (by omega))
  --> left✝ : -1e-100 ≤ LL 2 q r s p - lif (Pan 2) q p r s
  --> right✝ : LL 2 q r s p - lif (Pan 2) q p r s ≤ 1e-100
  rw [e, Zf, LLe hp hq hr h4 (by omega), abs_le]; constructor <;> linarith
end
theorem Rkb {k a c b d} (hk : k < 15) (ha : a < ns 0) (hc : c < ns 0) (hb : b < ns 0) (hd : d < ns 0) : |Rk 0 k a c b d| ≤ 1e70 :=
  (bsum 79 le_rfl fun e h => absmul (f_Rb a ha c hc e h).1 ((f_Rb b hb d hd e h).2 k hk)).trans (by norm_num)
theorem VVa (p) (hp : p < no 0) (q) (hq : q < no 0) (r) (hr : r < no 0) (s) (h4 : s < no 0) : |VV 0 p q r s - lif RB p q r s| ≤ 1e-78 := by
  have e := f_aerr _ (ag1 hp) _ (ag1 hq) _ (ag1 hr) _ (ag1 h4)
  --> e : aerr (ag 0 p) (ag 0 q) (ag 0 r) (ag 0 s) ≤ eps
  have e := fun K (h : K < 15) => (single_le_sum (fun _ _ => abs_nonneg _) (mem_range.2 h)).trans ((le_add_of_nonneg_left (sum_nonneg fun _ _ => abs_nonneg _)).trans e)
  --> e : ∀ K < 15, |(if pl (ag 0 p) (ag 0 r) ≠ pl (ag 0 q) (ag 0 s) then 0 else (2 * ↑K + 1) * ∑ j ∈ range 15, if leg K j = 0 then 0 else leg K j * (fun j => tm j (ag 0 p) (ag 0 r) (ag 0 q) (ag 0 s)) j) - if rok K (al (ag 0 p)) (al (ag 0 q)) (al (ag 0 r)) (al (ag 0 s)) = 0 then 0 else ∑ g ∈ range 30, TR K g (al (ag 0 p)) (al (ag 0 q)) (al (ag 0 r)) (al (ag 0 s)) * (fun g => AA g (ag 0 p) (ag 0 q) (ag 0 r) (ag 0 s)) g| ≤ eps
  simp only [ag0 hp, ag0 hq, ag0 hr, ag0 h4, eps] at e
  --> e : ∀ K < 15, |(if … then 0 else (2 * ↑K + 1) * ∑ x ∈ range 15, if leg K x = 0 then 0 else leg K x * tm x (ag 0 p) (ag 0 r) (ag 0 q) (ag 0 s)) - if rok K (ls 0 (sh 0 p)) (ls 0 (sh 0 q)) (ls 0 (sh 0 r)) (ls 0 (sh 0 s)) = 0 then 0 else ∑ x ∈ range 30, TR K x (ls 0 (sh 0 p)) (ls 0 (sh 0 q)) (ls 0 (sh 0 r)) (ls 0 (sh 0 s)) * AA x (ag 0 p) (ag 0 q) (ag 0 r) (ag 0 s)| ≤ 1e-150
  refine le_trans (le_of_eq (congrArg _ ?_)) ((bsum 15 le_rfl fun K h => absmul (Rkb h (shl hp) (shl hr) (shl hq) (shl h4)) (e K h)).trans (by norm_num))
  simp only [mul_sub, sum_sub_distrib, lif, RB, sum_mul]; congr 1; rw [sum_comm]; sc; /-> x✝ : x✝¹ ∈ range 15  ⊢ (long) -/ split_ifs <;> simp [mul_sum, mul_assoc]
theorem Zq {g : ℕ} (hg : g < 30) (w : ℕ → ℕ → ℝ) : qf SS w (Zr g) ≤ ∑ k ∈ range (rk 4 g), (∑ a ∈ SS, ∑ b ∈ SS, w a b * Fv 4 g a b k)^2 + ∑ a ∈ SS, ∑ b ∈ SS, if row 4 g a b = 0 then 0 else dlt g * w a b^2 := by
  have R (a b) (ha : a ∈ SS) (hb : b ∈ SS) := (f_row g hg a (rlt ha) b (rlt hb)).resolve_left
  --> R : ∀ (a b : ℕ), a ∈ SS → b ∈ SS → ¬row 4 g a b = 0 → row 4 g a b - 1 < sz g ∧ s1 g (row 4 g a b - 1) = a ∧ s2 g (row 4 g a b - 1) = b
  have p := psd_pull (f_Zpsd g hg).2 ((SS ×ˢ SS).filter fun x => row 4 g x.1 x.2 ≠ 0) (fun x => row 4 g x.1 x.2 - 1) (fun x h => by simp only [mem_filter, mem_product] at h; exact (R _ _ h.1.1 h.1.2 h.2).1) (fun x => w x.1 x.2)
  have e : ∑ k ∈ range (rk 4 g), (∑ a ∈ SS, ∑ b ∈ SS, w a b * Fv 4 g a b k)^2 = qf SS w (XX 4 g) := by
    simp only [pow_two, sum_mul]; simp only [qf, XXe, mul_sum]; rw [in4]; sc; sc; sc; sc; sc; /-> x✝⁸ : x✝⁹ ∈ SS;  x✝⁶ : x✝⁷ ∈ SS;  x✝⁴ : x✝⁵ ∈ SS;  x✝² : x✝³ ∈ SS;  x✝ : x✝¹ ∈ range (rk 4 g)  ⊢ w x✝⁹ x✝⁷ * Fv 4 g x✝⁹ x✝⁷ x✝¹ * (w x✝⁵ x✝³ * Fv 4 g x✝⁵ x✝³ x✝¹) = w x✝⁹ x✝⁷ * w x✝⁵ x✝³ * (Fv 4 g x✝⁹ x✝⁷ x✝¹ * Fv 4 g x✝⁵ x✝³ x✝¹) -/ ring
  rw [e, ← sub_nonneg]; refine p.trans_eq ?_
  simp only [sum_filter, sum_product, qf, ← sum_add_distrib, ← sum_sub_distrib]
  refine sum_congr rfl fun a ha => sum_congr rfl fun b hb => ?_
  --> a : ℕ;  ha : a ∈ SS;  b : ℕ;  hb : b ∈ SS  ⊢ (long)
  have Z (c d) (hc : c ∈ SS) (hd : d ∈ SS) := (f_Zoff a (rlt ha) b (rlt hb) g hg c (rlt hc) d (rlt hd)).resolve_left
  --> Z : ∀ (c d : ℕ), c ∈ SS → d ∈ SS → ¬(row 4 g a b ≠ 0 ∧ row 4 g c d ≠ 0) → Zr g a b c d = 0  ⊢ (long)
  by_cases h : row 4 g a b = 0
  --> h : row 4 g a b = 0  ⊢ (long)
  · simp only [h, ne_eq, not_true_eq_false, if_false, if_true, XX, true_or, mul_zero, sum_const_zero]
    --> ⊢ 0 = 0 + 0 - ∑ r ∈ SS, ∑ s ∈ SS, w a b * w r s * Zr g a b r s
    rw [sum_eq_zero fun c hc => sum_eq_zero fun d hd => by rw [Z c d hc hd (by tauto), mul_zero]]; /-> ⊢ 0 = 0 + 0 - 0 -/ simp
  --> h : ¬row 4 g a b = 0  ⊢ (long)
  rw [if_pos h, if_neg h, show dlt g * w a b^2 = ∑ c ∈ SS, ∑ d ∈ SS, dl a c * dl b d * (dlt g * w a b * w c d) by simp [dle, rlt ha, rlt hb]; /-> ⊢ dlt g * w a b ^ 2 = dlt g * w a b * w a b -/ ring]
  simp only [← sum_add_distrib, ← sum_sub_distrib]; refine sum_congr rfl fun c hc => sum_congr rfl fun d hd => ?_
  --> c : ℕ;  hc : c ∈ SS;  d : ℕ;  hd : d ∈ SS  ⊢ (long)
  by_cases k : row 4 g c d = 0
  --> k : row 4 g c d = 0  ⊢ (long)
  · have : dl a c * dl b d = 0 := by simp only [dle]; /-> ⊢ ((if a = c then 1 else 0) * if b = d then 1 else 0) = 0 -/ grind
    rw [this, Z c d hc hd (by tauto)]; simp [k, XX]
  --> k : ¬row 4 g c d = 0  ⊢ (long)
  rw [if_pos k]; simp only [R a b ha hb h, R c d hc hd k]; /-> ⊢ w a b * (XX 4 g a b c d + dlt g * dl a c * dl b d - Zr g a b c d) * w c d = w a b * w c d * XX 4 g a b c d + dl a c * dl b d * (dlt g * w a b * w c d) - w a b * w c d * Zr g a b c d -/ ring
theorem RFs {g : ℕ} (hg : g < 30) (f : ℕ → ℝ) (k : ℕ) : ∑ j ∈ range (sz g), f j * Fr (rb 4 g+(j+1)) k = ∑ c ∈ SS, ∑ d ∈ SS, if row 4 g c d = 0 then 0 else f (row 4 g c d-1) * Fv 4 g c d k := by
  have R (a b) (ha : a ∈ SS) (hb : b ∈ SS) := (f_row g hg a (rlt ha) b (rlt hb)).resolve_left
  --> R : ∀ (a b : ℕ), a ∈ SS → b ∈ SS → ¬row 4 g a b = 0 → row 4 g a b - 1 < sz g ∧ s1 g (row 4 g a b - 1) = a ∧ s2 g (row 4 g a b - 1) = b
  have I (j) (h : j ∈ range (sz g)) := f_rowi g hg j (rlt h)
  --> I : ∀ j ∈ range (sz g), s1 g j < ns 0 ∧ s2 g j < ns 0 ∧ row 4 g (s1 g j) (s2 g j) = j + 1
  rw [← sum_product']
  --> ⊢ … = ∑ x ∈ SS ×ˢ SS, if row 4 g x.1 x.2 = 0 then 0 else f (row 4 g x.1 x.2 - 1) * Fv 4 g x.1 x.2 k
  refine sum_of_injOn (fun j => (s1 g j, s2 g j)) (fun i hi j hj e => ?_) (fun j h => ?_) (fun x h n => ?_) (fun j h => ?_)
  --> i : ℕ;  hi : i ∈ ↑(range (sz g));  j : ℕ;  hj : j ∈ ↑(range (sz g))
  --> e : (fun j => (s1 g j, s2 g j)) i = (fun j => (s1 g j, s2 g j)) j  ⊢ i = j
  · have a := (I i hi).2.2; have b := (I j hj).2.2; simp only [Prod.mk.injEq] at e; rw [e.1, e.2] at a; /-> a : row 4 g (s1 g j) (s2 g j) = i + 1;  b : row 4 g (s1 g j) (s2 g j) = j + 1;  e : s1 g i = s1 g j ∧ s2 g i = s2 g j -/ omega
  --> j : ℕ;  h : j ∈ ↑(range (sz g))  ⊢ (fun j => (s1 g j, s2 g j)) j ∈ ↑(SS ×ˢ SS)
  · exact mem_coe.2 (mem_product.2 ⟨mem_range.2 (I j h).1, mem_range.2 (I j h).2.1⟩)
  --> x : ℕ × ℕ;  h : x ∈ SS ×ˢ SS;  n : x ∉ (fun j => (s1 g j, s2 g j)) '' ↑(range (sz g))
  --> ⊢ (if row 4 g x.1 x.2 = 0 then 0 else f (row 4 g x.1 x.2 - 1) * Fv 4 g x.1 x.2 k) = 0
  · refine if_pos (by_contra fun z => n ?_)
    --> z : ¬row 4 g x.1 x.2 = 0  ⊢ x ∈ (fun j => (s1 g j, s2 g j)) '' ↑(range (sz g))
    have ⟨a, b, c⟩ := R _ _ (mem_product.1 h).1 (mem_product.1 h).2 z
    --> a : row 4 g x.1 x.2 - 1 < sz g;  b : s1 g (row 4 g x.1 x.2 - 1) = x.1
    --> c : s2 g (row 4 g x.1 x.2 - 1) = x.2
    exact ⟨_, mem_coe.2 (mem_range.2 a), Prod.ext b c⟩
  --> j : ℕ;  h : j ∈ range (sz g)
  --> ⊢ f j * Fr (rb 4 g + (j + 1)) k = if row 4 g (s1 g j, s2 g j).1 (s1 g j, s2 g j).2 = 0 then 0 else f (row 4 g (s1 g j, s2 g j).1 (s1 g j, s2 g j).2 - 1) * Fv 4 g (s1 g j, s2 g j).1 (s1 g j, s2 g j).2 k
  · simp [Fv, (I j h).2.2]
theorem Rq {g} (hg : g < 30) (e : ℕ → ℝ) : qf SS (fun a b => ∑ k ∈ range (rk 4 g), e k * Fv 4 g a b k) (RB g) ≤ (∑ k ∈ range (rk 4 g), e k^2)/2 := by
  have R (a b) (ha : a ∈ SS) (hb : b ∈ SS) := (f_row g hg a (rlt ha) b (rlt hb)).resolve_left
  --> R : ∀ (a b : ℕ), a ∈ SS → b ∈ SS → ¬row 4 g a b = 0 → row 4 g a b - 1 < sz g ∧ s1 g (row 4 g a b - 1) = a ∧ s2 g (row 4 g a b - 1) = b
  have p := f_FRF6 (g/6) (by omega) (g%6) (by omega) e; rw [Nat.div_add_mod'] at p; simp only [mul_sub, sub_mul, sum_sub_distrib, sub_nonneg] at p
  --> p : ∑ x ∈ range (rk 4 g), ∑ x_1 ∈ range (rk 4 g), (e x * ∑ a ∈ SS, ∑ b ∈ SS, if row 4 g a b = 0 then 0 else Fv 4 g a b x * RF (ro g + (row 4 g a b - 1)) x_1) * e x_1 ≤ ∑ x ∈ range (rk 4 g), ∑ x_1 ∈ range (rk 4 g), e x * (dl x x_1 / 2) * e x_1
  refine le_trans (le_of_eq ?_) (p.trans_eq ?_)
  swap; rw [sum_div]; /-> ⊢ ∑ x ∈ range (rk 4 g), ∑ x_1 ∈ range (rk 4 g), e x * (dl x x_1 / 2) * e x_1 = ∑ i ∈ range (rk 4 g), e i ^ 2 / 2 -/ exact sum_congr rfl fun k h => by simp [dle, ite_div, rlt h]; /-> k : ℕ;  h : k ∈ range (rk 4 g)  ⊢ e k * 2⁻¹ * e k = e k ^ 2 / 2 -/ ring
  --> ⊢ … = ∑ x ∈ range (rk 4 g), ∑ x_1 ∈ range (rk 4 g), (e x * ∑ a ∈ SS, ∑ b ∈ SS, if row 4 g a b = 0 then 0 else Fv 4 g a b x * RF (ro g + (row 4 g a b - 1)) x_1) * e x_1
  simp only [qf, sum_mul_sum]; simp only [sum_mul, mul_sum]; symm; rw [sw22]
  --> ⊢ ∑ c ∈ SS, ∑ d ∈ SS, ∑ a ∈ range (rk 4 g), ∑ b ∈ range (rk 4 g), (e a * if row 4 g c d = 0 then 0 else Fv 4 g c d a * RF (ro g + (row 4 g c d - 1)) b) * e b = ∑ x ∈ SS, ∑ x_1 ∈ SS, ∑ x_2 ∈ SS, ∑ x_3 ∈ SS, ∑ x_4 ∈ range (rk 4 g), ∑ i ∈ range (rk 4 g), e x_4 * Fv 4 g x x_1 x_4 * (e i * Fv 4 g x_2 x_3 i) * RB g x x_1 x_2 x_3
  refine sum_congr rfl fun a ha => sum_congr rfl fun b hb => ?_
  --> a : ℕ;  ha : a ∈ SS;  b : ℕ;  hb : b ∈ SS
  --> ⊢ ∑ a_1 ∈ range (rk 4 g), ∑ b_1 ∈ range (rk 4 g), (e a_1 * if row 4 g a b = 0 then 0 else Fv 4 g a b a_1 * RF (ro g + (row 4 g a b - 1)) b_1) * e b_1 = ∑ x ∈ SS, ∑ x_1 ∈ SS, ∑ x_2 ∈ range (rk 4 g), ∑ i ∈ range (rk 4 g), e x_2 * Fv 4 g a b x_2 * (e i * Fv 4 g x x_1 i) * RB g a b x x_1
  rw [sw22]; refine sum_congr rfl fun k _ => sum_congr rfl fun n hn => ?_
  --> k : ℕ;  x✝ : k ∈ range (rk 4 g);  n : ℕ;  hn : n ∈ range (rk 4 g)
  --> ⊢ (e k * if row 4 g a b = 0 then 0 else Fv 4 g a b k * RF (ro g + (row 4 g a b - 1)) n) * e n = ∑ a_1 ∈ SS, ∑ b_1 ∈ SS, e k * Fv 4 g a b k * (e n * Fv 4 g a_1 b_1 n) * RB g a b a_1 b_1
  split_ifs with h; /-> h : row 4 g a b = 0  ⊢ e k * 0 * e n = ∑ a_1 ∈ SS, ∑ b_1 ∈ SS, e k * Fv 4 g a b k * (e n * Fv 4 g a_1 b_1 n) * RB g a b a_1 b_1 -/ simp [Fv, h]
  --> h : ¬row 4 g a b = 0  ⊢ e k * (Fv 4 g a b k * RF (ro g + (row 4 g a b - 1)) n) * e n = …
  have G := f_rg g hg _ (R a b ha hb h).1
  --> G : rg (ro g + (row 4 g a b - 1)) = g
  rw [RF, G, RFs hg]
  --> ⊢ e k * (Fv 4 g a b k * if rk 4 g ≤ n then 0 else ∑ c ∈ SS, ∑ d ∈ SS, if row 4 g c d = 0 then 0 else RT (ro g + (row 4 g a b - 1)) (row 4 g c d - 1) * Fv 4 g c d n) * e n = …
  simp only [RT, G, (rlt hn).not_ge, if_false, Nat.add_sub_cancel_left, R a b ha hb h, sum_mul, mul_sum]
  --> ⊢ ∑ x ∈ SS, ∑ i ∈ SS, e k * (Fv 4 g a b k * if row 4 g x i = 0 then 0 else (if sz g ≤ row 4 g x i - 1 then 0 else RB g a b (s1 g (row 4 g x i - 1)) (s2 g (row 4 g x i - 1))) * Fv 4 g x i n) * e n = …
  refine sum_congr rfl fun c hc => sum_congr rfl fun d hd => ?_
  --> c : ℕ;  hc : c ∈ SS;  d : ℕ;  hd : d ∈ SS
  --> ⊢ e k * (Fv 4 g a b k * if row 4 g c d = 0 then 0 else (if sz g ≤ row 4 g c d - 1 then 0 else RB g a b (s1 g (row 4 g c d - 1)) (s2 g (row 4 g c d - 1))) * Fv 4 g c d n) * e n = e k * Fv 4 g a b k * (e n * Fv 4 g c d n) * RB g a b c d
  by_cases k : row 4 g c d = 0; /-> x✝ : k✝ ∈ range (rk 4 g);  k : row 4 g c d = 0  ⊢ e k✝ * (Fv 4 g a b k✝ * …) * e n = e k✝ * Fv 4 g a b k✝ * (e n * Fv 4 g c d n) * RB g a b c d -/ simp [Fv, k]
  --> x✝ : k✝ ∈ range (rk 4 g);  k : ¬row 4 g c d = 0
  --> ⊢ e k✝ * (Fv 4 g a b k✝ * …) * e n = e k✝ * Fv 4 g a b k✝ * (e n * Fv 4 g c d n) * RB g a b c d
  simp only [k, R c d hc hd k, (R c d hc hd k).1.not_ge, if_false]; /-> ⊢ e k✝ * (Fv 4 g a b k✝ * (RB g a b c d * Fv 4 g c d n)) * e n = … -/ ring
theorem baz (z : ℕ → ℕ → ℝ) (hz : ∀ p < no 0, ∀ q < no 0, |z p q| ≤ 1) : ∃ x : ℕ → ℕ → ℝ, qf PP z Zf ≤ ∑ p ∈ PP, ∑ q ∈ PP, x p q * z p q - qf PP x (VV 0)/2 + eta2 := by
  have ⟨n1, n2⟩ := f_size
  --> n1 : ns 0 ≤ 100;  n2 : no 0 ≤ 1000
  let η (g M k) := ∑ a ∈ SS, ∑ b ∈ SS, yy z g M a b * Fv 4 g a b k
  let w (g M a b) := ∑ k ∈ range (rk 4 g), 2 * η g M k * Fv 4 g a b k
  let x (p q) := ∑ g ∈ range 30, ∑ M ∈ range (dM g), CC g (ag 0 p) (ag 0 q) M * w g M (sh 0 p) (sh 0 q)
  have b1 {z : ℕ → ℕ → ℝ} {B : ℝ} (B0 : 0 ≤ B) (hz : ∀ p < no 0, ∀ q < no 0, |z p q| ≤ B) {g M a b} (hg : g < 30) (hM : M < dM g) (ha : a < ns 0) (hb : b < ns 0) : |yy z g M a b| ≤ 1e4*B :=
    (bsum _ (dlb ha) fun m hm => bsum _ (dlb hb) fun n hn => absmul (Cb hg (alm _ (lsl ha) m hm).2 (alm _ (lsl hb) n hn).2 hM) (hz _ (ixl ha hm).1 _ (ixl hb hn).1)).trans (by push_cast; /-> hz✝ : ∀ p < no 0, ∀ q < no 0, |z✝ p q| ≤ 1;  B : ℝ;  B0 : 0 ≤ B;  hz : ∀ p < no 0, ∀ q < no 0, |z p q| ≤ B;  g M a b : ℕ;  hg : g < 30;  hM : M < dM g;  ha : a < ns 0;  hb : b < ns 0  ⊢ 15 * (15 * (10 * B)) ≤ 1e4 * B -/ linarith)
  have b2 {g M a b} (hg : g < 30) (hM : M < dM g) (ha : a < ns 0) (hb : b < ns 0) : |w g M a b| ≤ 1e16 :=
    (bsum _ (f_Fv 4 (by omega) g hg).1 fun k hk => absmul (absmul (le_refl |2|) (bsum _ n1 fun a ha => bsum _ n1 fun b hb => absmul (b1 zero_le_one hz hg hM ha hb) (Fb (y := 4) (by omega) hg ha hb hk))) (Fb (y := 4) (by omega) hg ha hb hk)).trans (by norm_num)
  have b3 (p) (hp : p < no 0) (q) (hq : q < no 0) : |x p q| ≤ 1e20 := (bsum 30 le_rfl fun g hg => bsum _ (dMb hg) fun M hM => absmul (Cb hg (ag1 hp) (ag1 hq) hM) (b2 hg hM (shl hp) (shl hq))).trans (by norm_num)
  have b4 {g M a b} (hg : g < 30) (hM : M < dM g) (ha : a < ns 0) (hb : b < ns 0) : |yy x g M a b - w g M a b| ≤ 1e-131 := by
    have O := f_Corth g hg M hM; unfold eps at O
    --> O : ∀ h < 30, ∀ N < dM h, ∀ l < 8, ∀ k < 8, |∑ m ∈ range (2 * l + 1), ∑ n ∈ range (2 * k + 1), CC g (l * l + m) (k * k + n) M * CC h (l * l + m) (k * k + n) N - ↑(if g = h ∧ M = N ∧ ok g l k ≠ 0 then 1 else 0)| ≤ 1e-150
    refine le_trans (le_of_eq (congrArg _ ?_)) ((bsum 30 le_rfl fun h hh => bsum _ (dMb hh) fun N hN => absmul (O h hh N hN _ (lsl ha) _ (lsl hb)) (b2 hh hN ha hb)).trans (by norm_num))
    --> ⊢ yy x g M a b - w g M a b = ∑ i ∈ range 30, ∑ i_1 ∈ range (dM i), (∑ m ∈ range (2 * ls 0 a + 1), ∑ n ∈ range (2 * ls 0 b + 1), CC g (ls 0 a * ls 0 a + m) (ls 0 b * ls 0 b + n) M * CC i (ls 0 a * ls 0 a + m) (ls 0 b * ls 0 b + n) i_1 - ↑(if g = i ∧ M = i_1 ∧ ok g (ls 0 a) (ls 0 b) ≠ 0 then 1 else 0)) * w i i_1 a b
    simp only [sub_mul, sum_sub_distrib]; congr 1
    --> ⊢ yy x g M a b = ∑ x ∈ range 30, ∑ x_1 ∈ range (dM x), (∑ m ∈ range (2 * ls 0 a + 1), ∑ n ∈ range (2 * ls 0 b + 1), … * CC x (ls 0 a * ls 0 a + m) (ls 0 b * ls 0 b + n) x_1) * w x x_1 a b
    · simp only [yy, x, mul_sum, sum_mul]; rw [← in2]; sc; rw [← in2]; sc
      --> x✝² : x✝³ ∈ range 30;  x✝ : x✝¹ ∈ range (dM x✝³)
      --> ⊢ ∑ b_1 ∈ range (2 * ls 0 a + 1), ∑ c ∈ range (2 * ls 0 b + 1), CC g (ls 0 a * ls 0 a + b_1) (ls 0 b * ls 0 b + c) M * (CC x✝³ (ag 0 (ix 0 a b_1)) (ag 0 (ix 0 b c)) x✝¹ * w x✝³ x✝¹ (sh 0 (ix 0 a b_1)) (sh 0 (ix 0 b c))) = ∑ x ∈ range (2 * ls 0 a + 1), ∑ i ∈ range (2 * ls 0 b + 1), CC g (ls 0 a * ls 0 a + x) (ls 0 b * ls 0 b + i) M * CC x✝³ (ls 0 a * ls 0 a + x) (ls 0 b * ls 0 b + i) x✝¹ * w x✝³ x✝¹ a b
      refine sum_congr rfl fun m hm => sum_congr rfl fun n hn => ?_
      --> m : ℕ;  hm : m ∈ range (2 * ls 0 a + 1);  n : ℕ;  hn : n ∈ range (2 * ls 0 b + 1)
      --> ⊢ CC g (ls 0 a * ls 0 a + m) (ls 0 b * ls 0 b + n) M * (CC x✝³ (ag 0 (ix 0 a m)) (ag 0 (ix 0 b n)) x✝¹ * w x✝³ x✝¹ (sh 0 (ix 0 a m)) (sh 0 (ix 0 b n))) = CC g (ls 0 a * ls 0 a + m) (ls 0 b * ls 0 b + n) M * CC x✝³ (ls 0 a * ls 0 a + m) (ls 0 b * ls 0 b + n) x✝¹ * w x✝³ x✝¹ a b
      simp only [ixl ha (rlt hm), ixl hb (rlt hn), mul_assoc]
    --> ⊢ w g M a b = ∑ x ∈ range 30, ∑ x_1 ∈ range (dM x), ↑(if g = x ∧ M = x_1 ∧ ok g (ls 0 a) (ls 0 b) ≠ 0 then 1 else 0) * w x x_1 a b
    rcases ((f_Fv 4 (by omega) g hg).2 a ha b hb).1 with k|k
    --> k : row 4 g a b = 0
    · simp [ite_and, hg, hM]; /-> ⊢ ok g (ls 0 a) (ls 0 b) = 0 → w g M a b = 0 -/ simp [w, Fv, k]
    --> k : ok g (ls 0 a) (ls 0 b) ≠ 0 ∧ (4 = 4 ∨ msk a b ≠ 0)
    · simp [ite_and, hg, hM, k.1]
  have A := bqf n2 hz (fun p hp q hq r hr s h4 => Zfe hp hq hr h4) (by norm_num) (by norm_num)
  --> A : ((qf PP z fun p q r s => Zf p q r s) - qf PP z fun p q r s => lif Zr p q r s) ≤ 1e12 * 1 ^ 2 * 1e-99
  have B := bqf n2 b3 VVa (by norm_num) (by norm_num)
  --> B : qf PP x (VV 0) - qf PP x (lif RB) ≤ 1e12 * 1e20 ^ 2 * 1e-78
  have C : ∑ p ∈ PP, ∑ q ∈ PP, x p q * z p q = 2 * ∑ g ∈ range 30, ∑ M ∈ range (dM g), ∑ k ∈ range (rk 4 g), η g M k^2 := by
    simp only [x, sum_mul, mul_sum]; rw [← in2]; sc; rw [← in2]; sc
    --> x✝³ : ℕ;  x✝² : x✝³ ∈ range 30;  x✝¹ : ℕ;  x✝ : x✝¹ ∈ range (dM x✝³)
    --> ⊢ ∑ b ∈ PP, ∑ c ∈ PP, CC x✝³ (ag 0 b) (ag 0 c) x✝¹ * w x✝³ x✝¹ (sh 0 b) (sh 0 c) * z b c = ∑ i ∈ range (rk 4 x✝³), 2 * η x✝³ x✝¹ i ^ 2
    simp only [mul_right_comm _ _ (z _ _), ← flat2]; simp only [w, mul_sum]; rw [← in2]; sc
    --> x✝⁴ : x✝⁵ ∈ range 30;  x✝² : x✝³ ∈ range (dM x✝⁵);  x✝ : x✝¹ ∈ range (rk 4 x✝⁵)
    --> ⊢ ∑ b ∈ SS, ∑ c ∈ SS, yy z x✝⁵ x✝³ b c * (2 * η x✝⁵ x✝³ x✝¹ * Fv 4 x✝⁵ b c x✝¹) = 2 * η x✝⁵ x✝³ x✝¹ ^ 2
    simp only [mul_left_comm (yy _ _ _ _ _), ← mul_sum, η]; /-> ⊢ (2 * ∑ a ∈ SS, ∑ b ∈ SS, yy z x✝⁵ x✝³ a b * Fv 4 x✝⁵ a b x✝¹) * ∑ i ∈ SS, ∑ i_1 ∈ SS, yy z x✝⁵ x✝³ i i_1 * Fv 4 x✝⁵ i i_1 x✝¹ = 2 * (∑ a ∈ SS, ∑ b ∈ SS, yy z x✝⁵ x✝³ a b * Fv 4 x✝⁵ a b x✝¹) ^ 2 -/ ring
  have D := sum_le_sum fun g (hg : g ∈ range 30) => sum_le_sum fun M (_ : M ∈ range (dM g)) => Rq (rlt hg) fun k => 2 * η g M k
  --> D : ∑ i ∈ range 30, ∑ i_1 ∈ range (dM i), qf SS (fun a b => ∑ k ∈ range (rk 4 i), 2 * η i i_1 k * Fv 4 i a b k) (RB i) ≤ ∑ i ∈ range 30, ∑ i_1 ∈ range (dM i), (∑ k ∈ range (rk 4 i), (2 * η i i_1 k) ^ 2) / 2
  have E := sum_le_sum fun g (hg : g ∈ range 30) => sum_le_sum fun M (_ : M ∈ range (dM g)) => Zq (rlt hg) (yy z g M)
  --> E : ∑ i ∈ range 30, ∑ i_1 ∈ range (dM i), qf SS (yy z i i_1) (Zr i) ≤ ∑ i ∈ range 30, ∑ i_1 ∈ range (dM i), (∑ k ∈ range (rk 4 i), (∑ a ∈ SS, ∑ b ∈ SS, yy z i i_1 a b * Fv 4 i a b k) ^ 2 + ∑ a ∈ SS, ∑ b ∈ SS, if row 4 i a b = 0 then 0 else dlt i * yy z i i_1 a b ^ 2)
  have F : ∑ g ∈ range 30, ∑ M ∈ range (dM g), (qf SS (yy x g M) (RB g) - qf SS (w g M) (RB g)) ≤ 1e-12 := by
    simp only [qf, ← sum_sub_distrib, show ∀ a b c d e : ℝ, a*b*e - c*d*e = ((a-c)*b+c*(b-d))*e by intros; /-> a✝ b✝ c✝ d✝ e✝ : ℝ  ⊢ a✝ * b✝ * e✝ - c✝ * d✝ * e✝ = ((a✝ - c✝) * b✝ + c✝ * (b✝ - d✝)) * e✝ -/ ring]
    --> ⊢ ∑ x_1 ∈ range 30, ∑ M ∈ range (dM x_1), ∑ x_2 ∈ SS, ∑ x_3 ∈ SS, ∑ x_4 ∈ SS, ∑ x_5 ∈ SS, ((yy x x_1 M x_2 x_3 - w x_1 M x_2 x_3) * yy x x_1 M x_4 x_5 + w x_1 M x_2 x_3 * (yy x x_1 M x_4 x_5 - w x_1 M x_4 x_5)) * RB x_1 x_2 x_3 x_4 x_5 ≤ 1e-12
    exact (le_of_abs_le (bsum 30 le_rfl fun g hg => bsum _ (dMb hg) fun M hM => bsum _ n1 fun a ha => bsum _ n1 fun b hb => bsum _ n1 fun c hc => bsum _ n1 fun d hd => absmul ((abs_add_le _ _).trans (add_le_add (absmul (b4 hg hM ha hb) (b1 (by norm_num) b3 hg hM hc hd)) (absmul (b2 hg hM ha hb) (b4 hg hM hc hd)))) (bsum 15 le_rfl fun k hk => bif' (absmul (Rkb hk ha hc hb hd) (f_Tb k (by omega) g hg _ (lsl ha) _ (lsl hb) _ (lsl hc) _ (lsl hd)).2)))).trans (by norm_num)
  have G : 1e-9 + (∑ g ∈ range 30, ∑ M ∈ range (dM g), ∑ a ∈ SS, ∑ b ∈ SS, if row 4 g a b = 0 then 0 else dlt g * yy z g M a b^2) ≤ eta2 := by
    refine add_le_add (by norm_num) (sum_le_sum fun g hg => sum_le_sum fun M _ => sum_le_sum fun a ha => sum_le_sum fun b hb => ?_)
    --> g : ℕ;  hg : g ∈ range 30;  M : ℕ;  x✝ : M ∈ range (dM g);  a : ℕ;  ha : a ∈ SS;  b : ℕ;  hb : b ∈ SS
    --> ⊢ (if row 4 g a b = 0 then 0 else dlt g * yy z g M a b ^ 2) ≤ if row 4 g a b = 0 then 0 else dlt g * (∑ m ∈ range (2 * ls 0 a + 1), ∑ n ∈ range (2 * ls 0 b + 1), |CC g (ls 0 a * ls 0 a + m) (ls 0 b * ls 0 b + n) M|) ^ 2
    split_ifs; rfl; refine mul_le_mul_of_nonneg_left (sq_abs (yy z g M a b) ▸ pow_le_pow_left₀ (abs_nonneg _) ?_ 2) (f_Zpsd g (rlt hg)).1
    --> h✝ : ¬row 4 g a b = 0  ⊢ |yy z g M a b| ≤ ∑ m ∈ range (2 * ls 0 a + 1), …
    exact (abs_sum_le_sum_abs _ _).trans (sum_le_sum fun m hm => (abs_sum_le_sum_abs _ _).trans (sum_le_sum fun n hn => (absmul le_rfl (hz _ (ixl (rlt ha) (rlt hm)).1 _ (ixl (rlt hb) (rlt hn)).1)).trans_eq (mul_one _)))
  rw [qlif] at A B; simp only [sum_add_distrib, sum_sub_distrib, mul_pow, ← mul_sum, ← sum_div] at D E F
  --> A : (qf PP z fun p q r s => Zf p q r s) - ∑ g ∈ range 30, ∑ M ∈ range (dM g), qf SS (yy z g M) (Zr g) ≤ 1e12 * 1 ^ 2 * 1e-99
  --> B : qf PP x (VV 0) - ∑ g ∈ range 30, ∑ M ∈ range (dM g), qf SS (yy x g M) (RB g) ≤ 1e12 * 1e20 ^ 2 * 1e-78
  --> D : … ≤ (2 ^ 2 * ∑ i ∈ range 30, ∑ i_1 ∈ range (dM i), ∑ i_2 ∈ range (rk 4 i), η i i_1 i_2 ^ 2) / 2
  --> E : … ≤ ∑ x ∈ range 30, ∑ x_1 ∈ range (dM x), ∑ k ∈ range (rk 4 x), (∑ a ∈ SS, ∑ b ∈ SS, yy z x x_1 a b * Fv 4 x a b k) ^ 2 + ∑ x ∈ range 30, ∑ x_1 ∈ range (dM x), ∑ a ∈ SS, ∑ b ∈ SS, if row 4 x a b = 0 then 0 else dlt x * yy z x x_1 a b ^ 2
  --> F : ∑ x_1 ∈ range 30, ∑ x_2 ∈ range (dM x_1), qf SS (yy x x_1 x_2) (RB x_1) - ∑ x ∈ range 30, ∑ x_1 ∈ range (dM x), qf SS (w x x_1) (RB x) ≤ 1e-12
  use x; simp only [w, η] at C D F; linarith
def t4 (A B : ℕ → ℕ → ℕ → ℕ → ℝ) := ∑ p ∈ PP, ∑ q ∈ PP, ∑ r ∈ PP, ∑ s ∈ PP, A p q r s * B p q r s
def t2 (A B : ℕ → ℕ → ℝ) := ∑ p ∈ PP, ∑ q ∈ PP, A p q * B p q
theorem sos {y} (hy : y < 4) (K) : t4 (LL y) K = ∑ g ∈ range 30, ∑ M ∈ range (dM g), ∑ k ∈ range (rk y g), qf PP (gv y g M k) K := by
  rw [t4, sum_congr rfl fun p hp => sum_congr rfl fun q hq => sum_congr rfl fun r hr => sum_congr rfl fun s h4 => by rw [LLe (rlt hp) (rlt hq) (rlt hr) (rlt h4) hy]]
  --> ⊢ ∑ p ∈ PP, ∑ q ∈ PP, ∑ r ∈ PP, ∑ s ∈ PP, lif (XX y) p q r s * K p q r s = …
  simp only [lif, AAe, mul_sum]; simp only [XXe, sum_mul, qf, gv]; rw [← in4]; sc; rw [← in4]; sc; rw [← in4]; sc; sc; sc; sc; sc; ring
macro "dls" : tactic => `(tactic| simp +contextual only [t4, t2, dle, mul_ite, ite_mul, mul_zero, zero_mul, one_mul, mul_one, sum_ite_irrel, sum_const_zero, sum_ite_eq, sum_ite_eq', if_true, sum_mul])
theorem many {X : Type} [MeasurableSpace X] (μ : Measure X) {n : ℕ} [IsFiniteMeasure μ] (u : Bool → ℕ → BF X) (Ψ : AS X (n+2))
    (ho : ∀ p ∈ PP, ∀ q ∈ PP, ∀ a b, ∫ y, (u a p).f y * (u b q).f y ∂μ = if a = b then dl p q else 0) (c : ℕ → ℝ) (w : ℕ → BF X) :
    2 * ∑ M ∈ range 3, t2 (gd M) (ga μ u (fun a r => (w M).mul (u a r)) Ψ) ≤ t2 h1 (ga μ u u Ψ) + t4 Zf (Ga μ u Ψ) + cst * ip μ Ψ Ψ + ∑ M ∈ range 3, ip μ (mF (c M) (w M) Ψ) (mF (c M) (w M) Ψ) := by
  have s3 (y) {f : ℕ → ℕ → ℕ → ℝ} (h : ∀ g M k, 0 ≤ f g M k) : 0 ≤ ∑ g ∈ range 30, ∑ M ∈ range (dM g), ∑ k ∈ range (rk y g), f g M k := sum_nonneg fun _ _ => sum_nonneg fun _ _ => sum_nonneg fun _ _ => h ..
  have A := s3 0 fun g M k => Q2 μ u Ψ ho (gv 0 g M k)
  --> A : 0 ≤ ∑ g ∈ range 30, ∑ M ∈ range (dM g), ∑ k ∈ range (rk 0 g), qf PP (gv 0 g M k) fun p q r s => Ga μ u Ψ p q r s + ((ip μ) Ψ) Ψ * (4 * (dl p r * dl q s) - 2 * (dl p s * dl q r)) - 2 * (dl p r * ga μ u u Ψ q s) - 2 * (dl q s * ga μ u u Ψ p r) + dl p s * ga μ u u Ψ q r + dl q r * ga μ u u Ψ p s
  have B := s3 1 fun g M k => Gc' μ u Ψ ho (gv 1 g M k) (cv g k)
  --> B : 0 ≤ ∑ g ∈ range 30, ∑ M ∈ range (dM g), ∑ k ∈ range (rk 1 g), ((qf PP (gv 1 g M k) fun p r s q => Ga μ u Ψ p q r s + dl r q * ga μ u u Ψ p s) + (2 * ∑ p ∈ PP, ∑ r ∈ PP, cv g k * gv 1 g M k p r * ga μ u u Ψ p r + cv g k ^ 2 * ((ip μ) Ψ) Ψ))
  have C := s3 2 fun g M k => Gt μ u Ψ ho (gv 2 g M k)
  --> C : 0 ≤ ∑ g ∈ range 30, ∑ M ∈ range (dM g), ∑ k ∈ range (rk 2 g), qf PP (gv 2 g M k) fun p r s q => -Ga μ u Ψ p q r s - Ga μ u Ψ p q s r - Ga μ u Ψ q p r s + 3 * (dl r q * ga μ u u Ψ p s)
  have D := sum_le_sum fun M (hM : M ∈ range 3) => Gd μ u Ψ ho (gd M) (fun p hp r hr => by
    --> M : ℕ;  hM : M ∈ range 3;  p : ℕ;  hp : p ∈ PP;  r : ℕ;  hr : r ∈ PP  ⊢ gd M p r = -gd M r p
    have := (f_CC 3 (by omega) _ (ag1 (rlt hp)) _ (ag1 (rlt hr)) M (by have := rlt hM; omega)).2
    --> this : CC 3 (ag 0 r) (ag 0 p) M = ph 3 (al (ag 0 p)) (al (ag 0 r)) * CC 3 (ag 0 p) (ag 0 r) M
    simp only [gd, gv]; rw [this, f_gd _ (shl (rlt hp)) _ (shl (rlt hr)), ag0 (rlt hp), ag0 (rlt hr)]; ring) (c M) (w M)
  --> D : ∑ i ∈ range 3, 2 * ∑ p ∈ PP, ∑ r ∈ PP, gd i p r * ga μ u (fun a r => (w i).mul (u a r)) Ψ p r ≤ ∑ i ∈ range 3, ((qf PP (gd i) fun p r s q => Ga μ u Ψ p q r s + dl r q * ga μ u u Ψ p s) + ((ip μ) (mF (c i) (w i) Ψ)) (mF (c i) (w i) Ψ))
  have e (K) : ∑ M ∈ range 3, qf PP (gd M) K = t4 (LL 3) K := by
    rw [sos (by omega), sum_eq_single_of_mem (s := range 30) 3 (by simp) fun g hg h => by simp [f_rk3 g (rlt hg), h], f_rk3 3 (by omega)]; simp [dM]; /-> ⊢ ∑ M ∈ range 3, qf PP (gd M) K = ∑ x ∈ range 3, qf PP (gv 3 3 x 0) K -/ rfl
  have E := sum_le_sum fun p (hp : p ∈ PP) => mul_le_mul_of_nonneg_left (Q1 μ u Ψ ho p hp) (f_e0 p (rlt hp)).1
  --> E : ∑ i ∈ PP, q1 i * ga μ u u Ψ i i ≤ ∑ i ∈ PP, q1 i * (2 * ((ip μ) Ψ) Ψ)
  have F : 0 ≤ t2 (fun p q => h1 p q - hc p q) (ga μ u u Ψ) := by
    refine nonneg_of_mul_nonneg_right (((HI.sum univ fun a _ => HI.sum PP fun p _ => HI.sum PP fun q _ => (iph μ (aa μ (u a p) Ψ) (aa μ (u a q) Ψ)).cm (h1 p q - hc p q)).pos fun x => sum_nonneg fun a _ => (f_h1.2.2.2 fun p => (aa μ (u a p) Ψ).1 x).trans_eq (by sc; sc; ring)).trans_eq ?_) (fpos (n+1))
    --> ⊢ ∑ i, ∑ i_1 ∈ PP, ∑ i_2 ∈ PP, (h1 i_1 i_2 - hc i_1 i_2) * (↑(n + 1).factorial * ((ip μ) (aa μ (u i i_1) Ψ)) (aa μ (u i i_2) Ψ)) = ↑(n + 1).factorial * …
    simp only [t2, ga, mul_sum]; rw [in2]; sc; sc; sc; /-> x✝⁴ : x✝⁵ ∈ PP;  x✝² : x✝³ ∈ PP;  x✝¹ : Bool;  x✝ : x✝¹ ∈ univ  ⊢ (h1 x✝⁵ x✝³ - hc x✝⁵ x✝³) * (↑(n + 1).factorial * ((ip μ) (aa μ (u x✝¹ x✝⁵) Ψ)) (aa μ (u x✝¹ x✝³) Ψ)) = ↑(n + 1).factorial * ((h1 x✝⁵ x✝³ - hc x✝⁵ x✝³) * ((ip μ) (aa μ (u x✝¹ x✝⁵) Ψ)) (aa μ (u x✝¹ x✝³) Ψ)) -/ ring
  rw [sum_add_distrib, e, ← mul_sum] at D; simp only [sum_add_distrib] at B; rw [← sos (by omega)] at A B C
  --> A : 0 ≤ t4 (LL 0) …;  C : 0 ≤ t4 (LL 2) …
  --> D : 2 * ∑ i ∈ range 3, … ≤ (t4 (LL 3) …) + ∑ x ∈ range 3, ((ip μ) (mF (c x) (w x) Ψ)) (mF (c x) (w x) Ψ)
  --> B : 0 ≤ (t4 (LL 1) …) + (∑ x ∈ range 30, ∑ x_1 ∈ range (dM x), ∑ x_2 ∈ range (rk 1 x), 2 * ∑ p ∈ PP, ∑ r ∈ PP, cv x x_2 * gv 1 x x_1 x_2 p r * ga μ u u Ψ p r + ∑ x ∈ range 30, ∑ x_1 ∈ range (dM x), ∑ x_2 ∈ range (rk 1 x), cv x x_2 ^ 2 * ((ip μ) Ψ) Ψ)
  refine D.trans (add_le_add_left ?_ _); clear D
  --> ⊢ (t4 (LL 3) fun p r s q => Ga μ u Ψ p q r s + dl r q * ga μ u u Ψ p s) ≤ …
  generalize ga μ u u Ψ = γ at *; generalize Ga μ u Ψ = Γ at *; generalize ip μ Ψ Ψ = N at *
  --> γ : ℕ → ℕ → ℝ;  F : 0 ≤ t2 (fun p q => h1 p q - hc p q) γ;  Γ : ℕ → ℕ → ℕ → ℕ → ℝ
  --> C : 0 ≤ t4 (LL 2) fun p r s q => -Γ p q r s - Γ p q s r - Γ q p r s + 3 * (dl r q * γ p s);  N : ℝ
  --> E : ∑ i ∈ PP, q1 i * γ i i ≤ ∑ i ∈ PP, q1 i * (2 * N)
  --> A : 0 ≤ t4 (LL 0) fun p q r s => Γ p q r s + N * … - 2 * (dl p r * γ q s) - 2 * (dl q s * γ p r) + dl p s * γ q r + dl q r * γ p s
  --> B : 0 ≤ (t4 (LL 1) fun p r s q => Γ p q r s + dl r q * γ p s) + (∑ x ∈ range 30, ∑ x_1 ∈ range (dM x), ∑ x_2 ∈ range (rk 1 x), 2 * ∑ p ∈ PP, ∑ r ∈ PP, cv x x_2 * gv 1 x x_1 x_2 p r * γ p r + ∑ x ∈ range 30, ∑ x_1 ∈ range (dM x), ∑ x_2 ∈ range (rk 1 x), cv x x_2 ^ 2 * N)
  --> ⊢ (t4 (LL 3) fun p r s q => Γ p q r s + dl r q * γ p s) ≤ t2 h1 γ + t4 Zf Γ + cst * N
  have L : ∑ g ∈ range 30, ∑ M ∈ range (dM g), ∑ k ∈ range (rk 1 g), ∑ p ∈ PP, ∑ r ∈ PP, cv g k * gv 1 g M k p r * γ p r = t2 (fun p s => if msk (sh 0 p) (sh 0 s) = 0 then 0 else ∑ g ∈ range 30, ∑ M ∈ range (dM g), ∑ k ∈ range (rk 1 g), cv g k * gv 1 g M k p s) γ := by
    rw [t2, sum_congr (s₁ := PP) rfl fun p hp => sum_congr rfl fun q hq => by rw [ifz fun h => sum_eq_zero fun g hg => by simp [gv, Fv, rowm (y := 1) (by omega) (rlt hg) (shl (rlt hp)) (shl (rlt hq)) h]]]
    --> ⊢ … = ∑ p ∈ PP, ∑ q ∈ PP, (∑ x ∈ range 30, ∑ M ∈ range (dM x), ∑ k ∈ range (rk 1 x), cv x k * gv 1 x M k p q) * γ p q
    simp only [sum_mul]; symm; rw [← in2]; sc; rw [← in2]; sc; /-> x✝² : x✝³ ∈ range 30;  x✝ : x✝¹ ∈ range (dM x✝³)  ⊢ ∑ b ∈ PP, ∑ c ∈ PP, ∑ i ∈ range (rk 1 x✝³), cv x✝³ i * gv 1 x✝³ x✝¹ i b c * γ b c = ∑ k ∈ range (rk 1 x✝³), ∑ p ∈ PP, ∑ r ∈ PP, cv x✝³ k * gv 1 x✝³ x✝¹ k p r * γ p r -/ rw [← in2]
  simp only [← sum_mul] at B E; simp only [← mul_sum] at B; rw [L] at B
  --> E : ∑ i ∈ PP, q1 i * γ i i ≤ (∑ i ∈ PP, q1 i) * (2 * N)
  --> B : 0 ≤ … + (2 * t2 (fun p s => if msk (sh 0 p) (sh 0 s) = 0 then 0 else ∑ g ∈ range 30, ∑ M ∈ range (dM g), ∑ k ∈ range (rk 1 g), cv g k * gv 1 g M k p s) γ + (∑ i ∈ range 30, ∑ i_1 ∈ range (dM i), ∑ i_2 ∈ range (rk 1 i), cv i i_2 ^ 2) * N)
  have r1 (A K) : t4 A (fun p r s q => K p q r s) = t4 (fun p q r s => A p r s q) K := by unfold t4; sc; /-> x✝ : x✝¹ ∈ PP  ⊢ ∑ q ∈ PP, ∑ r ∈ PP, ∑ s ∈ PP, A x✝¹ q r s * (fun p r s q => K p q r s) x✝¹ q r s = ∑ q ∈ PP, ∑ r ∈ PP, ∑ s ∈ PP, (fun p q r s => A p r s q) x✝¹ q r s * K x✝¹ q r s -/ rw [← in2]
  have r2 (A K) : t4 A (fun p r s q => K p q s r) = t4 (fun p q r s => A p s r q) K := by unfold t4; sc; /-> x✝ : x✝¹ ∈ PP  ⊢ ∑ q ∈ PP, ∑ r ∈ PP, ∑ s ∈ PP, A x✝¹ q r s * (fun p r s q => K p q s r) x✝¹ q r s = ∑ q ∈ PP, ∑ r ∈ PP, ∑ s ∈ PP, (fun p q r s => A p s r q) x✝¹ q r s * K x✝¹ q r s -/ rw [in2, sum_comm]
  have r3 (A K) : t4 A (fun p r s q => K q p r s) = t4 (fun p q r s => A q r s p) K := by unfold t4; /-> ⊢ ∑ p ∈ PP, ∑ q ∈ PP, ∑ r ∈ PP, ∑ s ∈ PP, A p q r s * (fun p r s q => K q p r s) p q r s = ∑ p ∈ PP, ∑ q ∈ PP, ∑ r ∈ PP, ∑ s ∈ PP, (fun p q r s => A q r s p) p q r s * K p q r s -/ rw [← in3]
  have a1 (A K L) : t4 A (fun p q r s => K p q r s + L p q r s) = t4 A K + t4 A L := by simp only [t4, mul_add, sum_add_distrib]
  have a2 (A K L) : t4 A (fun p q r s => K p q r s - L p q r s) = t4 A K - t4 A L := by simp only [t4, mul_sub, sum_sub_distrib]
  have a3 (A K) (c : ℝ) : t4 A (fun p q r s => c * K p q r s) = c * t4 A K := by simp only [t4, mul_sum, mul_left_comm]
  have a4 (A K) : t4 A (fun p q r s => -K p q r s) = -t4 A K := by simp [t4]
  simp only [a1, a2, a3, a4] at A B C ⊢; rw [r1 _ Γ] at B C ⊢; rw [r2 _ Γ, r3 _ Γ] at C
  --> A : 0 ≤ (((t4 (LL 0) Γ + N * ((4 * t4 (LL 0) fun p q r s => dl p r * dl q s) - 2 * t4 (LL 0) fun p q r s => dl p s * dl q r) - 2 * t4 (LL 0) fun p q r s => dl p r * γ q s) - 2 * t4 (LL 0) fun p q r s => dl q s * γ p r) + t4 (LL 0) fun p q r s => dl p s * γ q r) + t4 (LL 0) fun p q r s => dl q r * γ p s
  --> B : 0 ≤ (t4 (fun p q r s => LL 1 p r s q) Γ + t4 (LL 1) fun p q r s => dl q s * γ p r) + …
  --> C : 0 ≤ -t4 (fun p q r s => LL 2 p r s q) Γ - t4 (fun p q r s => LL 2 p s r q) Γ - t4 (fun p q r s => LL 2 q r s p) Γ + 3 * t4 (LL 2) fun p q r s => dl q s * γ p r
  --> ⊢ (t4 (fun p q r s => LL 3 p r s q) Γ + t4 (LL 3) fun p q r s => dl q s * γ p r) ≤ t2 h1 γ + t4 Zf Γ + cst * N
  have Z : t4 Zf Γ = t4 (LL 0) Γ + t4 (fun p q r s => LL 1 p r s q) Γ + t4 (fun p q r s => LL 3 p r s q) Γ - t4 (fun p q r s => LL 2 p r s q) Γ - t4 (fun p q r s => LL 2 p s r q) Γ - t4 (fun p q r s => LL 2 q r s p) Γ := by
    simp only [t4, Zf, add_mul, sub_mul, sum_add_distrib, sum_sub_distrib, mul_sum, mul_assoc]
  have d1 (A) : t4 A (fun p r s q => dl r q * γ p s) = t2 (fun p s => ∑ r ∈ PP, A p r s r) γ := by dls; sc; /-> x✝ : x✝¹ ∈ PP  ⊢ ∑ x ∈ PP, ∑ x_1 ∈ PP, A x✝¹ x x_1 x * γ x✝¹ x_1 = ∑ x ∈ PP, ∑ i ∈ PP, A x✝¹ i x i * γ x✝¹ x -/ rw [sum_comm]
  have d2 (A) : t4 A (fun p q r s => dl p r * γ q s) = t2 (fun p s => ∑ r ∈ PP, A r p r s) γ := by dls; /-> ⊢ ∑ x ∈ PP, ∑ x_1 ∈ PP, ∑ x_2 ∈ PP, A x x_1 x x_2 * γ x_1 x_2 = ∑ x ∈ PP, ∑ x_1 ∈ PP, ∑ i ∈ PP, A i x i x_1 * γ x x_1 -/ rw [in2]
  have d3 (A) : t4 A (fun p q r s => dl p s * γ q r) = t2 (fun p s => ∑ r ∈ PP, A r p s r) γ := by dls; /-> ⊢ ∑ x ∈ PP, ∑ x_1 ∈ PP, ∑ x_2 ∈ PP, A x x_1 x_2 x * γ x_1 x_2 = ∑ x ∈ PP, ∑ x_1 ∈ PP, ∑ i ∈ PP, A i x x_1 i * γ x x_1 -/ rw [in2]
  have d4 (A) : t4 A (fun p q r s => dl q r * γ p s) = t2 (fun p s => ∑ r ∈ PP, A p r r s) γ := by dls; sc; /-> x✝ : x✝¹ ∈ PP  ⊢ ∑ x ∈ PP, ∑ x_1 ∈ PP, A x✝¹ x x x_1 * γ x✝¹ x_1 = ∑ x ∈ PP, ∑ i ∈ PP, A x✝¹ i i x * γ x✝¹ x -/ rw [sum_comm]
  have d5 (A) : t4 A (fun p q r s => dl p r * dl q s) = ∑ p ∈ PP, ∑ q ∈ PP, A p q p q := by dls
  have d6 (A) : t4 A (fun p q r s => dl p s * dl q r) = ∑ p ∈ PP, ∑ q ∈ PP, A p q q p := by dls
  have d7 : ∑ p ∈ PP, q1 p * γ p p = t2 (fun p s => dl p s * q1 p) γ := by dls
  rw [d1] at A B C ⊢; rw [d2, d3, d4, d5, d6] at A; rw [d7] at E
  --> E : t2 (fun p s => dl p s * q1 p) γ ≤ (∑ i ∈ PP, q1 i) * (2 * N)
  --> A : 0 ≤ t4 (LL 0) Γ + N * (4 * ∑ p ∈ PP, ∑ q ∈ PP, LL 0 p q p q - 2 * ∑ p ∈ PP, ∑ q ∈ PP, LL 0 p q q p) - 2 * t2 (fun p s => ∑ r ∈ PP, LL 0 r p r s) γ - 2 * t2 (fun p s => ∑ r ∈ PP, LL 0 p r s r) γ + t2 (fun p s => ∑ r ∈ PP, LL 0 r p s r) γ + t2 (fun p s => ∑ r ∈ PP, LL 0 p r r s) γ
  --> B : 0 ≤ t4 (fun p q r s => LL 1 p r s q) Γ + t2 (fun p s => ∑ r ∈ PP, LL 1 p r s r) γ + …
  --> C : 0 ≤ … + 3 * t2 (fun p s => ∑ r ∈ PP, LL 2 p r s r) γ
  --> ⊢ t4 (fun p q r s => LL 3 p r s q) Γ + t2 (fun p s => ∑ r ∈ PP, LL 3 p r s r) γ ≤ t2 h1 γ + t4 Zf Γ + cst * N
  simp only [t2, hc, cst, add_mul, sub_mul, sum_add_distrib, sum_sub_distrib, mul_assoc, ← mul_sum] at A B C E F ⊢
  --> A : 0 ≤ … - 2 * ∑ x ∈ PP, ∑ x_1 ∈ PP, (∑ r ∈ PP, LL 0 r x r x_1) * γ x x_1 - 2 * ∑ x ∈ PP, ∑ x_1 ∈ PP, (∑ r ∈ PP, LL 0 x r x_1 r) * γ x x_1 + ∑ x ∈ PP, ∑ x_1 ∈ PP, (∑ r ∈ PP, LL 0 r x x_1 r) * γ x x_1 + ∑ x ∈ PP, ∑ x_1 ∈ PP, (∑ r ∈ PP, LL 0 x r r x_1) * γ x x_1
  --> B : 0 ≤ t4 (fun p q r s => LL 1 p r s q) Γ + ∑ x ∈ PP, ∑ x_1 ∈ PP, (∑ r ∈ PP, LL 1 x r x_1 r) * γ x x_1 + (2 * ∑ x ∈ PP, ∑ x_1 ∈ PP, (if msk (sh 0 x) (sh 0 x_1) = 0 then 0 else ∑ g ∈ range 30, ∑ M ∈ range (dM g), ∑ k ∈ range (rk 1 g), cv g k * gv 1 g M k x x_1) * γ x x_1 + …)
  --> C : 0 ≤ … + 3 * ∑ x ∈ PP, ∑ x_1 ∈ PP, (∑ r ∈ PP, LL 2 x r x_1 r) * γ x x_1
  --> E : ∑ x ∈ PP, ∑ x_1 ∈ PP, dl x x_1 * (q1 x * γ x x_1) ≤ (∑ i ∈ PP, q1 i) * (2 * N)
  --> ⊢ t4 (fun p q r s => LL 3 p r s q) Γ + ∑ x ∈ PP, ∑ x_1 ∈ PP, (∑ r ∈ PP, LL 3 x r x_1 r) * γ x x_1 ≤ ∑ p ∈ PP, ∑ q ∈ PP, h1 p q * γ p q + t4 Zf Γ + (4 * ((∑ i ∈ PP, ∑ i_1 ∈ PP, LL 0 i i_1 i i_1) * N) - 2 * ((∑ i ∈ PP, ∑ i_1 ∈ PP, LL 0 i i_1 i_1 i) * N) + (∑ g ∈ range 30, ∑ M ∈ range (dM g), ∑ k ∈ range (rk 1 g), cv g k ^ 2) * N + 2 * ((∑ p ∈ PP, q1 p) * N))
  clear * - A B C E F Z; linarith
end Cert
section Low
section
variable {X Z : Type} [MeasurableSpace X] [MeasurableSpace Z] {μ μ' : Measure X} {ν : Measure Z} {n : ℕ}
theorem HI.mp {e : X → Z} (h : MeasurePreserving e μ ν ∧ MeasurableEmbedding e) {f v} : HI μ (fun x => f (e x)) v ↔ HI ν f v := and_congr (h.1.integrable_comp_emb h.2) (by rw [h.1.integral_comp h.2])
theorem HI.map {e : X → Z} (h : MeasurableEmbedding e) {f v} (k : HI μ (fun x => f (e x)) v) : HI (μ.map e) f v := (HI.mp ⟨⟨h.measurable, rfl⟩, h⟩).1 k
theorem HI.addm {f a b} (h : HI μ f a) (k : HI μ' f b) : HI (μ+μ') f (a+b) := ⟨h.1.add_measure k.1, by rw [integral_add_measure h.1 k.1, h.2, k.2]⟩
theorem HI.res {f a} (h : HI μ f a) (s : Set X) (k : ∀ x ∉ s, f x = 0) : HI (μ.restrict s) f a := ⟨h.1.integrableOn, (setIntegral_eq_integral_of_forall_compl_eq_zero k).trans h.2⟩
theorem HI.snd [SFinite μ] [SFinite ν] {f a} (h : HI (μ.prod ν) f a) : HI ν (fun z => ∫ x, f (x,z) ∂μ) a := ⟨h.1.integral_prod_right, (integral_prod_symm _ h.1).symm.trans h.2⟩
theorem HI.zero : HI μ (fun _ => 0) 0 := by simp [HI]
theorem HI.two [SigmaFinite μ] {f v} : HI ((μ.prod μ).prod (pm μ n)) (fun p => f (Fin.cons p.1.1 (Fin.cons p.1.2 p.2))) v ↔ HI (pm μ (n+2)) f v := by
  rw [← HI.mp (mpcons μ), ← HI.mp (f := fun p : X × (Fin (n+1) → X) => f (Fin.cons p.1 p.2)) ⟨(MeasurePreserving.id μ).prod (mpcons μ).1, MeasurableEmbedding.id.prodMap (mpcons μ).2⟩, ← HI.mp ⟨measurePreserving_prodAssoc μ μ (pm μ n), MeasurableEquiv.measurableEmbedding _⟩]; /-> ⊢ … ↔ HI ((μ.prod μ).prod (pm μ n)) (fun x => f (Fin.cons (Prod.map id (fun p => Fin.cons p.1 p.2) (MeasurableEquiv.prodAssoc x)).1 (Prod.map id (fun p => Fin.cons p.1 p.2) (MeasurableEquiv.prodAssoc x)).2)) v -/ rfl
theorem perm2 {i j : Fin (n+2)} (h : j ≠ i) : ∃ σ : Equiv.Perm (Fin (n+2)), σ 0 = i ∧ σ 1 = j :=
  ⟨Equiv.swap 0 i * Equiv.swap 1 (Equiv.swap 0 i j), by rw [Equiv.Perm.mul_apply, Equiv.swap_apply_of_ne_of_ne (a := 1) (x := 0) (by simp) (Ne.symm (by simp [Equiv.swap_apply_eq_iff, h]))]; simp, by simp⟩
theorem int2 [IsFiniteMeasure μ] {g : X × X → ℝ} (h : Integrable g (μ.prod μ)) {i j : Fin (n+2)} (k : j ≠ i) : Integrable (fun x => g (x i, x j)) (pm μ (n+2)) := by
  obtain ⟨σ, rfl, rfl⟩ := perm2 k
  --> σ : Equiv.Perm (Fin (n + 2));  k : σ 1 ≠ σ 0
  --> ⊢ Integrable (fun x => g (x (σ 0), x (σ 1))) (pm μ (n + 2))
  exact (((HI.two (f := fun x => g (x 0, x 1))).1 (.of (by simpa using h.comp_fst (pm μ n)))).perm σ).1
theorem Anti.sq {f : (Fin n → X) → ℝ} (h : Anti f) (σ : Equiv.Perm (Fin n)) (x) : f (x∘σ)^2 = f x^2 := by rw [h, mul_pow, pow_two, sn_sq, one_mul]
end
theorem HI.tr {f : Space → ℝ} {v} (h : HI volume f v) (a) : HI volume (fun x => f (x-a)) v := ⟨h.1.comp_sub_right a, (integral_sub_right_eq_self f a).trans h.2⟩
theorem HI.tr2 {f v} (h : HI v2 f v) (a) : HI v2 (fun x => f (x.1-a, x.2-a)) v :=
  (HI.mp ⟨(measurePreserving_sub_right volume a).prod (measurePreserving_sub_right volume a), (measurableEmbedding_subRight a).prodMap (measurableEmbedding_subRight a)⟩).2 h
theorem HI.sq {f : Space → ℝ} {v} (h : HI volume (fun x => f x * f x) v) : HI volume (fun x => f x^2) v := h.cg (fun _ => pow_two _) rfl
theorem abs_tri (a b c : ℝ) : |a-c| ≤ |a-b| + |b-c| := abs_sub_le ..
theorem ibsq (x) : ib x^2 = ib x := by unfold ib; /-> ⊢ (if ‖x‖ < Rr then 1 else 0) ^ 2 = if ‖x‖ < Rr then 1 else 0 -/ split_ifs <;> simp
variable [FF]
theorem resid (p) (hp : p < no 0) : ∃ v ≤ e0 p^2, HI volume (fun x => (∑ M ∈ range 3, ∑ r ∈ PP, gd M p r * (ob 0 r x * (ax M x * ev gp 10 (‖x‖/Rr))) - ∑ r ∈ PP, DD p r * ob 0 r x)^2) v := by
  let f (i : ℕ×ℕ) := shp (ev (gr i.1 (sh 0 i.2)) 50) fun x => Y (ag 0 i.2) x * ax i.1 x
  have h (i j : ℕ×ℕ) : HI volume (fun x => f i x * f j x) _ := (shI (G := fun x => Y (ag 0 i.2) x * ax i.1 x * (Y (ag 0 j.2) x * ax j.1 x)) (hev 2 (gr i.1 (sh 0 i.2)) 50 (gr j.1 (sh 0 j.2)) 50) ((IY (ag 0 i.2) (ag 0 j.2) (ex i.1 0+ex j.1 0) (ex i.1 1+ex j.1 1) (ex i.1 2+ex j.1 2)).cg (fun n => by simp only [ax, ← mo_mul]; ring) rfl) (by fun_prop) (by unfold ax; fun_prop)).cg (fun x => shm ..) rfl
  --> h : ∀ (i j : ℕ × ℕ), HI volume (fun x => f i x * f j x) (Rr ^ 3 * (ym (ag 0 i.2) (ag 0 j.2) (ex i.1 0 + ex j.1 0) (ex i.1 1 + ex j.1 1) (ex i.1 2 + ex j.1 2) * ∑ i_1 ∈ range 50, ∑ j_1 ∈ range 50, gr i.1 (sh 0 i.2) i_1 * gr j.1 (sh 0 j.2) j_1 / (↑(i_1 + j_1 + 2) + 1)))
  refine ⟨_, (f_e0 p hp).2.2.2, ((HI.quad (range 4 ×ˢ PP) (range 4 ×ˢ PP) (fun i => co p i.1 i.2) (fun i => co p i.1 i.2) fun i _ j _ => h i j).ae ((volume.ae_ne 0).mono fun x x0 => ?_)).cg (fun _ => rfl) ?_⟩
  --> x : Space;  x0 : x ≠ 0
  --> ⊢ (∑ i ∈ range 4 ×ˢ PP, co p i.1 i.2 * f i x) * ∑ j ∈ range 4 ×ˢ PP, co p j.1 j.2 * f j x = …
  · have e (j a x) : ev (gr j a) 50 x = ev (gq j) 11 x * rad 0 a x := (ev_mul _ _ 11 40 50 le_rfl x).symm
    rw [← pow_two, sum_product, sum_range_succ _ 3, sub_eq_add_neg, ← sum_neg_distrib]; congr 2
    --> ⊢ ∑ x_1 ∈ range 3, ∑ y ∈ PP, co p (x_1, y).1 (x_1, y).2 * f (x_1, y) x = …
    · refine sum_congr rfl fun M hM => sum_congr rfl fun r _ => ?_
      --> M : ℕ;  hM : M ∈ range 3;  r : ℕ;  x✝ : r ∈ PP
      --> ⊢ co p (M, r).1 (M, r).2 * f (M, r) x = gd M p r * (ob 0 r x * (ax M x * ev gp 10 (‖x‖ / Rr)))
      have l := rlt hM; have := Rpos; have := norm_pos_iff.2 x0
      --> l : M < 3;  this✝ : 0 < Rr;  this : 0 < ‖x‖
      have a (t) : ev (gq M) 11 t = Rr*t*ev gp 10 t := by rw [ev, sum_range_succ', ev, mul_sum]; simp [gq, l]; sc; /-> x✝ : x✝¹ ∈ range 10  ⊢ Rr * gp x✝¹ * t ^ (x✝¹ + 1) = Rr * t * (gp x✝¹ * t ^ x✝¹) -/ ring
      have b (t : ℝ) : ax M (t • x) = t * ax M x := by interval_cases M <;> simp [ax, mo, ex]
      simp only [co, l, if_true, f, ob, shp, e, a, b]; /-> ⊢ gd M p r * (ib x * (Rr * (‖x‖ / Rr) * ev gp 10 (‖x‖ / Rr) * rad 0 (sh 0 r) (‖x‖ / Rr)) * (Y (ag 0 r) (‖x‖⁻¹ • x) * (‖x‖⁻¹ * ax M x))) = gd M p r * (ib x * rad 0 (sh 0 r) (‖x‖ / Rr) * Y (ag 0 r) (‖x‖⁻¹ • x) * (ax M x * ev gp 10 (‖x‖ / Rr))) -/ field_simp
    --> ⊢ ∑ y ∈ PP, co p (3, y).1 (3, y).2 * f (3, y) x = ∑ x_1 ∈ PP, -(DD p x_1 * ob 0 x_1 x)
    · sc; simp only [f, shp, e, ob]; /-> x✝ : x✝¹ ∈ PP  ⊢ co p 3 x✝¹ * (ib x * (ev (gq 3) 11 (‖x‖ / Rr) * rad 0 (sh 0 x✝¹) (‖x‖ / Rr)) * (Y (ag 0 x✝¹) (‖x‖⁻¹ • x) * ax 3 (‖x‖⁻¹ • x))) = -(DD p x✝¹ * (ib x * rad 0 (sh 0 x✝¹) (‖x‖ / Rr) * Y (ag 0 x✝¹) (‖x‖⁻¹ • x))) -/ simp [co, ax, mo, ex, ev, gq, dle]
  · simp only [sum_product]; sc; sc; rw [ifz fun h => by simp [h]]; sc; sc; rw [ifz fun h => by simp [h], grr]; /-> x✝⁶ : x✝⁷ ∈ range 4;  x✝⁴ : x✝⁵ ∈ PP;  x✝² : x✝³ ∈ range 4;  x✝ : x✝¹ ∈ PP  ⊢ (long) -/ ring
theorem slice1 (A) {f : Space → ℝ} (h : ContDiff ℝ 1 f) : t2 h1 (fun p q => (∫ x, ob 0 p x * f x) * ∫ x, ob 0 q x * f x) ≤ (∫ x, ib x * (gdot f f x/2 + eta1 * f x^2) + vv x * f x^2) + 2 * ∑ M ∈ range 3, t2 (gd M) fun p r => (∫ x, ob 0 p x * f x) * ∫ x, ob 0 r x * fdp (3*A+M) (x+NN A) * f x := by
  have c := h.continuous
  --> c : Continuous f
  have N := HI.of (spib.mc (c.fun_pow 2)).i
  --> N : HI volume (fun x => ib x * f x ^ 2) (∫ (x : Space), ib x * f x ^ 2)
  rw [((HI.of ((spib.mc ((gdc h h).div_const 2)).i.fun_add (vvI (c.fun_pow 2)))).add (N.cm eta1)).eq (g := fun x => ib x * (gdot f f x/2 + eta1 * f x^2) + vv x * f x^2) fun x => by ring]
  --> ⊢ … ≤ ((∫ (x : Space), ib x * (gdot f f x / 2) + vv x * f x ^ 2) + eta1 * ∫ (x : Space), ib x * f x ^ 2) + …
  obtain ⟨ν, n0, n⟩ : ∃ ν, 0 ≤ ν ∧ ∫ x, ib x * f x^2 = ν^2 := ⟨_, Real.sqrt_nonneg _, (Real.sq_sqrt (N.pos fun x => mul_nonneg (ib0 x) (sq_nonneg _))).symm⟩
  rw [n] at N ⊢
  --> N : HI volume (fun x => ib x * f x ^ 2) (ν ^ 2)  ⊢ … ≤ … + eta1 * ν ^ 2 + …
  have N : HI volume (fun x => (ib x * f x)^2) (ν^2) := N.cg (fun x => by rw [mul_pow, ibsq]) rfl
  have O := oneb h
  --> O : ∑ p ∈ PP, ∑ q ∈ PP, dl (ag 0 p) (ag 0 q) * hr (sh 0 p) (sh 0 q) * ((∫ (x : Space), ob 0 p x * f x) * ∫ (x : Space), ob 0 q x * f x) ≤ ∫ (x : Space), ib x * (gdot f f x / 2) + vv x * f x ^ 2
  have S (M r) := (obS 0 r).mul ((fdpB (3*A+M)).comp (measurable_add_const (NN A)))
  --> S : ∀ (M r : ℕ), Sp fun x => ob 0 r x * fdp (3 * A + M) (x + NN A)
  have Z (p) := HI.of ((obS 0 p).mc c).i; have W (M r) := HI.of ((S M r).mc c).i
  --> Z : ∀ (p : ℕ), HI volume (fun x => ob 0 p x * f x) (∫ (x : Space), ob 0 p x * f x)
  --> W : ∀ (M r : ℕ), HI volume (fun x => ob 0 r x * fdp (3 * A + M) (x + NN A) * f x) (∫ (x : Space), ob 0 r x * fdp (3 * A + M) (x + NN A) * f x)
  obtain ⟨z, hz⟩ : ∃ z : ℕ → ℝ, ∀ p, ∫ x, ob 0 p x * f x = z p := ⟨_, fun _ => rfl⟩
  obtain ⟨w, hw⟩ : ∃ w : ℕ → ℕ → ℝ, ∀ M r, ∫ x, ob 0 r x * fdp (3*A+M) (x+NN A) * f x = w M r := ⟨_, fun _ _ => rfl⟩
  simp only [hz, hw] at O Z W ⊢
  --> O : ∑ x ∈ PP, ∑ x_1 ∈ PP, dl (ag 0 x) (ag 0 x_1) * hr (sh 0 x) (sh 0 x_1) * (z x * z x_1) ≤ …
  --> Z : ∀ (p : ℕ), HI volume (fun x => ob 0 p x * f x) (z p)
  --> W : ∀ (M r : ℕ), HI volume (fun x => ob 0 r x * fdp (3 * A + M) (x + NN A) * f x) (w M r)
  --> ⊢ (t2 h1 fun p q => z p * z q) ≤ … + 2 * ∑ x ∈ range 3, t2 (gd x) fun p r => z p * w x r
  have B := mul_nonneg f_h1.1 ((bessel (obO two_pos) (fun p => (Z p).cg (fun x => by rw [← mul_assoc, (obS 0 p).e]) rfl) N).pos fun _ => sq_nonneg _)
  --> B : 0 ≤ etas * (ν ^ 2 - ∑ p ∈ PP, z p ^ 2)
  have E (p) (hp : p ∈ PP) : |∑ M ∈ range 3, ∑ r ∈ PP, gd M p r * w M r - ∑ r ∈ PP, DD p r * z r| ≤ ep p * ν := by
    have T (M r) := (obS 0 r).mc (g := fun x => ax M x * ev gp 10 (‖x‖/Rr)) (by unfold ax; /-> M r : ℕ  ⊢ Continuous fun x => mo (ex M 0) (ex M 1) (ex M 2) x * ev gp 10 (‖x‖ / Rr) -/ fun_prop)
    --> T : ∀ (M r : ℕ), Sp fun x => ob 0 r x * (ax M x * ev gp 10 (‖x‖ / Rr))
    have V (M r) := HI.of ((T M r).mc c).i
    --> V : ∀ (M r : ℕ), HI volume (fun x => ob 0 r x * (ax M x * ev gp 10 (‖x‖ / Rr)) * f x) (∫ (x : Space), ob 0 r x * (ax M x * ev gp 10 (‖x‖ / Rr)) * f x)
    obtain ⟨v, l, R⟩ := resid p (rlt hp)
    --> v : ℝ;  l : v ≤ e0 p ^ 2
    --> R : HI volume (fun x => (∑ M ∈ range 3, ∑ r ∈ PP, gd M p r * (ob 0 r x * (ax M x * ev gp 10 (‖x‖ / Rr))) - ∑ r ∈ PP, DD p r * ob 0 r x) ^ 2) v
    have a := R.cs N (((HI.sum (range 3) fun M _ => HI.sum PP fun r _ => (V M r).cm (gd M p r)).sub (HI.sum PP fun r _ => (Z r).cm (DD p r))).cg (fun x => by
      --> x : Space
      --> ⊢ (∑ M ∈ range 3, ∑ r ∈ PP, gd M p r * (ob 0 r x * (ax M x * ev gp 10 (‖x‖ / Rr))) - ∑ r ∈ PP, DD p r * ob 0 r x) * (ib x * f x) = ∑ i ∈ range 3, ∑ i_1 ∈ PP, gd i p i_1 * (ob 0 i_1 x * (ax i x * ev gp 10 (‖x‖ / Rr)) * f x) - ∑ i ∈ PP, DD p i * (ob 0 i x * f x)
      by_cases k : ‖x‖ < Rr
      --> k : ‖x‖ < Rr
      · simp only [ib, if_pos k, Nat.cast_one, one_mul, sub_mul, sum_mul, mul_assoc]
      --> k : ¬‖x‖ < Rr
      · simp [(obS 0 _).2 x k]) rfl) l le_rfl (f_e0 p (rlt hp)).2.2.1 n0
    --> a : |(∑ i ∈ range 3, ∑ i_1 ∈ PP, gd i p i_1 * ∫ (x : Space), ob 0 i_1 x * (ax i x * ev gp 10 (‖x‖ / Rr)) * f x) - ∑ i ∈ PP, DD p i * z i| ≤ e0 p * ν
    rw [ep, add_mul, add_comm (e0 p * ν)]; refine (abs_tri _ _ _).trans (add_le_add ?_ a)
    --> ⊢ |… - ∑ i ∈ range 3, ∑ i_1 ∈ PP, gd i p i_1 * ∫ (x : Space), ob 0 i_1 x * (ax i x * ev gp 10 (‖x‖ / Rr)) * f x| ≤ (∑ M ∈ range 3, ∑ r ∈ PP, |gd M p r| * 3e-5) * ν
    simp only [sum_mul, ← sum_sub_distrib, ← mul_sub]
    --> ⊢ |∑ x ∈ range 3, ∑ x_1 ∈ PP, gd x p x_1 * (w x x_1 - ∫ (x_2 : Space), ob 0 x_1 x_2 * (ax x x_2 * ev gp 10 (‖x_2‖ / Rr)) * f x_2)| ≤ ∑ x ∈ range 3, ∑ i ∈ PP, |gd x p i| * 3e-5 * ν
    refine (abs_sum_le_sum_abs _ _).trans (sum_le_sum fun M hM => (abs_sum_le_sum_abs _ _).trans (sum_le_sum fun r hr => ?_))
    --> M : ℕ;  hM : M ∈ range 3;  r : ℕ;  hr : r ∈ PP
    --> ⊢ |gd M p r * (w M r - ∫ (x : Space), ob 0 r x * (ax M x * ev gp 10 (‖x‖ / Rr)) * f x)| ≤ |gd M p r| * 3e-5 * ν
    rw [mul_assoc]; refine absmul le_rfl ?_
    --> ⊢ |w M r - ∫ (x : Space), ob 0 r x * (ax M x * ev gp 10 (‖x‖ / Rr)) * f x| ≤ 3e-5 * ν
    have I := HI.of (Sp.i ⟨((S M r).1.sub (T M r).1).sq, fun x k => by simp [(obS 0 _).2 x k]⟩)
    --> I : HI volume (fun x => (ob 0 r x * fdp (3 * A + M) (x + NN A) - ob 0 r x * (ax M x * ev gp 10 (‖x‖ / Rr))) ^ 2) (∫ (x : Space), (ob 0 r x * fdp (3 * A + M) (x + NN A) - ob 0 r x * (ax M x * ev gp 10 (‖x‖ / Rr))) ^ 2)
    refine I.cs N (((W M r).sub (V M r)).cg (fun x => by conv_rhs => rw [← (obS 0 r).e]
                                                         --> x : Space
                                                         --> ⊢ (ob 0 r x * fdp (3 * A + M) (x + NN A) - …) * (ib x * f x) = ob 0 r x * ib x * fdp (3 * A + M) (x + NN A) * f x - ob 0 r x * ib x * (ax M x * ev gp 10 (‖x‖ / Rr)) * f x
                                                         ring) rfl) ((I.le ((obO two_pos r (rlt hr) r (rlt hr)).sq.cm (3e-5^2)) fun x => ?_).trans (by norm_num [dle])) le_rfl (by norm_num) n0
    --> x : Space  ⊢ (ob 0 r x * fdp (3 * A + M) (x + NN A) - …) ^ 2 ≤ 3e-5 ^ 2 * ob 0 r x ^ 2
    by_cases k : ‖x‖ < Rr
    --> k : ‖x‖ < Rr
    · rw [← mul_sub, mul_pow, mul_comm, ← sq_abs (_-_)]; gcongr; /-> ⊢ |fdp (3 * A + M) (x + NN A) - ax M x * ev gp 10 (‖x‖ / Rr)| ≤ 3e-5 -/ exact fdpa A (rlt hM) k
    --> k : ¬‖x‖ < Rr
    · simp [(obS 0 _).2 x k]
  have F := sum_le_sum (f := fun p => 2 * (z p * ∑ r ∈ PP, DD p r * z r)) (g := fun p => 2 * (z p * ∑ M ∈ range 3, ∑ r ∈ PP, gd M p r * w M r) + ep p * th p * ν^2 + ep p/th p * z p^2) fun p (hp : p ∈ PP) => by
    --> p : ℕ;  hp : p ∈ PP
    --> ⊢ 2 * (z p * ∑ r ∈ PP, DD p r * z r) ≤ 2 * (z p * ∑ M ∈ range 3, ∑ r ∈ PP, gd M p r * w M r) + ep p * th p * ν ^ 2 + ep p / th p * z p ^ 2
    have ⟨_, t, e, _⟩ := f_e0 p (rlt hp); have a := (abs_le.1 (absmul (le_refl |z p|) (E p hp))).1
    --> left✝ : 0 ≤ q1 p;  t : 0 < th p;  e : 0 ≤ e0 p
    --> right✝ : (∑ j ∈ range 4, ∑ r ∈ PP, if co p j r = 0 then 0 else ∑ k ∈ range 4, ∑ s ∈ PP, if co p k s = 0 then 0 else co p j r * co p k s * (grr (sh 0 r) (sh 0 s) j k * ym (ag 0 r) (ag 0 s) (ex j 0 + ex k 0) (ex j 1 + ex k 1) (ex j 2 + ex k 2))) ≤ e0 p ^ 2
    --> a : -(|z p| * (ep p * ν)) ≤ z p * (∑ M ∈ range 3, ∑ r ∈ PP, gd M p r * w M r - ∑ r ∈ PP, DD p r * z r)
    have b : 0 ≤ ep p/th p * (|z p| - th p*ν)^2 := by unfold ep; /-> ⊢ 0 ≤ (e0 p + ∑ M ∈ range 3, ∑ r ∈ PP, |gd M p r| * 3e-5) / th p * (|z p| - th p * ν) ^ 2 -/ positivity
    rw [← sq_abs (z p)]; have c := div_mul_cancel₀ (ep p) t.ne'; generalize ep p/th p = k at *; rw [← c] at a ⊢; /-> k : ℝ;  a : -(|z p| * (k * th p * ν)) ≤ z p * (∑ M ∈ range 3, ∑ r ∈ PP, gd M p r * w M r - ∑ r ∈ PP, DD p r * z r);  b : 0 ≤ k * (|z p| - th p * ν) ^ 2;  c : k * th p = ep p  ⊢ 2 * (z p * ∑ r ∈ PP, DD p r * z r) ≤ … + k * th p * th p * ν ^ 2 + k * |z p| ^ 2 -/ linarith
  --> F : ∑ i ∈ PP, 2 * (z i * ∑ r ∈ PP, DD i r * z r) ≤ ∑ i ∈ PP, (2 * (z i * ∑ M ∈ range 3, ∑ r ∈ PP, gd M i r * w M r) + ep i * th i * ν ^ 2 + ep i / th i * z i ^ 2)
  have e1 : t2 h1 (fun p q => z p * z q) = ∑ p ∈ PP, ∑ q ∈ PP, dl (ag 0 p) (ag 0 q) * hr (sh 0 p) (sh 0 q) * (z p*z q) + 2 * ∑ p ∈ PP, z p * ∑ r ∈ PP, DD p r * z r + (etas * ∑ p ∈ PP, z p^2 - ∑ p ∈ PP, ep p/th p * z p^2) := by
    simp only [t2, h1, add_mul, sum_add_distrib, mul_sum, ← sum_sub_distrib]; congr 1; congr 1; sc; sc; /-> x✝² : x✝³ ∈ PP;  x✝ : x✝¹ ∈ PP  ⊢ 2 * DD x✝³ x✝¹ * (z x✝³ * z x✝¹) = 2 * (z x✝³ * (DD x✝³ x✝¹ * z x✝¹)) -/ ring
    --> ⊢ ∑ x ∈ PP, ∑ x_1 ∈ PP, dl x x_1 * (etas - ep x / th x) * (z x * z x_1) = ∑ x ∈ PP, (etas * z x ^ 2 - ep x / th x * z x ^ 2)
    dls; sc; /-> x✝ : x✝¹ ∈ PP  ⊢ (etas - ep x✝¹ / th x✝¹) * (z x✝¹ * z x✝¹) = etas * z x✝¹ ^ 2 - ep x✝¹ / th x✝¹ * z x✝¹ ^ 2 -/ ring
  have e2 : ∑ M ∈ range 3, t2 (gd M) (fun p r => z p * w M r) = ∑ p ∈ PP, z p * ∑ M ∈ range 3, ∑ r ∈ PP, gd M p r * w M r := by simp only [t2, mul_sum]; rw [sum_comm]; sc; sc; sc; /-> x✝⁴ : x✝⁵ ∈ PP;  x✝² : x✝³ ∈ range 3;  x✝ : x✝¹ ∈ PP  ⊢ gd x✝³ x✝⁵ x✝¹ * (z x✝⁵ * w x✝³ x✝¹) = z x✝⁵ * (gd x✝³ x✝⁵ x✝¹ * w x✝³ x✝¹) -/ ring
  simp only [sum_add_distrib, ← mul_sum, ← sum_mul] at F; rw [e1, e2, eta1]; linarith
def U2 (x : Space × Space) := ib x.1 * ib x.2 * (UU ‖x.1-x.2‖/2 + eta2)
theorem U2I : Integrable U2 v2 := by
  have b : BM fun x : Space × Space => 1 - erf (0.54*‖x.1-x.2‖) := (BM.const 1).sub ⟨erfm.measurable.comp (by fun_prop), 1, fun x => by rw [abs_of_nonneg (erf0 (by positivity))]; /-> x : Space × Space  ⊢ erf (0.54 * ‖x.1 - x.2‖) ≤ 1 -/ exact erf1 (by positivity)⟩
  exact ((((HI.of (b.imul (sing2 ibB ibI ibB ibI))).cm (1/2)).add (((HI.of ibI).prod (.of ibI)).cm eta2)).cg (fun x => by unfold U2 UU; ring) rfl).1
theorem kU {d : ℝ} (h : 0 < d) (k : d < 2*Rr) : 1 ≤ kk 0 (d/Rr) * UU d := by
  have R := Rpos
  --> R : 0 < Rr
  obtain ⟨i, hi, a, b⟩ := cellx 3000000 (by norm_num) (x := d/(2*Rr)) (by positivity) ((div_lt_one (by positivity)).2 k)
  --> i : ℕ;  hi : i < 3000000;  a : ↑i / ↑3000000 ≤ d / (2 * Rr);  b : d / (2 * Rr) ≤ (↑i + 1) / ↑3000000
  have e (t) : ev (Gc 0) 24 t = t^2 * ev G0 22 t := by rw [ev, sum_range_succ', sum_range_succ', ev, mul_sum]; simp [Gc]; sc; /-> x✝ : x✝¹ ∈ range 22  ⊢ G0 x✝¹ * t ^ (x✝¹ + 1 + 1) = t ^ 2 * (G0 x✝¹ * t ^ x✝¹) -/ ring
  have c := (f_G0.2 i hi).trans (mul_le_mul (b := ev G0 22 (d/Rr)) (d := 1 - erf (0.54*d)) (sum_le_sum fun n hn => by have := f_G0.1 n (rlt hn); gcongr; simp only [Nat.cast_ofNat] at a; rw [mul_comm 2 Rr, ← div_div] at a; linarith) (sub_le_sub_left (erfm (by simp only [Nat.cast_ofNat] at b; rw [div_le_iff₀ (by positivity)] at b; linarith)) _) (sub_nonneg.2 (erf1 (by positivity))) (sum_nonneg fun n hn => by have := f_G0.1 n (rlt hn); /-> n : ℕ;  hn : n ∈ range 22;  this : 0 ≤ G0 n  ⊢ 0 ≤ G0 n * (d / Rr) ^ n -/ positivity))
  --> c : Rr ≤ ev G0 22 (d / Rr) * (1 - erf (0.54 * d))
  refine ((one_le_div R).2 c).trans_eq ?_; rw [kk, e, UU]; /-> ⊢ ev G0 22 (d / Rr) * (1 - erf (0.54 * d)) / Rr = (d / Rr) ^ 2 * ev G0 22 (d / Rr) / (d / Rr) * ((1 - erf (0.54 * d)) * d⁻¹) -/ field_simp
theorem obbI {f : Space × Space → ℝ} (h : BM f) (p q) : Integrable (fun x => ob 0 p x.1 * ob 0 q x.2 * f x) v2 := h.muli ((obS 0 p).i.mul_prod (obS 0 q).i)
theorem slice2 {f : Space × Space → ℝ} (h : BM f) : qf PP (fun p q => ∫ x, ob 0 p x.1 * ob 0 q x.2 * f x ∂v2) Zf ≤ ∫ x, U2 x * f x^2 ∂v2 := by
  have Z (p q) := HI.of (obbI h p q); have U := HI.of (h.sq.muli U2I)
  --> Z : ∀ (p q : ℕ), HI v2 (fun x => ob 0 p x.1 * ob 0 q x.2 * f x) (∫ (x : Space × Space), ob 0 p x.1 * ob 0 q x.2 * f x ∂v2)
  --> U : HI v2 (fun x => U2 x * f x ^ 2) (∫ (x : Space × Space), U2 x * f x ^ 2 ∂v2)
  obtain ⟨z, hz⟩ : ∃ z : ℕ → ℕ → ℝ, ∀ p q, ∫ x, ob 0 p x.1 * ob 0 q x.2 * f x ∂v2 = z p q := ⟨_, fun _ _ => rfl⟩
  simp only [hz] at Z ⊢
  --> Z : ∀ (p q : ℕ), HI v2 (fun x => ob 0 p x.1 * ob 0 q x.2 * f x) (z p q)
  --> ⊢ qf PP (fun p q => z p q) Zf ≤ ∫ (x : Space × Space), U2 x * f x ^ 2 ∂v2
  obtain ⟨ν, n0, N⟩ : ∃ ν, 0 ≤ ν ∧ HI v2 (fun x => (ib x.1 * ib x.2 * f x)^2) (ν^2) := ⟨_, Real.sqrt_nonneg _, by simpa only [mul_pow, ibsq] using h.sq.muli (ibI.mul_prod ibI), (Real.sq_sqrt (integral_nonneg fun _ => sq_nonneg _)).symm⟩
  have b (p) (hp : p < no 0) (q) (hq : q < no 0) : |z p q| ≤ 1*ν := HI.cs (f := fun x => ob 0 p x.1 * ob 0 q x.2) (((obO two_pos p hp p hp).prod (obO two_pos q hq q hq)).cg (fun x => by ring) rfl) N ((Z p q).cg (fun x => by
    --> p : ℕ;  hp : p < no 0;  q : ℕ;  hq : q < no 0;  x : Space × Space
    --> ⊢ ob 0 p x.1 * ob 0 q x.2 * (ib x.1 * ib x.2 * f x) = ob 0 p x.1 * ob 0 q x.2 * f x
    conv_rhs => rw [← (obS 0 p).e, ← (obS 0 q).e]
    --> ⊢ ob 0 p x.1 * ob 0 q x.2 * (ib x.1 * ib x.2 * f x) = ob 0 p x.1 * ib x.1 * (ob 0 q x.2 * ib x.2) * f x
    ring) rfl) (by simp [dle]) le_rfl zero_le_one n0
  obtain ⟨w, hw, e⟩ : ∃ w : ℕ → ℕ → ℝ, (∀ p < no 0, ∀ q < no 0, |w p q| ≤ 1) ∧ ∀ p ∈ PP, ∀ q ∈ PP, z p q = ν * w p q := ⟨fun p q => z p q/ν, fun p hp q hq => by rw [abs_div, abs_of_nonneg n0]; exact div_le_one_of_le₀ (by linarith [b p hp q hq]) n0, fun p hp q hq => (mul_div_cancel_of_imp' fun k => by simpa [k] using b p (rlt hp) q (rlt hq)).symm⟩
  obtain ⟨X, hX⟩ := baz w hw
  --> X : ℕ → ℕ → ℝ;  hX : qf PP w Zf ≤ ∑ p ∈ PP, ∑ q ∈ PP, X p q * w p q - qf PP X (VV 0) / 2 + eta2
  have V := HI.sum PP fun p hp => HI.sum PP fun q hq => HI.sum PP fun r hr => HI.sum PP fun s h4 => (VVe two_pos (rlt hp) (rlt hq) (rlt hr) (rlt h4)).cm (X p q*X r s)
  --> V : HI v2 (fun x => ∑ i ∈ PP, ∑ i_1 ∈ PP, ∑ i_2 ∈ PP, ∑ i_3 ∈ PP, X i i_1 * X i_2 i_3 * (ob 0 i x.1 * ob 0 i_2 x.1 * (ob 0 i_1 x.2 * ob 0 i_3 x.2 * kk 0 (‖x.1 - x.2‖ / Rr)))) (∑ i ∈ PP, ∑ i_1 ∈ PP, ∑ i_2 ∈ PP, ∑ i_3 ∈ PP, X i i_1 * X i_2 i_3 * VV 0 i i_1 i_2 i_3)
  have V : HI v2 (fun x => (∑ p ∈ PP, ∑ q ∈ PP, X p q * (ob 0 p x.1 * ob 0 q x.2))^2 * kk 0 (‖x.1-x.2‖/Rr)) (qf PP X (VV 0)) := V.cg (fun x => by rw [pow_two, mul_assoc]; simp only [sum_mul]; simp only [mul_sum]; sc; sc; sc; sc; ring) rfl
  have L : HI v2 (fun x => (∑ p ∈ PP, ∑ q ∈ PP, X p q * (ob 0 p x.1 * ob 0 q x.2)) * f x) (ν * ∑ p ∈ PP, ∑ q ∈ PP, X p q * w p q) := (HI.sum PP fun p _ => HI.sum PP fun q _ => (Z p q).cm (X p q)).cg (fun x => by simp only [sum_mul, mul_assoc]) (by simp +contextual only [e, mul_sum, mul_left_comm])
  have H := (((L.cm ν).sub (V.cm (ν^2/2))).add (N.cm eta2)).lea U ((aep volume).mono fun x ne => by
    --> x : Space × Space;  ne : x.1 ≠ x.2
    --> ⊢ ν * ((∑ p ∈ PP, ∑ q ∈ PP, X p q * (ob 0 p x.1 * ob 0 q x.2)) * f x) - ν ^ 2 / 2 * ((∑ p ∈ PP, ∑ q ∈ PP, X p q * (ob 0 p x.1 * ob 0 q x.2)) ^ 2 * kk 0 (‖x.1 - x.2‖ / Rr)) + eta2 * (ib x.1 * ib x.2 * f x) ^ 2 ≤ U2 x * f x ^ 2
    by_cases a : ‖x.1‖ < Rr; swap; /-> a : ¬‖x.1‖ < Rr -/ simp [U2, spib.2 _ a, (obS 0 _).2 _ a]
    --> a : ‖x.1‖ < Rr
    by_cases b : ‖x.2‖ < Rr; swap; /-> b : ¬‖x.2‖ < Rr -/ simp [U2, spib.2 _ b, (obS 0 _).2 _ b]
    --> b : ‖x.2‖ < Rr
    have k := kU (norm_sub_pos_iff.2 ne) (by linarith [norm_sub_le x.1 x.2]); have u := UU0 (norm_nonneg (x.1-x.2))
    --> k : 1 ≤ kk 0 (‖x.1 - x.2‖ / Rr) * UU ‖x.1 - x.2‖;  u : 0 ≤ UU ‖x.1 - x.2‖
    simp only [U2, ib, a, b, if_true]; generalize ∑ p ∈ PP, ∑ q ∈ PP, X p q * (ob 0 p x.1 * ob 0 q x.2) = t; generalize UU _ = U at *; generalize kk _ _ = K at *
    --> t U : ℝ;  u : 0 ≤ U;  K : ℝ;  k : 1 ≤ K * U
    --> ⊢ ν * (t * f x) - ν ^ 2 / 2 * (t ^ 2 * K) + eta2 * (1 * 1 * f x) ^ 2 ≤ 1 * 1 * (U / 2 + eta2) * f x ^ 2
    refine le_of_mul_le_mul_left ?_ (show 0 < K by nlinarith)
    --> ⊢ K * (… + eta2 * (1 * 1 * f x) ^ 2) ≤ K * (1 * 1 * (U / 2 + eta2) * f x ^ 2)
    linarith [sq_nonneg (K*ν*t-f x), mul_le_mul_of_nonneg_right k (sq_nonneg (f x))])
  --> H : ν * (ν * ∑ p ∈ PP, ∑ q ∈ PP, X p q * w p q) - ν ^ 2 / 2 * qf PP X (VV 0) + eta2 * ν ^ 2 ≤ ∫ (x : Space × Space), U2 x * f x ^ 2 ∂v2
  rw [show qf PP z Zf = ν^2 * qf PP w Zf by simp +contextual only [qf, e, mul_sum]; sc; sc; sc; sc; /-> x✝⁷ : ℕ;  x✝⁶ : x✝⁷ ∈ PP;  x✝⁵ : ℕ;  x✝⁴ : x✝⁵ ∈ PP;  x✝³ : ℕ;  x✝² : x✝³ ∈ PP;  x✝¹ : ℕ;  x✝ : x✝¹ ∈ PP  ⊢ ν * w x✝⁷ x✝⁵ * (ν * w x✝³ x✝¹) * Zf x✝⁷ x✝⁵ x✝³ x✝¹ = ν ^ 2 * (w x✝⁷ x✝⁵ * w x✝³ x✝¹ * Zf x✝⁷ x✝⁵ x✝³ x✝¹) -/ ring]
  --> ⊢ ν ^ 2 * qf PP w Zf ≤ ∫ (x : Space × Space), U2 x * f x ^ 2 ∂v2
  linarith [mul_le_mul_of_nonneg_left hX (sq_nonneg ν)]
end Low
section Low2
abbrev XS := Space × Bool
def mB (ρ : ℝ) : Measure Space := volume.restrict (Metric.ball 0 (max ρ 11))
instance (ρ) : IsFiniteMeasure (mB ρ) := isFiniteMeasure_restrict.2 measure_ball_lt_top.ne
instance (ρ) : NullSingletonClass (mB ρ) := by unfold mB; /-> ⊢ NullSingletonClass (volume.restrict (Metric.ball 0 (max ρ 11))) -/ infer_instance
abbrev mX (ρ : ℝ) : Measure XS := (mB ρ).prod Measure.count
theorem mXe (ρ) : mX ρ = (mB ρ).map (·, true) + (mB ρ).map (·, false) := by
  rw [mX, Measure.count, Measure.sum_fintype, Fintype.sum_bool, Measure.prod_add, Measure.prod_dirac, Measure.prod_dirac]
theorem outB {ρ A x} (h : A < 13) (k : x ∉ Metric.ball (0:Space) (max ρ 11)) : ¬‖x-NN A‖ < Rr := by
  rw [mem_ball_zero_iff] at k; unfold Rr; /-> k : ¬‖x‖ < max ρ 11  ⊢ ¬‖x - NN A‖ < 2.95 -/ linarith [NNb h, le_max_right ρ 11, norm_sub_norm_le x (NN A)]
theorem trI (ρ) {A} (h : A < 13) {F : XS → ℝ} {v : Bool → ℝ} (k : ∀ b, HI volume (fun x => F (x+NN A, b)) (v b)) (z : ∀ y, ¬‖y.1-NN A‖ < Rr → F y = 0) : HI (mX ρ) F (∑ b, v b) := by
  have (b : Bool) : HI ((mB ρ).map (·, b)) F (v b) := .map (measurableEmbedding_prod_mk_right b) (HI.res (by simpa using (k b).tr (NN A)) _ fun x l => z _ (outB h l))
  rw [mXe, Fintype.sum_bool]; /-> ⊢ HI (Measure.map (fun x => (x, true)) (mB ρ) + Measure.map (fun x => (x, false)) (mB ρ)) F (v true + v false) -/ exact (this _).addm (this _)
theorem trI2 (ρ) {A} (h : A < 13) {F : XS × XS → ℝ} {v : Bool → Bool → ℝ} (k : ∀ a b, HI v2 (fun x => F ((x.1+NN A, a), (x.2+NN A, b))) (v a b)) (z : ∀ y, ¬‖y.1.1-NN A‖ < Rr ∨ ¬‖y.2.1-NN A‖ < Rr → F y = 0) : HI ((mX ρ).prod (mX ρ)) F (∑ a, ∑ b, v a b) := by
  have (a b : Bool) : HI (((mB ρ).map (·, a)).prod ((mB ρ).map (·, b))) F (v a b) := by
    rw [Measure.map_prod_map _ _ (by fun_prop) (by fun_prop), mB, Measure.prod_restrict]
    --> ⊢ HI (Measure.map (Prod.map (fun x => (x, a)) fun x => (x, b)) ((volume.prod volume).restrict (Metric.ball 0 (max ρ 11) ×ˢ Metric.ball 0 (max ρ 11)))) F (v a b)
    exact .map ((measurableEmbedding_prod_mk_right a).prodMap (measurableEmbedding_prod_mk_right b)) (HI.res (by simpa [Prod.map] using (k a b).tr2 (NN A)) _ fun x l => z _ ((not_and_or.1 l).imp (outB h) (outB h)))
  rw [mXe, Measure.add_prod]; simp only [Measure.prod_add, Fintype.sum_bool]; exact ((this ..).addm (this ..)).addm ((this ..).addm (this ..))
def uo [FF] (A : ℕ) (a : Bool) (p : ℕ) : BF XS := ⟨fun y => (if y.2 = a then 1 else 0) * ob 0 p (y.1-NN A), (BM.comp (f := fun b : Bool => if b = a then 1 else 0) ⟨measurable_of_finite _, 1, fun b => by cases a <;> cases b <;> simp⟩ measurable_snd).mul ((obS 0 p).1.comp (by fun_prop))⟩
def Tk {N} (f : (Fin N → Space) → ℝ) (i : Fin N) (x : Fin N → Space) := gdot (fun y => f (Function.update x i y)) (fun y => f (Function.update x i y)) (x i) / 2
theorem Tke {N} {f : (Fin N → Space) → ℝ} (h : ContDiff ℝ 1 f) (i x) : Tk f i x = ∑ k, fderiv ℝ f x (Pi.single i (eb k))^2/2 := by
  have := ((h.differentiable one_ne_zero _).hasFDerivAt.comp (x i) (hasFDerivAt_update (𝕜 := ℝ) x (i := i) (x i))).fderiv
  --> this : fderiv ℝ (f ∘ Function.update x i) (x i) = fderiv ℝ f (Function.update x i (x i)) ∘SL ContinuousLinearMap.pi (Pi.single i (ContinuousLinearMap.id ℝ Space))
  simp only [Function.comp_def, Function.update_eq_self] at this
  --> this : fderiv ℝ (fun x_1 => f (Function.update x i x_1)) (x i) = fderiv ℝ f x ∘SL …
  rw [Tk, gdot, sum_div, this]; sc; rw [← pow_two, ContinuousLinearMap.comp_apply]; congr 3; ext1 j; /-> x✝¹ : Fin 3;  x✝ : x✝¹ ∈ univ;  j : Fin N  ⊢ (ContinuousLinearMap.pi (Pi.single i (ContinuousLinearMap.id ℝ Space))) (eb x✝¹) j = Pi.single i (eb x✝¹) j -/ by_cases k : j = i <;> simp [k, Pi.single_apply]
theorem kine {N} {f : (Fin N → Space) → ℝ} (h : ContDiff ℝ 1 f) (x) : kinetic (fun _ => 1) f x = ∑ i, Tk f i x := by simp [kinetic, Tke h, eb]
theorem Tkp {N} (f : (Fin N → Space) → ℝ) (c : ℝ) (σ : Equiv.Perm (Fin N)) (i x) : Tk (fun x => c * f (x∘σ)) (σ i) x = c^2 * Tk f i (x∘σ) := by
  have e (g : Space → ℝ) : fderiv ℝ (fun y => c * g y) = c • fderiv ℝ g := fderiv_const_smul_field (f := g) c
  simp [Tk, Function.update_comp_equiv, gdot, e, Fin.sum_univ_three]; ring
theorem csB {N} {f : (Fin N → Space) → ℝ} (h : Continuous f) (k : HasCompactSupport f) : BM f := ⟨h.measurable, h.bounded_above_of_compact_support k⟩
theorem TkB {N} {f : (Fin N → Space) → ℝ} (h : ContDiff ℝ 1 f) (k : HasCompactSupport f) (i) : BM (Tk f i) := by
  rw [funext (Tke h i)]; /-> ⊢ BM fun x => ∑ k, (fderiv ℝ f x) (Pi.single i (eb k)) ^ 2 / 2 -/ exact BM.sum _ fun j => (csB ((h.continuous_fderiv one_ne_zero).clm_apply continuous_const) (k.fderiv_apply ℝ _)).sq.mul (.const _)
def jn {N} (F : (Fin N → Bool) → (Fin N → Space) → ℝ) (z : Fin N → XS) := F (Prod.snd ∘ z) (Prod.fst ∘ z)
theorem jnB {N} {F : (Fin N → Bool) → (Fin N → Space) → ℝ} (h : ∀ s, BM (F s)) : BM fun p : (Fin N → Space) × (Fin N → Bool) => F p.2 p.1 := by
  choose m C k using h; /-> m : ∀ (s : Fin N → Bool), Measurable (F s);  C : (Fin N → Bool) → ℝ;  k : ∀ (s : Fin N → Bool) (x : Fin N → Space), |F s x| ≤ C s -/ exact ⟨measurable_from_prod_countable_left m, ⨆ s, C s, fun p => (k _ _).trans (le_ciSup (Finite.bddAbove_range C) _)⟩
theorem jnB' {N} {F : (Fin N → Bool) → (Fin N → Space) → ℝ} (h : ∀ s, BM (F s)) : BM (jn F) := (jnB h).comp (MeasurableEquiv.arrowProdEquivProdArrow Space Bool (Fin N)).measurable
theorem jnI {N ρ} {F : (Fin N → Bool) → (Fin N → Space) → ℝ} {v : _ → ℝ} (h : ∀ s, HI (pm (mB ρ) N) (F s) (v s)) : HI (pm (mX ρ) N) (jn F) (∑ s, v s) := by
  refine (HI.mp (f := fun p => F p.2 p.1) ⟨measurePreserving_arrowProdEquivProdArrow Space Bool (Fin N) (fun _ => mB ρ) (fun _ => .count), MeasurableEquiv.measurableEmbedding _⟩).2 ?_
  --> ⊢ HI ((Measure.pi fun i => mB ρ).prod (Measure.pi fun i => Measure.count)) (fun p => F p.2 p.1) (∑ s, v s)
  exact (HI.sum univ fun s _ => (h s).prod (.of (f := fun t => if t = s then 1 else 0) .of_finite)).cg (by simp) (by sc; rw [integral_fintype .of_finite]; /-> x✝¹ : Fin N → Bool;  x✝ : x✝¹ ∈ univ  ⊢ v x✝¹ = v x✝¹ * ∑ x, (Measure.pi fun i => Measure.count).real {x} • if x = x✝¹ then 1 else 0 -/ simp [Measure.real])
variable [FF]
def wd (I : ℕ) : BF XS := ⟨_, (fdpB I).comp measurable_fst⟩
theorem atom (ρ) {n A} (hA : A < 13) (Ψ : AS XS (n+2)) (F) (hF : Ψ.1 = jn F) (d : ∀ s, ContDiff ℝ 1 (F s)) (b : BM (jn fun s => Tk (F s) 0)) (c : ℕ → ℝ) : ∃ a1 a2,
    HI (pm (mX ρ) (n+2)) (fun z => ib ((z 0).1-NN A) * (jn (fun s => Tk (F s) 0) z + eta1 * Ψ.1 z^2) + vv ((z 0).1-NN A) * Ψ.1 z^2) a1 ∧ HI (pm (mX ρ) (n+2)) (fun z => U2 ((z 0).1-NN A, (z 1).1-NN A) * Ψ.1 z^2) a2 ∧
    0 ≤ (n+2)*a1 + (n+2)*(n+1)*a2 + (n+2).factorial * (cst * ip (mX ρ) Ψ Ψ + ∑ M ∈ range 3, ip (mX ρ) (mF (c (3*A+M)) (wd (3*A+M)) Ψ) (mF (c (3*A+M)) (wd (3*A+M)) Ψ)) := by
  have i1 {g : Space → ℝ} (h : Integrable g) : Integrable (fun z => g ((z 0).1-NN A)) (pm (mX ρ) (n+2)) := integrable_comp_eval (μ := fun _ => mX ρ) (f := fun y : XS => g (y.1-NN A)) (Integrable.comp_fst (μ := mB ρ) (f := fun x => g (x-NN A)) (Integrable.restrict (μ := volume) (h.comp_sub_right (NN A))) _)
  have H1 := HI.of (((b.add ((AS.b Ψ).sq.cmul eta1)).muli (i1 ibI)).fun_add ((AS.b Ψ).sq.muli (i1 (g := vv) (by simpa using vvI (continuous_const (y := 1))))))
  --> H1 : HI (pm (mX ρ) (n + 2)) (fun i => ib ((i 0).1 - NN A) * (jn (fun s => Tk (F s) 0) i + eta1 * ↑Ψ i ^ 2) + vv ((i 0).1 - NN A) * ↑Ψ i ^ 2) (∫ (x : Fin (n + 2) → XS), ib ((x 0).1 - NN A) * (jn (fun s => Tk (F s) 0) x + eta1 * ↑Ψ x ^ 2) + vv ((x 0).1 - NN A) * ↑Ψ x ^ 2 ∂pm (mX ρ) (n + 2))
  have H2 := HI.of ((AS.b Ψ).sq.muli (int2 (trI2 ρ hA (F := fun y => U2 (y.1.1-NN A, y.2.1-NN A)) (v := fun _ _ => ∫ x, U2 x ∂v2) (fun _ _ => by simpa using HI.of U2I) (by rintro y (h|h) <;> simp [U2, ib, h])).1 (i := (0 : Fin (n+2))) (j := 1) (by simp)))
  --> H2 : HI (pm (mX ρ) (n + 2)) (fun x => U2 ((x 0, x 1).1.1 - NN A, (x 0, x 1).2.1 - NN A) * ↑Ψ x ^ 2) (∫ (x : Fin (n + 2) → XS), U2 ((x 0, x 1).1.1 - NN A, (x 0, x 1).2.1 - NN A) * ↑Ψ x ^ 2 ∂pm (mX ρ) (n + 2))
  refine ⟨_, _, H1, H2, ?_⟩
  --> ⊢ 0 ≤ (↑n + 2) * ∫ (x : Fin (n + 2) → XS), ib ((x 0).1 - NN A) * (jn (fun s => Tk (F s) 0) x + eta1 * ↑Ψ x ^ 2) + vv ((x 0).1 - NN A) * ↑Ψ x ^ 2 ∂pm (mX ρ) (n + 2) + (↑n + 2) * (↑n + 1) * ∫ (x : Fin (n + 2) → XS), U2 ((x 0, x 1).1.1 - NN A, (x 0, x 1).2.1 - NN A) * ↑Ψ x ^ 2 ∂pm (mX ρ) (n + 2) + …
  have sp (a p) {G : XS → ℝ} (h : BM G) : HI (mX ρ) (fun y => (uo A a p).f y * G y) (∫ x, ob 0 p x * G (x+NN A, a)) :=
    (trI ρ hA (v := fun b => if b = a then ∫ x, ob 0 p x * G (x+NN A, a) else 0) (F := fun y => (uo A a p).f y * G y) (fun b => by
      --> a : Bool;  p : ℕ;  G : XS → ℝ;  h : BM G;  b : Bool
      --> ⊢ HI volume (fun x => (uo A a p).f (x + NN A, b) * G (x + NN A, b)) (if b = a then ∫ (x : Space), ob 0 p x * G (x + NN A, a) else 0)
      by_cases k : b = a <;> simp only [uo, k, if_true, if_false, zero_mul, HI.zero, one_mul, add_sub_cancel_right]
      --> k : b = a
      --> ⊢ HI volume (fun x => ob 0 p x * G (x + NN A, a)) (∫ (x : Space), ob 0 p x * G (x + NN A, a))
      exact .of ((obS 0 p).mul (h.comp (by fun_prop))).i) fun y k => by simp [uo, (obS 0 p).2 _ k]).cg (fun _ => rfl) (by simp)
  have M := many (mX ρ) (uo A) Ψ (fun p hp q hq a b => by rw [(sp a p (uo A b q).b).2]; by_cases k : a = b <;> simp [uo, k, (obO two_pos p (rlt hp) q (rlt hq)).2]) (fun M => c (3*A+M)) (fun M => wd (3*A+M))
  --> M : 2 * ∑ M ∈ range 3, t2 (gd M) (ga (mX ρ) (uo A) (fun a r => (wd (3 * A + M)).mul (uo A a r)) Ψ) ≤ t2 h1 (ga (mX ρ) (uo A) (uo A) Ψ) + t4 Zf (Ga (mX ρ) (uo A) Ψ) + cst * ((ip (mX ρ)) Ψ) Ψ + ∑ M ∈ range 3, ((ip (mX ρ)) (mF (c (3 * A + M)) (wd (3 * A + M)) Ψ)) (mF (c (3 * A + M)) (wd (3 * A + M)) Ψ)
  have G (h : ℕ → ℕ → ℝ) (v : Bool → ℕ → BF XS) : HI (pm (mX ρ) (n+1)) (fun x => ∑ a, t2 h fun p q => (aa (mX ρ) (uo A a p) Ψ).1 x * (aa (mX ρ) (v a q) Ψ).1 x) ((n+1).factorial * t2 h (ga (mX ρ) (uo A) v Ψ)) :=
    (HI.sum univ fun a _ => HI.sum PP fun p _ => HI.sum PP fun q _ => (iph (mX ρ) (aa (mX ρ) (uo A a p) Ψ) (aa (mX ρ) (v a q) Ψ)).cm (h p q)).cg (fun _ => rfl) (by simp only [t2, ga, mul_sum]; rw [← in2]; sc; sc; sc; /-> h : ℕ → ℕ → ℝ;  v : Bool → ℕ → BF XS;  x✝⁵ : Bool;  x✝⁴ : x✝⁵ ∈ univ;  x✝² : x✝³ ∈ PP;  x✝ : x✝¹ ∈ PP  ⊢ ↑(n + 1).factorial * (h x✝³ x✝¹ * ((ip (mX ρ)) (aa (mX ρ) (uo A x✝⁵ x✝³) Ψ)) (aa (mX ρ) (v x✝⁵ x✝¹) Ψ)) = h x✝³ x✝¹ * (↑(n + 1).factorial * ((ip (mX ρ)) (aa (mX ρ) (uo A x✝⁵ x✝³) Ψ)) (aa (mX ρ) (v x✝⁵ x✝¹) Ψ)) -/ ring)
  have L1 := (G h1 (uo A)).le (H1.cons.add ((HI.sum (range 3) fun M _ => G (gd M) fun a r => (wd (3*A+M)).mul (uo A a r)).cm 2)) fun x => by
    --> x : Fin (n + 1) → XS
    --> ⊢ (∑ a, t2 h1 fun p q => ↑(aa (mX ρ) (uo A a p) Ψ) x * ↑(aa (mX ρ) (uo A a q) Ψ) x) ≤ ∫ (y : XS), ib ((Fin.cons y x 0).1 - NN A) * (jn (fun s => Tk (F s) 0) (Fin.cons y x) + eta1 * ↑Ψ (Fin.cons y x) ^ 2) + vv ((Fin.cons y x 0).1 - NN A) * ↑Ψ (Fin.cons y x) ^ 2 ∂mX ρ + 2 * ∑ i ∈ range 3, ∑ a, t2 (gd i) fun p q => ↑(aa (mX ρ) (uo A a p) Ψ) x * ↑(aa (mX ρ) ((wd (3 * A + i)).mul (uo A a q)) Ψ) x
    let f (a y) := Ψ.1 (Fin.cons (y+NN A, a) x)
    have fe (a) : f a = fun y => F (Fin.cons a (Prod.snd∘x)) (Fin.cons (y+NN A) (Prod.fst∘x)) := by simp [f, hF, jn, Fin.comp_cons]
    have fd (a) : ContDiff ℝ 1 (f a) := by rw [fe]; /-> ⊢ ContDiff ℝ 1 fun y => F (Fin.cons a (Prod.snd ∘ x)) (Fin.cons (y + NN A) (Prod.fst ∘ x)) -/ exact (d _).comp (contDiff_pi.2 fun i => by cases i using Fin.cases <;> simp <;> fun_prop)
    rw [(trI ρ hA (fun a => (HI.of ((spib.mc (((gdc (fd a) (fd a)).div_const 2).fun_add (((fd a).continuous.fun_pow 2).const_mul eta1))).i.fun_add (vvI ((fd a).continuous.fun_pow 2)))).cg (fun y => ?_) rfl) fun y k => by simp [vv, ib, k]).2, sum_comm, mul_sum, ← sum_add_distrib]
    --> ⊢ … ≤ ∑ x_1, ((∫ (x : Space), ib x * (gdot (f x_1) (f x_1) x / 2 + eta1 * f x_1 x ^ 2) + vv x * f x_1 x ^ 2) + 2 * ∑ x_2 ∈ range 3, t2 (gd x_2) fun p q => ↑(aa (mX ρ) (uo A x_1 p) Ψ) x * ↑(aa (mX ρ) ((wd (3 * A + x_2)).mul (uo A x_1 q)) Ψ) x)
    · refine sum_le_sum fun a _ => ?_
      --> a : Bool;  x✝ : a ∈ univ
      --> ⊢ (t2 h1 …) ≤ (∫ (x : Space), ib x * (gdot (f a) (f a) x / 2 + eta1 * f a x ^ 2) + vv x * f a x ^ 2) + 2 * ∑ x_1 ∈ range 3, t2 (gd x_1) fun p q => ↑(aa (mX ρ) (uo A a p) Ψ) x * ↑(aa (mX ρ) ((wd (3 * A + x_1)).mul (uo A a q)) Ψ) x
      have e (p) : (aa (mX ρ) (uo A a p) Ψ).1 x = _ := (sp a p (AS.c Ψ x)).2
      --> e : ∀ (p : ℕ), ↑(aa (mX ρ) (uo A a p) Ψ) x = ∫ (x_1 : Space), ob 0 p x_1 * ↑Ψ (Fin.cons (x_1 + NN A, a) x)
      have e' (I p) : (aa (mX ρ) ((wd I).mul (uo A a p)) Ψ).1 x = _ := (sp a p ((wd I).b.mul (AS.c Ψ x))).eq fun y => by simp only [BF.mul]; /-> I p : ℕ;  y : XS  ⊢ (wd I).f y * (uo A a p).f y * ↑Ψ (Fin.cons y x) = (uo A a p).f y * ((wd I).f y * ↑Ψ (Fin.cons y x)) -/ ring
      --> e' : ∀ (I p : ℕ), ↑(aa (mX ρ) ((wd I).mul (uo A a p)) Ψ) x = ∫ (x_1 : Space), ob 0 p x_1 * ((wd I).f (x_1 + NN A, a) * ↑Ψ (Fin.cons (x_1 + NN A, a) x))
      simp only [e, e', ← mul_assoc]; /-> ⊢ (t2 h1 fun p q => (∫ (x_1 : Space), ob 0 p x_1 * ↑Ψ (Fin.cons (x_1 + NN A, a) x)) * ∫ (x_1 : Space), ob 0 q x_1 * ↑Ψ (Fin.cons (x_1 + NN A, a) x)) ≤ … + 2 * ∑ x_1 ∈ range 3, t2 (gd x_1) fun p q => (∫ (x_2 : Space), ob 0 p x_2 * ↑Ψ (Fin.cons (x_2 + NN A, a) x)) * ∫ (x_2 : Space), ob 0 q x_2 * (wd (3 * A + x_1)).f (x_2 + NN A, a) * ↑Ψ (Fin.cons (x_2 + NN A, a) x) -/ exact slice1 A (fd a)
    --> a : Bool;  y : Space
    --> ⊢ ib ((Fin.cons (y + NN A, a) x 0).1 - NN A) * (jn (fun s => Tk (F s) 0) (Fin.cons (y + NN A, a) x) + eta1 * ↑Ψ (Fin.cons (y + NN A, a) x) ^ 2) + vv ((Fin.cons (y + NN A, a) x 0).1 - NN A) * ↑Ψ (Fin.cons (y + NN A, a) x) ^ 2 = ib y * (gdot (f a) (f a) y / 2 + eta1 * f a y ^ 2) + vv y * f a y ^ 2
    · simp only [Fin.cons_zero, add_sub_cancel_right]; congr 3
      --> ⊢ jn (fun s => Tk (F s) 0) (Fin.cons (y + NN A, a) x) = gdot (f a) (f a) y / 2
      simp only [fe, jn, Tk, Fin.comp_cons, Fin.update_cons_zero, Fin.cons_zero, gdot]
      rw [fderiv_comp_add_right (f := fun y => F (Fin.cons a (Prod.snd∘x)) (Fin.cons y (Prod.fst∘x)))]
  --> L1 : ↑(n + 1).factorial * t2 h1 (ga (mX ρ) (uo A) (uo A) Ψ) ≤ ∫ (x : Fin (n + 2) → XS), ib ((x 0).1 - NN A) * (jn (fun s => Tk (F s) 0) x + eta1 * ↑Ψ x ^ 2) + vv ((x 0).1 - NN A) * ↑Ψ x ^ 2 ∂pm (mX ρ) (n + 2) + 2 * ∑ i ∈ range 3, ↑(n + 1).factorial * t2 (gd i) (ga (mX ρ) (uo A) (fun a r => (wd (3 * A + i)).mul (uo A a r)) Ψ)
  have L2 : n.factorial * t4 Zf (Ga (mX ρ) (uo A) Ψ) ≤ _ := HI.le (f := fun x => ∑ a, ∑ b, qf PP (fun p q => (aa (mX ρ) (uo A b q) (aa (mX ρ) (uo A a p) Ψ)).1 x) Zf)
    ((HI.sum univ fun a _ => HI.sum univ fun b _ => HI.sum PP fun p _ => HI.sum PP fun q _ => HI.sum PP fun r _ => HI.sum PP fun s _ => (iph (mX ρ) (aa (mX ρ) (uo A b q) (aa (mX ρ) (uo A a p) Ψ)) (aa (mX ρ) (uo A b s) (aa (mX ρ) (uo A a r) Ψ))).cm (Zf p q r s)).cg (fun x => by simp only [qf, mul_comm (Zf _ _ _ _)]) (by simp only [t4, Ga, mul_sum]; rw [← in4]; sc; rw [← in4]; sc; sc; sc; sc; sc; ring)) (HI.two.2 H2).snd fun x => by
    --> x : Fin n → XS  ⊢ (long)
    let f (a b) (y : Space × Space) := Ψ.1 (Fin.cons (y.1+NN A, a) (Fin.cons (y.2+NN A, b) x))
    have fb (a b) : BM (f a b) := (AS.b Ψ).comp (by fun_prop)
    rw [(trI2 ρ hA (fun a b => (HI.of ((fb a b).sq.muli U2I)).cg (fun y => by simp [f]) rfl) (by rintro y (h|h) <;> simp [U2, ib, h])).2]
    --> ⊢ ∑ a, ∑ b, qf PP (fun p q => ↑(aa (mX ρ) (uo A b q) (aa (mX ρ) (uo A a p) Ψ)) x) Zf ≤ ∑ a, ∑ b, ∫ (x : Space × Space), U2 x * f a b x ^ 2 ∂v2
    refine sum_le_sum fun a _ => sum_le_sum fun b _ => le_trans (le_of_eq ?_) (slice2 (fb a b)); congr 1; ext p q
    --> a : Bool;  x✝¹ : a ∈ univ;  b : Bool;  x✝ : b ∈ univ;  p q : ℕ
    --> ⊢ … = ∫ (x : Space × Space), ob 0 p x.1 * ob 0 q x.2 * f a b x ∂v2
    rw [← (aa2 ..).2, (trI2 ρ hA (fun s t => (((HI.of (obbI (fb s t) p q)).cm (if t = b then 1 else 0)).cm (if s = a then 1 else 0)).cg (fun y => by simp only [uo, f, add_sub_cancel_right]; ring) rfl) (by rintro y (h|h) <;> simp [uo, (obS 0 _).2 _ h])).2]; /-> ⊢ ∑ a_1, ∑ b_1, (if a_1 = a then 1 else 0) * ((if b_1 = b then 1 else 0) * ∫ (x : Space × Space), ob 0 p x.1 * ob 0 q x.2 * f a_1 b_1 x ∂v2) = … -/ simp
  --> L2 : ↑n.factorial * t4 Zf (Ga (mX ρ) (uo A) Ψ) ≤ ∫ (x : Fin (n + 2) → XS), U2 ((x 0, x 1).1.1 - NN A, (x 0, x 1).2.1 - NN A) * ↑Ψ x ^ 2 ∂pm (mX ρ) (n + 2)
  rw [← mul_sum] at L1; have M := mul_le_mul_of_nonneg_left M (fpos (n+2)).le
  --> L1 : … ≤ … + 2 * (↑(n + 1).factorial * ∑ i ∈ range 3, …)
  --> M : ↑(n + 2).factorial * (2 * …) ≤ ↑(n + 2).factorial * (… + …)
  have L1 := mul_le_mul_of_nonneg_left L1 (by positivity : (0:ℝ) ≤ n+2); have L2 := mul_le_mul_of_nonneg_left L2 (by positivity : (0:ℝ) ≤ (n+2)*(n+1))
  --> L1 : (↑n + 2) * (↑(n + 1).factorial * t2 h1 (ga (mX ρ) (uo A) (uo A) Ψ)) ≤ (↑n + 2) * (… + …)
  --> L2 : (↑n + 2) * (↑n + 1) * (↑n.factorial * t4 Zf (Ga (mX ρ) (uo A) Ψ)) ≤ (↑n + 2) * (↑n + 1) * …
  simp only [Nat.factorial_succ, Nat.cast_mul, Nat.cast_add, Nat.cast_one] at M L1 L2 ⊢; linarith
theorem ptw : ∃ c : ℕ → ℝ, ∀ N, N = 130 → ∀ x : Fin N → Space, (∀ i A, x i ≠ NN A) → (∀ i j, j ≠ i → x i ≠ x j) →
    ∑ A ∈ range 13, (∑ i, (ib (x i-NN A) * eta1 + vv (x i-NN A)) + ∑ i, ∑ j ∈ univ.erase i, U2 (x i-NN A, x j-NN A) + cst + ∑ M ∈ range 3, (∑ i, fdp (3*A+M) (x i) + c (3*A+M))^2) + LBv ≤ coulomb nuclei x + nuclearRepulsion nuclei := by
  obtain ⟨c, O⟩ := onsager; refine ⟨c, fun N hN x h k => ?_⟩; have O := O N x
  --> c : ℕ → ℝ
  --> O✝ : ∀ (N : ℕ) (x : Fin N → Space), ∑ I ∈ range 39, (∑ i, fdp I (x i) + c I) ^ 2 ≤ 1 / 2 * ∑ i, ∑ j, gg (Numerics.ae + Numerics.ae) (‖x i - x j‖ ^ 2) - 10 * ∑ i, ∑ A ∈ range 13, gg 4 (‖x i - NN A‖ ^ 2) + 50 * ∑ A ∈ range 13, ∑ B ∈ range 13, gg (4 - Numerics.ae + (4 - Numerics.ae)) (d2 A B)
  --> N : ℕ;  hN : N = 130;  x : Fin N → Space;  h : ∀ (i : Fin N) (A : ℕ), x i ≠ NN A
  --> k : ∀ (i j : Fin N), j ≠ i → x i ≠ x j
  --> O : ∑ I ∈ range 39, (∑ i, fdp I (x i) + c I) ^ 2 ≤ 1 / 2 * ∑ i, ∑ j, gg (Numerics.ae + Numerics.ae) (‖x i - x j‖ ^ 2) - 10 * ∑ i, ∑ A ∈ range 13, gg 4 (‖x i - NN A‖ ^ 2) + 50 * ∑ A ∈ range 13, ∑ B ∈ range 13, gg (4 - Numerics.ae + (4 - Numerics.ae)) (d2 A B)
  have e (f : ℕ → ℝ) : ∑ I ∈ range 39, f I = ∑ A ∈ range 13, ∑ M ∈ range 3, f (3*A+M) := by simp [sum_range_succ, add_assoc]
  have a := sum_le_sum fun i (_ : i ∈ univ) => add_le_add (geo (x i) (h i)) (mul_le_mul_of_nonneg_right (ibs (x i)) f_h1.2.1)
  --> a : ∑ i, (∑ A ∈ range 13, (WW ‖x i - NN A‖ + vv (x i - NN A)) + (∑ A ∈ range 13, ib (x i - NN A)) * eta1) ≤ ∑ i, (↑kap / 1e9 + 1 * eta1)
  simp only [WWe (norm_sub_pos_iff.2 (h _ _)).ne'] at a
  --> a : ∑ x_1, (∑ x_2 ∈ range 13, (10 * ‖x x_1 - NN x_2‖⁻¹ - 10 * gg 4 (‖x x_1 - NN x_2‖ ^ 2) + vv (x x_1 - NN x_2)) + (∑ A ∈ range 13, ib (x x_1 - NN A)) * eta1) ≤ ∑ i, (↑kap / 1e9 + 1 * eta1)
  have b := sum_le_sum fun i (_ : i ∈ univ) => sum_le_sum fun j (hj : j ∈ univ.erase i) => show ∑ A ∈ range 13, U2 (x i-NN A, x j-NN A) ≤ (‖x i-x j‖⁻¹ - gg (Numerics.ae+Numerics.ae) (‖x i-x j‖^2))/2 + eta2 by
    simp only [U2, sub_sub_sub_cancel_right, ← sum_mul]; rw [← UUe (norm_sub_pos_iff.2 (k i j (ne_of_mem_erase hj))).ne']
    --> ⊢ (∑ i_1 ∈ range 13, ib (x i - NN i_1) * ib (x j - NN i_1)) * (UU ‖x i - x j‖ / 2 + eta2) ≤ UU ‖x i - x j‖ / 2 + eta2
    exact mul_le_of_le_one_left (by linarith [UU0 (norm_nonneg (x i-x j)), f_h1.2.2.1]) ((sum_le_sum fun A _ => mul_le_of_le_one_right (ib0 _) (ib1 _)).trans (ibs _))
  --> b : ∑ i, ∑ i_1 ∈ univ.erase i, ∑ A ∈ range 13, U2 (x i - NN A, x i_1 - NN A) ≤ ∑ i, ∑ i_1 ∈ univ.erase i, ((‖x i - x i_1‖⁻¹ - gg (Numerics.ae + Numerics.ae) (‖x i - x i_1‖ ^ 2)) / 2 + eta2)
  have l := f_low; have n : (N:ℝ) = 130 := mod_cast hN
  --> l : -1684.0655 ≤ Econst - 130 * (↑kap / 1000000000) - 13 * cst - 130 * eta1 - 16770 * eta2
  simp only [Econst, ← d2e, Real.sqrt_sq (norm_nonneg _), div_eq_mul_inv (100:ℝ)] at l O
  --> l : -1684.0655 ≤ ∑ x ∈ range 13, ∑ x_1 ∈ range x, 100 * ‖NN x - NN x_1‖⁻¹ - 50 * ∑ x ∈ range 13, ∑ x_1 ∈ range 13, gg (4 - Numerics.ae + (4 - Numerics.ae)) (‖NN x - NN x_1‖ ^ 2) - 65 * gg (Numerics.ae + Numerics.ae) 0 - 130 * (↑kap / 1000000000) - 13 * cst - 130 * eta1 - 16770 * eta2
  --> O : … ≤ … + 50 * ∑ x ∈ range 13, ∑ x_1 ∈ range 13, gg … (‖NN x - NN x_1‖ ^ 2)
  rw [e] at O; rw [coule, Enne, Enn, LBv]
  --> O : ∑ A ∈ range 13, ∑ M ∈ range 3, (∑ i, fdp (3 * A + M) (x i) + c (3 * A + M)) ^ 2 ≤ …
  --> ⊢ … + -1684.0655 ≤ 1 / 2 * ∑ i, ∑ j ∈ univ.erase i, ‖x i - x j‖⁻¹ - ∑ i, att (x i) + ∑ A ∈ range 13, ∑ B ∈ range A, 100 * ‖NN A - NN B‖⁻¹
  simp only [sum_erase_eq_sub (mem_univ _), sum_add_distrib, sum_sub_distrib, ← sum_div, ← sum_mul, ← mul_sum, sub_self, norm_zero, sum_const, card_univ, Fintype.card_fin, card_range, nsmul_eq_mul, n, att, sum_comm (s := range 13) (t := (univ : Finset (Fin N))), zero_pow two_ne_zero] at a b l ⊢
  --> a : 10 * ∑ i, ∑ i_1 ∈ range 13, ‖x i - NN i_1‖⁻¹ - 10 * ∑ i, ∑ i_1 ∈ range 13, gg 4 (‖x i - NN i_1‖ ^ 2) + ∑ x_1, ∑ x_2 ∈ range 13, vv (x x_1 - NN x_2) + (∑ i, ∑ A ∈ range 13, ib (x i - NN A)) * eta1 ≤ 130 * ↑kap / 1e9 + 130 * 1 * eta1
  --> b : ∑ x_1, ∑ i, ∑ A ∈ range 13, U2 (x x_1 - NN A, x i - NN A) - ∑ x_1, ∑ A ∈ range 13, U2 (x x_1 - NN A, x x_1 - NN A) ≤ (∑ x_1, ∑ x_2, ‖x x_1 - x x_2‖⁻¹ - ∑ x_1, ∑ x_2, gg (Numerics.ae + Numerics.ae) (‖x x_1 - x x_2‖ ^ 2)) / 2 + 130 * 130 * eta2 - ((130 * 0⁻¹ - 130 * gg (Numerics.ae + Numerics.ae) 0) / 2 + 130 * eta2)
  --> l : -1684.0655 ≤ 100 * ∑ i ∈ range 13, ∑ i_1 ∈ range i, ‖NN i - NN i_1‖⁻¹ - … - … - 130 * (↑kap / 1000000000) - 13 * cst - 130 * eta1 - 16770 * eta2
  --> ⊢ (long)
  push_cast; linarith
theorem pauli {N u} {ψ : (Fin N → Space) → ℝ} (h : Pauli u ψ) (σ : Equiv.Perm (Fin N)) (k : ∀ i, (σ i).1 < u ↔ i.1 < u) (x) : ψ (x∘σ) = sn σ * ψ x := by
  induction' e : σ.support.card using Nat.strong_induction_on with m ih generalizing σ x
  --> m : ℕ
  --> ih : ∀ m_1 < m, ∀ (σ : Equiv.Perm (Fin N)), (∀ (i : Fin N), ↑(σ i) < u ↔ ↑i < u) → ∀ (x : Fin N → Space), #σ.support = m_1 → ψ (x ∘ ⇑σ) = sn σ * ψ x
  --> e : #σ.support = m
  by_cases o : ∀ i, σ i = i
  --> o : ∀ (i : Fin N), σ i = i
  · simp [show σ = 1 from Equiv.ext o]
  --> o : ¬∀ (i : Fin N), σ i = i
  obtain ⟨i, o⟩ := not_forall.1 o
  --> i : Fin N;  o : ¬σ i = i
  have := ih _ (e ▸ Equiv.Perm.card_support_swap_mul o) _ (fun j => by have := k j; have := k i; simp only [Equiv.Perm.mul_apply, Equiv.swap_apply_def]; grind) (x ∘ Equiv.swap i (σ i)) rfl
  --> this : ψ ((x ∘ ⇑(Equiv.swap i (σ i))) ∘ ⇑(Equiv.swap i (σ i) * σ)) = sn (Equiv.swap i (σ i) * σ) * ψ (x ∘ ⇑(Equiv.swap i (σ i)))
  rw [h _ _ (Ne.symm o) (k i).symm, sn_mul, sn_swap (Ne.symm o)] at this; /-> this : ψ ((x ∘ ⇑(Equiv.swap i (σ i))) ∘ ⇑(Equiv.swap i (σ i) * σ)) = -1 * sn σ * -ψ x -/ simpa [Function.comp_def] using this
theorem spinup {N u} {ψ : (Fin N → Space) → ℝ} (h : Pauli u ψ) : ∃ (c : (Fin N → Bool) → ℝ) (σ : _ → Equiv.Perm (Fin N)), 0 < ∑ s, c s^2 ∧ Anti (jn fun s x => c s * ψ (x∘σ s)) := by
  classical
  let G (s : Fin N → Bool) (σ : Equiv.Perm (Fin N)) := ∀ i, s (σ i) = decide (i.1 < u)
  have this (s) : ∃ σ, ∀ τ, G s τ → G s σ := by by_cases k : ∃ σ, G s σ; exact k.imp fun _ a _ _ => a; /-> k : ¬∃ σ, G s σ -/ exact ⟨1, by tauto⟩
  choose σ hσ using this
  --> σ : (Fin N → Bool) → Equiv.Perm (Fin N)
  --> hσ : ∀ (s : Fin N → Bool) (τ : Equiv.Perm (Fin N)), G s τ → G s (σ s)
  refine ⟨fun s => (∑ τ, if G s τ then 1 else 0) * sn (σ s), σ, sum_pos' (fun _ _ => sq_nonneg _) ⟨fun i => decide (i.1 < u), mem_univ _, ?_⟩, ?_⟩
  --> ⊢ 0 < ((fun s => (∑ τ, if G s τ then 1 else 0) * sn (σ s)) fun i => decide (↑i < u)) ^ 2
  · rw [mul_pow, pow_two (sn _), sn_sq, mul_one]; /-> ⊢ 0 < (∑ τ, if G (fun i => decide (↑i < u)) τ then 1 else 0) ^ 2 -/ exact pow_pos (sum_pos' (fun _ _ => by positivity) ⟨1, mem_univ _, by split_ifs with k; exacts [one_pos, (k fun _ => rfl).elim]⟩) 2
  --> ⊢ Anti (jn fun s x => (fun s => (∑ τ, if G s τ then 1 else 0) * sn (σ s)) s * ψ (x ∘ ⇑(σ s)))
  convert anti_alt (jn fun s x => if G s 1 then ψ x else 0) with z
  --> z : Fin N → XS  ⊢ jn (fun s x => …) z = ∑ σ, sn σ * jn (fun s x => if G s 1 then ψ x else 0) (z ∘ ⇑σ)
  simp only [jn, sum_mul]; refine sum_congr rfl fun τ _ => ?_
  --> τ : Equiv.Perm (Fin N);  x✝ : τ ∈ univ
  --> ⊢ (if G (Prod.snd ∘ z) τ then 1 else 0) * sn (σ (Prod.snd ∘ z)) * ψ ((Prod.fst ∘ z) ∘ ⇑(σ (Prod.snd ∘ z))) = sn τ * if G (Prod.snd ∘ z ∘ ⇑τ) 1 then ψ (Prod.fst ∘ z ∘ ⇑τ) else 0
  by_cases k : G (Prod.snd∘z) τ
  --> k : G (Prod.snd ∘ z) τ
  · rw [if_pos k, if_pos (show G (Prod.snd∘z∘τ) 1 from k)]; have l := hσ _ _ k; obtain ⟨υ, rfl⟩ := mul_left_surjective (σ (Prod.snd∘z)) τ
    --> l : G (Prod.snd ∘ z) (σ (Prod.snd ∘ z));  υ : Equiv.Perm (Fin N)
    --> x✝ : (fun x => σ (Prod.snd ∘ z) * x) υ ∈ univ
    --> k : G (Prod.snd ∘ z) ((fun x => σ (Prod.snd ∘ z) * x) υ)
    --> ⊢ 1 * sn (σ (Prod.snd ∘ z)) * … = sn ((fun x => σ (Prod.snd ∘ z) * x) υ) * ψ (Prod.fst ∘ z ∘ ⇑((fun x => σ (Prod.snd ∘ z) * x) υ))
    have := pauli h υ (fun i => by simpa using (l (υ i)).symm.trans (k i)) ((Prod.fst∘z)∘σ (Prod.snd∘z))
    --> this : ψ (((Prod.fst ∘ z) ∘ ⇑(σ (Prod.snd ∘ z))) ∘ ⇑υ) = sn υ * ψ ((Prod.fst ∘ z) ∘ ⇑(σ (Prod.snd ∘ z)))
    simp only [Function.comp_def, Equiv.Perm.mul_apply, sn_mul] at this ⊢; rw [this]; have := sn_sq υ; /-> this✝ : (ψ fun x => (z ((σ fun x => (z x).2) (υ x))).1) = sn υ * ψ fun x => (z ((σ fun x => (z x).2) x)).1;  this : sn υ * sn υ = 1  ⊢ (1 * sn (σ fun x => (z x).2) * ψ fun x => (z ((σ fun x => (z x).2) x)).1) = sn (σ fun x => (z x).2) * sn υ * (sn υ * ψ fun x => (z ((σ fun x => (z x).2) x)).1) -/ grind
  --> k : ¬G (Prod.snd ∘ z) τ
  · rw [if_neg k, if_neg (show ¬G (Prod.snd∘z∘τ) 1 from k)]; /-> ⊢ 0 * sn (σ (Prod.snd ∘ z)) * ψ ((Prod.fst ∘ z) ∘ ⇑(σ (Prod.snd ∘ z))) = sn τ * 0 -/ simp
theorem coulI (ρ : ℝ) (n : ℕ) : Integrable (fun x => coulomb nuclei x + nuclearRepulsion nuclei) (pm (mB ρ) (n+2)) := by
  let g : Space → ℝ := (Metric.ball 0 (max ρ 11)).indicator fun _ => 1
  have b : BM g := ⟨measurable_const.indicator measurableSet_ball, 1, fun x => by simp only [g, Set.indicator]; /-> x : Space  ⊢ |if x ∈ Metric.ball 0 (max ρ 11) then 1 else 0| ≤ 1 -/ split_ifs <;> simp⟩
  have i : Integrable g := (integrable_indicator_iff measurableSet_ball).2 (integrable_const (μ := mB ρ) _)
  have s (y) : Integrable (fun x => ‖x-y‖⁻¹) (mB ρ) := (((sing b i).1 y).integrableOn (s := Metric.ball 0 (max ρ 11))).congr_fun (fun x h => by simp only [g, Set.indicator_of_mem h, one_mul]) measurableSet_ball
  have t : Integrable (fun x => ‖x.1-x.2‖⁻¹) ((mB ρ).prod (mB ρ)) := by
    rw [mB, Measure.prod_restrict]; /-> ⊢ Integrable (fun x => ‖x.1 - x.2‖⁻¹) ((volume.prod volume).restrict (Metric.ball 0 (max ρ 11) ×ˢ Metric.ball 0 (max ρ 11))) -/ exact (sing2 b i b i).integrableOn.congr_fun (fun x h => by simp only [g, Set.indicator_of_mem h.1, Set.indicator_of_mem h.2, one_mul]) (measurableSet_ball.prod measurableSet_ball)
  have A (i j : Fin (n+2)) (h : j ∈ univ.erase i) := HI.of (int2 t (ne_of_mem_erase h))
  --> A : ∀ (i j : Fin (n + 2)), j ∈ univ.erase i → HI (pm (mB ρ) (n + 2)) (fun x => ‖(x i, x j).1 - (x i, x j).2‖⁻¹) (∫ (x : Fin (n + 2) → Space), ‖(x i, x j).1 - (x i, x j).2‖⁻¹ ∂pm (mB ρ) (n + 2))
  have a : Integrable att (mB ρ) := (HI.sum (range 13) fun A _ => (HI.of (s (NN A))).cm 10).1
  have B (i : Fin (n+2)) : Integrable (fun x => att (x i)) (pm (mB ρ) (n+2)) := integrable_comp_eval (μ := fun _ => mB ρ) a
  exact (((((HI.sum univ fun i _ => HI.sum _ (A i)).cm (1/2)).sub (HI.sum univ fun i _ => HI.of (B i))).add ((BM.const (nuclearRepulsion nuclei)).hi _)).cg (fun x => by rw [coule]) rfl).1
theorem aegood (ρ n) : ∀ᵐ z ∂pm (mX ρ) (n+2), (∀ i A, (z i).1 ≠ NN A) ∧ ∀ i j, j ≠ i → (z i).1 ≠ (z j).1 := by
  have a (y) : ∀ᵐ x ∂mX ρ, x.1 ≠ y := Measure.quasiMeasurePreserving_fst.ae ((mB ρ).ae_ne y)
  have b : ∀ᵐ z ∂pm (mX ρ) (n+2), (z 0).1 ≠ (z 1).1 := by
    rw [← (mpcons _).1.map_eq, (mpcons (mX ρ)).2.ae_map_iff, Measure.ae_prod_iff_ae_ae]
    swap; /-> ⊢ MeasurableSet {x | (Fin.cons x.1 x.2 0).1 ≠ (Fin.cons x.1 x.2 1).1} -/ exact (measurableSet_eq_fun (f := fun x : XS × (Fin (n+1) → XS) => x.1.1) (g := fun x => (x.2 0).1) (by fun_prop) (by fun_prop)).compl
    --> ⊢ ∀ᵐ (x : XS) ∂mX ρ, ∀ᵐ (y : Fin (n + 1) → XS) ∂pm (mX ρ) (n + 1), (Fin.cons (x, y).1 (x, y).2 0).1 ≠ (Fin.cons (x, y).1 (x, y).2 1).1
    exact .of_forall fun y => ((Measure.tendsto_eval_ae_ae (μ := fun _ : Fin (n+1) => mX ρ) (i := 0)).eventually (a y.1)).mono fun x h => by simpa using h.symm
  refine .and (ae_all_iff.2 fun i => ae_all_iff.2 fun A => (Measure.tendsto_eval_ae_ae (μ := fun _ => mX ρ) (i := i)).eventually (a (NN A))) (ae_all_iff.2 fun i => ae_all_iff.2 fun j => ae_all_iff.2 fun h => ?_)
  --> i j : Fin (n + 2);  h : j ≠ i  ⊢ ∀ᵐ (a : Fin (n + 2) → XS) ∂pm (mX ρ) (n + 2), (a i).1 ≠ (a j).1
  obtain ⟨σ, rfl, rfl⟩ := perm2 h
  --> σ : Equiv.Perm (Fin (n + 2));  h : σ 1 ≠ σ 0
  --> ⊢ ∀ᵐ (a : Fin (n + 2) → XS) ∂pm (mX ρ) (n + 2), (a (σ 0)).1 ≠ (a (σ 1)).1
  exact (measurePreserving_piCongrLeft (fun _ : Fin (n+2) => mX ρ) σ).symm.quasiMeasurePreserving.ae b
theorem lower (n) (hn : n+2 = 130) (ψ) (h : (molecule (n+2) 65 nuclei).IsState ψ) : LBv ≤ (molecule (n+2) 65 nuclei).energy ψ := by
  obtain ⟨d, cs, P, nm⟩ := h; have d : ContDiff ℝ 1 ψ := d.of_le (by simp)
  --> cs : HasCompactSupport ψ;  P : (molecule (n + 2) 65 nuclei).Allowed ψ
  --> nm : ∫ (x : Fin (n + 2) → Space), ψ x ^ 2 = 1
  obtain ⟨ρ, hρ⟩ := cs.isBounded.subset_ball 0
  --> ρ : ℝ;  hρ : tsupport ψ ⊆ Metric.ball 0 ρ
  have R {f} (h : Integrable f (pm (mB ρ) (n+2))) (z : ∀ x ∉ tsupport ψ, f x = 0) : HI (pm (mB ρ) (n+2)) f (∫ x, f x) := ⟨h, by
    --> f : (Fin (n + 2) → Space) → ℝ;  h : Integrable f (pm (mB ρ) (n + 2));  z : ∀ x ∉ tsupport ψ, f x = 0
    --> ⊢ ∫ (x : Fin (n + 2) → Space), f x ∂pm (mB ρ) (n + 2) = ∫ (x : Fin (n + 2) → Space), f x
    simp only [pm, mB]; rw [← Measure.restrict_pi_pi]; /-> ⊢ (∫ (x : Fin (n + 2) → Space) in Set.univ.pi fun i => Metric.ball 0 (max ρ 11), f x ∂Measure.pi fun x => volume) = ∫ (x : Fin (n + 2) → Space), f x -/ exact setIntegral_eq_integral_of_forall_compl_eq_zero fun x k => z x fun l => k fun i _ => mem_ball_zero_iff.2 (lt_max_of_lt_left ((norm_le_pi_norm x i).trans_lt (mem_ball_zero_iff.1 (hρ l))))⟩
  have b := csB d.continuous cs
  --> b : BM ψ
  have N := R b.sq.int fun x k => by simp [image_eq_zero_of_notMem_tsupport k]
  --> N : HI (pm (mB ρ) (n + 2)) (fun x => ψ x ^ 2) (∫ (x : Fin (n + 2) → Space), ψ x ^ 2)
  have E := R ((BM.sum univ (TkB d cs)).int.fun_add (b.sq.muli (coulI ρ n))) fun x k => by simp [image_eq_zero_of_notMem_tsupport k, Tke d, fderiv_of_notMem_tsupport ℝ k]
  --> E : HI (pm (mB ρ) (n + 2)) (fun i => ∑ i_1, Tk ψ i_1 i + (coulomb nuclei i + nuclearRepulsion nuclei) * ψ i ^ 2) (∫ (x : Fin (n + 2) → Space), ∑ i, Tk ψ i x + (coulomb nuclei x + nuclearRepulsion nuclei) * ψ x ^ 2)
  simp only [Particles.energy, molecule, kine d]
  --> ⊢ LBv ≤ ∫ (x : Fin (n + 2) → Space), ∑ i, Tk ψ i x + (coulomb nuclei x + nuclearRepulsion nuclei) * ψ x ^ 2
  obtain ⟨c, σ, c0, an⟩ := spinup P
  --> c : (Fin (n + 2) → Bool) → ℝ;  σ : (Fin (n + 2) → Bool) → Equiv.Perm (Fin (n + 2))
  --> c0 : 0 < ∑ s, c s ^ 2;  an : Anti (jn fun s x => c s * ψ (x ∘ ⇑(σ s)))
  let F (s x) := c s * ψ (x∘σ s)
  have ms (s) : Measurable fun x : Fin (n+2) → Space => x∘σ s := measurable_pi_lambda _ fun i => measurable_pi_apply _
  let Ψ : AS XS (n+2) := ⟨jn F, jnB' fun s => (b.comp (ms s)).cmul _, an⟩
  let T (i) := jn fun s => Tk (F s) i
  have N : HI (pm (mX ρ) (n+2)) (fun z => Ψ.1 z^2) (∑ s, c s^2) := (jnI fun s => (N.perm (σ s)).cm (c s^2)).cg (fun z => mul_pow ..) (by simp [nm])
  have E := (jnI fun s => (E.perm (σ s)).cm (c s^2)).cg (g := fun z => ∑ i, T i z + (coulomb nuclei (Prod.fst∘z) + nuclearRepulsion nuclei) * Ψ.1 z^2) (fun z => by
    --> z : Fin (n + 2) → XS
    --> ⊢ ∑ i, T i z + (coulomb nuclei (Prod.fst ∘ z) + nuclearRepulsion nuclei) * ↑Ψ z ^ 2 = jn (fun s x => c s ^ 2 * (∑ i, Tk ψ i (x ∘ ⇑(σ s)) + (coulomb nuclei (x ∘ ⇑(σ s)) + nuclearRepulsion nuclei) * ψ (x ∘ ⇑(σ s)) ^ 2)) z
    simp only [T, jn, Ψ]; generalize Prod.fst∘z = x; generalize Prod.snd∘z = s
    --> x : Fin (n + 2) → Space;  s : Fin (n + 2) → Bool
    --> ⊢ ∑ x_1, Tk (F s) x_1 x + (coulomb nuclei x + nuclearRepulsion nuclei) * F s x ^ 2 = …
    have : coulomb nuclei (x∘σ s) = coulomb nuclei x := by
      simp only [coule, sum_erase_eq_sub (mem_univ _), sub_self]; congr 1; congr 1
      --> ⊢ ∑ x_1, (∑ j, ‖(x ∘ ⇑(σ s)) x_1 - (x ∘ ⇑(σ s)) j‖⁻¹ - ‖0‖⁻¹) = ∑ x_1, (∑ j, ‖x x_1 - x j‖⁻¹ - ‖0‖⁻¹)
      exacts [Fintype.sum_equiv (σ s) _ _ fun i => by congr 1; exact Fintype.sum_equiv (σ s) _ _ fun _ => rfl, Fintype.sum_equiv (σ s) _ _ fun _ => rfl]
    rw [this, ← Equiv.sum_comp (σ s)]; simp only [F, Tkp, ← mul_sum]; ring) (sum_mul ..)
  --> E : HI (pm (mX ρ) (n + 2)) (fun z => ∑ i, T i z + (coulomb nuclei (Prod.fst ∘ z) + nuclearRepulsion nuclei) * ↑Ψ z ^ 2) ((∑ i, c i ^ 2) * ∫ (x : Fin (n + 2) → Space), …)
  have Tp (i z) : T 0 (z∘Equiv.swap 0 i) = T i z := by
    have e : F (Prod.snd∘z) = fun x => sn (Equiv.swap 0 i) * F (Prod.snd∘z∘Equiv.swap 0 i) (x∘Equiv.swap 0 i) := funext fun x => by
      --> x : Fin (n + 2) → Space
      --> ⊢ F (Prod.snd ∘ z) x = sn (Equiv.swap 0 i) * F (Prod.snd ∘ z ∘ ⇑(Equiv.swap 0 i)) (x ∘ ⇑(Equiv.swap 0 i))
      have : F (Prod.snd∘z∘Equiv.swap 0 i) (x∘Equiv.swap 0 i) = _ * F (Prod.snd∘z) x := an (Equiv.swap 0 i) fun j => (x j, (z j).2)
      --> this : F (Prod.snd ∘ z ∘ ⇑(Equiv.swap 0 i)) (x ∘ ⇑(Equiv.swap 0 i)) = sn (Equiv.swap 0 i) * F (Prod.snd ∘ z) x
      rw [this, ← mul_assoc, sn_sq, one_mul]
    have := Tkp (F (Prod.snd∘z∘Equiv.swap 0 i)) (sn (Equiv.swap 0 i)) (Equiv.swap 0 i) 0 (Prod.fst∘z)
    --> this : Tk (fun x => sn (Equiv.swap 0 i) * F (Prod.snd ∘ z ∘ ⇑(Equiv.swap 0 i)) (x ∘ ⇑(Equiv.swap 0 i))) ((Equiv.swap 0 i) 0) (Prod.fst ∘ z) = sn (Equiv.swap 0 i) ^ 2 * Tk (F (Prod.snd ∘ z ∘ ⇑(Equiv.swap 0 i))) 0 ((Prod.fst ∘ z) ∘ ⇑(Equiv.swap 0 i))
    rw [← e, pow_two, sn_sq, one_mul, Equiv.swap_apply_left] at this; /-> this : Tk (F (Prod.snd ∘ z)) i (Prod.fst ∘ z) = … -/ exact this.symm
  obtain ⟨k, W⟩ := ptw
  --> k : ℕ → ℝ
  --> W : ∀ (N : ℕ), N = 130 → ∀ (x : Fin N → Space), (∀ (i : Fin N) (A : ℕ), x i ≠ NN A) → (∀ (i j : Fin N), j ≠ i → x i ≠ x j) → ∑ A ∈ range 13, (∑ i, (ib (x i - NN A) * eta1 + vv (x i - NN A)) + ∑ i, ∑ j ∈ univ.erase i, U2 (x i - NN A, x j - NN A) + cst + ∑ M ∈ range 3, (∑ i, fdp (3 * A + M) (x i) + k (3 * A + M)) ^ 2) + LBv ≤ coulomb nuclei x + nuclearRepulsion nuclei
  have AT (A) (hA : A ∈ range 13) : ∃ v ≥ 0, HI (pm (mX ρ) (n+2)) (fun z => ∑ i, ib ((z i).1-NN A) * T i z + (∑ i, (ib ((z i).1-NN A) * eta1 + vv ((z i).1-NN A)) + ∑ i, ∑ j ∈ univ.erase i, U2 ((z i).1-NN A, (z j).1-NN A) + cst + ∑ M ∈ range 3, (∑ i, fdp (3*A+M) (z i).1 + k (3*A+M))^2) * Ψ.1 z^2) v := by
    obtain ⟨a1, a2, H1, H2, l⟩ := atom ρ (rlt hA) Ψ F rfl (fun s => contDiff_const.mul (d.comp (contDiff_pi.2 fun i => contDiff_apply ℝ _ _))) (jnB' fun s => by
      --> s : Fin (n + 2) → Bool  ⊢ BM (Tk (F s) 0)
      obtain ⟨i, e⟩ := (σ s).surjective 0; rw [← e, funext (Tkp ψ (c s) (σ s) i)]; exact ((TkB d cs i).comp (ms s)).cmul _) k
    --> a1 a2 : ℝ
    --> H1 : HI (pm (mX ρ) (n + 2)) (fun z => ib ((z 0).1 - NN A) * (jn (fun s => Tk (F s) 0) z + eta1 * ↑Ψ z ^ 2) + vv ((z 0).1 - NN A) * ↑Ψ z ^ 2) a1
    --> H2 : HI (pm (mX ρ) (n + 2)) (fun z => U2 ((z 0).1 - NN A, (z 1).1 - NN A) * ↑Ψ z ^ 2) a2
    --> l : 0 ≤ (↑n + 2) * a1 + (↑n + 2) * (↑n + 1) * a2 + ↑(n + 2).factorial * (cst * ((ip (mX ρ)) Ψ) Ψ + ∑ M ∈ range 3, ((ip (mX ρ)) (mF (k (3 * A + M)) (wd (3 * A + M)) Ψ)) (mF (k (3 * A + M)) (wd (3 * A + M)) Ψ))
    have H3 (i j) (h : j ∈ univ.erase i) : HI (pm (mX ρ) (n+2)) (fun z => U2 ((z i).1-NN A, (z j).1-NN A) * Ψ.1 z^2) a2 := by
      obtain ⟨τ, rfl, rfl⟩ := perm2 (ne_of_mem_erase h); /-> τ : Equiv.Perm (Fin (n + 2));  h : τ 1 ∈ univ.erase (τ 0)  ⊢ HI (pm (mX ρ) (n + 2)) (fun z => U2 ((z (τ 0)).1 - NN A, (z (τ 1)).1 - NN A) * ↑Ψ z ^ 2) a2 -/ exact (H2.perm τ).cg (fun z => by rw [(AS.a Ψ).sq]; rfl) rfl
    refine ⟨_, l, ((((HI.sum univ fun i _ => H1.perm (Equiv.swap 0 i)).add (HI.sum univ fun i _ => HI.sum _ (H3 i))).add ((iph _ Ψ Ψ).cm cst)).add (HI.sum (range 3) fun M _ => iph _ (mF (k (3*A+M)) (wd (3*A+M)) Ψ) (mF (k (3*A+M)) (wd (3*A+M)) Ψ))).cg (fun z => ?_) (by simp [← mul_sum]; ring)⟩
    --> z : Fin (n + 2) → XS  ⊢ (long)
    simp only [T] at Tp; simp only [Tp, (AS.a Ψ).sq, Function.comp_apply, Equiv.swap_apply_left, ← pow_two, mF, wd, mul_pow, T, mul_add, ← mul_assoc, sum_add_distrib, ← sum_mul]; /-> Tp : ∀ (i : Fin (n + 2)) (z : Fin (n + 2) → XS), jn (fun s => Tk (F s) 0) (z ∘ ⇑(Equiv.swap 0 i)) = jn (fun s => Tk (F s) i) z  ⊢ (long) -/ ring
  choose! v v0 hv using AT
  --> v : ℕ → ℝ;  v0 : ∀ A ∈ range 13, v A ≥ 0
  --> hv : ∀ A ∈ range 13, HI (pm (mX ρ) (n + 2)) (fun z => ∑ i, ib ((z i).1 - NN A) * T i z + (∑ i, (ib ((z i).1 - NN A) * eta1 + vv ((z i).1 - NN A)) + ∑ i, ∑ j ∈ univ.erase i, U2 ((z i).1 - NN A, (z j).1 - NN A) + cst + ∑ M ∈ range 3, (∑ i, fdp (3 * A + M) (z i).1 + k (3 * A + M)) ^ 2) * ↑Ψ z ^ 2) (v A)
  have := ((HI.sum _ hv).add (N.cm LBv)).lea E ((aegood ρ n).mono fun z g => by
    --> z : Fin (n + 2) → XS
    --> g : (∀ (i : Fin (n + 2)) (A : ℕ), (z i).1 ≠ NN A) ∧ ∀ (i j : Fin (n + 2)), j ≠ i → (z i).1 ≠ (z j).1
    --> ⊢ ∑ i ∈ range 13, (∑ i_1, ib ((z i_1).1 - NN i) * T i_1 z + (∑ i_1, (ib ((z i_1).1 - NN i) * eta1 + vv ((z i_1).1 - NN i)) + ∑ i_1, ∑ j ∈ univ.erase i_1, U2 ((z i_1).1 - NN i, (z j).1 - NN i) + cst + ∑ M ∈ range 3, (∑ i_1, fdp (3 * i + M) (z i_1).1 + k (3 * i + M)) ^ 2) * ↑Ψ z ^ 2) + LBv * ↑Ψ z ^ 2 ≤ ∑ i, T i z + (coulomb nuclei (Prod.fst ∘ z) + nuclearRepulsion nuclei) * ↑Ψ z ^ 2
    rw [sum_add_distrib, ← sum_mul, add_assoc, ← add_mul, sum_comm]
    --> ⊢ ∑ y, ∑ x ∈ range 13, ib ((z y).1 - NN x) * T y z + (∑ i ∈ range 13, … + LBv) * ↑Ψ z ^ 2 ≤ …
    refine add_le_add (sum_le_sum fun i _ => ?_) (mul_le_mul_of_nonneg_right (W _ hn (Prod.fst∘z) g.1 g.2) (sq_nonneg _))
    --> i : Fin (n + 2);  x✝ : i ∈ univ  ⊢ ∑ x ∈ range 13, ib ((z i).1 - NN x) * T i z ≤ T i z
    rw [← sum_mul]; /-> ⊢ (∑ i_1 ∈ range 13, ib ((z i).1 - NN i_1)) * T i z ≤ T i z -/ exact mul_le_of_le_one_left (div_nonneg (sum_nonneg fun _ _ => mul_self_nonneg _) zero_le_two) (ibs _))
  --> this : ∑ i ∈ range 13, v i + LBv * ∑ s, c s ^ 2 ≤ (∑ i, c i ^ 2) * ∫ (x : Fin (n + 2) → Space), ∑ i, Tk ψ i x + (coulomb nuclei x + nuclearRepulsion nuclei) * ψ x ^ 2
  exact le_of_mul_le_mul_left (by linarith [sum_nonneg v0]) c0
end Low2
section Cid
abbrev PI := Fin 5 ⊕ Fin NV
def vl : PI → ℕ := Sum.elim (·.1) (5+·.1)
section
variable {V : Type} [AddCommGroup V] [Module ℝ V] (E : PI → PI → Module.End ℝ V)
local notation "o" => (Sum.inl : Fin 5 → PI)
local notation "v" => (Sum.inr : Fin NV → PI)
def Ref (Φ : V) := (∀ p a, E p (v a) Φ = 0) ∧ ∀ i j, E (o i) (o j) Φ = if i = j then (2:ℝ) • Φ else 0
def OO (Φ : V) := Φ + (1/2:ℝ) • ∑ a : Fin NV, ∑ i : Fin 5, ∑ b : Fin NV, ∑ j : Fin 5, tt (5+a) i (5+b) j • E (v a) (o i) (E (v b) (o j) Φ)
variable [FF]
theorem no1 : no 1 = 5+NV := by have := f_dir.1; unfold NV; /-> this : 5 ≤ no 1  ⊢ no 1 = 5 + (no 1 - 5) -/ omega
theorem vll (p) : vl p < no 1 := by rw [no1]; rcases p with p|p <;> simp [vl]; /-> p : Fin 5  ⊢ ↑p < 5 + NV -/ omega
theorem vls (f : ℕ → ℝ) : ∑ p ∈ range (no 1), f p = ∑ p, f (vl p) := by rw [no1, sum_range_add, Fintype.sum_sum_type, sum_range, sum_range]; /-> ⊢ ∑ i, f ↑i + ∑ i, f (5 + ↑i) = ∑ a₁, f (vl (Sum.inl a₁)) + ∑ a₂, f (vl (Sum.inr a₂)) -/ rfl
theorem vld (p q) : dl (vl p) (vl q) = if p = q then 1 else 0 := by rcases p with p|p <;> rcases q with q|q <;> simp [vl, dle, Fin.ext_iff] <;> omega
theorem tts (a b : Fin NV) (i j : Fin 5) : tt (5+a) i (5+b) j = tt (5+b) j (5+a) i := f_tt _ (vll (v a)) _ i.2 _ (vll (v b)) _ j.2
variable (cm : ∀ p q r s X, E p q (E r s X) = E r s (E p q X) + (if q = r then E p s X else 0) - if p = s then E r q X else 0)
include cm
theorem low1 {Φ} (h : Ref E Φ) (i a) : E (o i) (v a) (OO E Φ) = ∑ b : Fin NV, ∑ j : Fin 5, uu (5+a) i (5+b) j • E (v b) (o j) Φ := by
  have e (c k b j) : E (o i) (v a) (E (v c) (o k) (E (v b) (o j) Φ)) = (if a = c then if i = k then (2:ℝ) • E (v b) (o j) Φ else 0 else 0) + (if a = b then if i = j then (2:ℝ) • E (v c) (o k) Φ else 0 else 0) - (if a = c then if i = j then E (v b) (o k) Φ else 0 else 0) - (if a = b then if i = k then E (v c) (o j) Φ else 0 else 0) := by
    simp [cm (o _) _ (v _) (o _), cm (v _) (v _) (v _) (o _), h.1, h.2]; split_ifs <;> simp <;> module
  simp only [OO, map_add, h.1, map_smul, map_sum, e, smul_add, smul_sub, sum_add_distrib, sum_sub_distrib, smul_ite, smul_zero, sum_ite_irrel, sum_const_zero, sum_ite_eq, mem_univ, if_true, zero_add]
  --> ⊢ (1 / 2) • ∑ x, ∑ x_1, tt (5 + ↑a) (↑i) (5 + ↑x) ↑x_1 • 2 • (E (Sum.inr x) (Sum.inl x_1)) Φ + (1 / 2) • ∑ x, ∑ x_1, tt (5 + ↑x) (↑x_1) (5 + ↑a) ↑i • 2 • (E (Sum.inr x) (Sum.inl x_1)) Φ - (1 / 2) • ∑ x, ∑ x_1, tt (5 + ↑a) (↑x) (5 + ↑x_1) ↑i • (E (Sum.inr x_1) (Sum.inl x)) Φ - (1 / 2) • ∑ x, ∑ x_1, tt (5 + ↑x) (↑i) (5 + ↑a) ↑x_1 • (E (Sum.inr x) (Sum.inl x_1)) Φ = …
  rw [sum_comm (s := (univ : Finset (Fin 5)))]; simp only [smul_sum, ← sum_add_distrib, ← sum_sub_distrib]
  --> ⊢ ∑ x, ∑ x_1, ((1 / 2) • … + (1 / 2) • … - (1 / 2) • tt (5 + ↑a) (↑x_1) (5 + ↑x) ↑i • (E (Sum.inr x) (Sum.inl x_1)) Φ - (1 / 2) • …) = …
  refine sum_congr rfl fun b _ => sum_congr rfl fun j _ => ?_
  --> b : Fin NV;  x✝¹ : b ∈ univ;  j : Fin 5;  x✝ : j ∈ univ
  --> ⊢ (1 / 2) • tt (5 + ↑a) (↑i) (5 + ↑b) ↑j • 2 • (E (Sum.inr b) (Sum.inl j)) Φ + (1 / 2) • tt (5 + ↑b) (↑j) (5 + ↑a) ↑i • 2 • (E (Sum.inr b) (Sum.inl j)) Φ - (1 / 2) • tt (5 + ↑a) (↑j) (5 + ↑b) ↑i • (E (Sum.inr b) (Sum.inl j)) Φ - (1 / 2) • tt (5 + ↑b) (↑i) (5 + ↑a) ↑j • (E (Sum.inr b) (Sum.inl j)) Φ = …
  rw [tts b a, tts b a, uu]; /-> ⊢ … + (1 / 2) • tt (5 + ↑a) (↑i) (5 + ↑b) ↑j • 2 • (E (Sum.inr b) (Sum.inl j)) Φ - … - (1 / 2) • tt (5 + ↑a) (↑j) (5 + ↑b) ↑i • (E (Sum.inr b) (Sum.inl j)) Φ = (2 * tt (5 + ↑a) (↑i) (5 + ↑b) ↑j - tt (5 + ↑a) (↑j) (5 + ↑b) ↑i) • (E (Sum.inr b) (Sum.inl j)) Φ -/ module
theorem cid (B : V →ₗ[ℝ] V →ₗ[ℝ] ℝ) (ad : ∀ p q X Z, B (E p q X) Z = B X (E q p Z)) {Φ Φ'} (h : Ref E Φ) (h' : Ref E Φ') :
    B (OO E Φ') (OO E Φ) = nrm * B Φ' Φ ∧ (∀ p q, B (OO E Φ') (E p q (OO E Φ)) = e1 (vl p) (vl q) * B Φ' Φ) ∧ ∀ p q r s, B (OO E Φ') (E p q (E r s (OO E Φ))) = e2 (vl p) (vl q) (vl r) (vl s) * B Φ' Φ := by
  have l2 (i a j b) : E (o j) (v b) (E (o i) (v a) (OO E Φ)) = (2 * uu (5+a) i (5+b) j) • Φ := by
    rw [low1 E cm h]; simp [cm (o _) _ (v _) (o _), h.1, h.2]; /-> ⊢ uu (5 + ↑a) (↑i) (5 + ↑b) ↑j • 2 • Φ = (2 * uu (5 + ↑a) (↑i) (5 + ↑b) ↑j) • Φ -/ module
  have f1 (a p X) : B Φ' (E (v a) p X) = 0 := by simp [← ad, h'.1]
  have f2 (i j X) : B Φ' (E (o i) (o j) X) = if i = j then 2 * B Φ' X else 0 := by rw [← ad, h'.2]; simp only [eq_comm (a := j)]; /-> ⊢ (B (if i = j then 2 • Φ' else 0)) X = if i = j then 2 * (B Φ') X else 0 -/ split_ifs <;> simp
  have f3 : B Φ' (OO E Φ) = B Φ' Φ := by simp [OO, f1]
  have f4 (i a) : B Φ' (E (o i) (v a) (OO E Φ)) = 0 := by simp [low1 E cm h, f1]
  have P (X) : B (OO E Φ') X = B Φ' X + 1/2 * ∑ a : Fin NV, ∑ i : Fin 5, ∑ b : Fin NV, ∑ j : Fin 5, tt (5+a) i (5+b) j * B Φ' (E (o j) (v b) (E (o i) (v a) X)) := by simp [OO, ad]
  have ll (i a j b X) : E (o j) (v b) (E (o i) (v a) X) = E (o i) (v a) (E (o j) (v b) X) := by rw [cm]; /-> ⊢ ((… + if Sum.inr b = Sum.inl i then (E (Sum.inl j) (Sum.inr a)) X else 0) - if Sum.inl j = Sum.inr a then (E (Sum.inl i) (Sum.inr b)) X else 0) = (E (Sum.inl i) (Sum.inr a)) ((E (Sum.inl j) (Sum.inr b)) X) -/ simp
  have c1 (i a b p) := cm (o i) (v a) (v b) p; have c2 (i a j k) := cm (o i) (v a) (o j) (o k)
  --> c1 : ∀ (i : Fin 5) (a b : Fin NV) (p : PI) (X : V), (E (Sum.inl i) (Sum.inr a)) ((E (Sum.inr b) p) X) = ((E (Sum.inr b) p) ((E (Sum.inl i) (Sum.inr a)) X) + if Sum.inr a = Sum.inr b then (E (Sum.inl i) p) X else 0) - if Sum.inl i = p then (E (Sum.inr b) (Sum.inr a)) X else 0
  --> c2 : ∀ (i : Fin 5) (a : Fin NV) (j k : Fin 5) (X : V), (E (Sum.inl i) (Sum.inr a)) ((E (Sum.inl j) (Sum.inl k)) X) = ((E (Sum.inl j) (Sum.inl k)) ((E (Sum.inl i) (Sum.inr a)) X) + if Sum.inr a = Sum.inl j then (E (Sum.inl i) (Sum.inl k)) X else 0) - if Sum.inl i = Sum.inl k then (E (Sum.inl j) (Sum.inr a)) X else 0
  have i1 (p q) (c : Prop) [Decidable c] (X) : E p q (if c then X else 0) = if c then E p q X else 0 := by split_ifs <;> simp
  have i2 (Z) (c : Prop) [Decidable c] (X) : B Z (if c then X else 0) = if c then B Z X else 0 := by split_ifs <;> simp
  have Pv (c d X) : B (OO E Φ') (E (v c) (v d) X) = ∑ i : Fin 5, ∑ b : Fin NV, ∑ j : Fin 5, tt (5+c) i (5+b) j * B Φ' (E (o j) (v b) (E (o i) (v d) X)) := by
    rw [P]; simp [c1, i1, i2, f1, mul_add, sum_add_distrib]
    --> ⊢ 2⁻¹ * ∑ x, ∑ x_1, ∑ x_2, tt (5 + ↑x) (↑x_1) (5 + ↑c) ↑x_2 * (B Φ') ((E (Sum.inl x_2) (Sum.inr d)) ((E (Sum.inl x_1) (Sum.inr x)) X)) + 2⁻¹ * ∑ x, ∑ x_1, ∑ x_2, tt (5 + ↑c) (↑x) (5 + ↑x_1) ↑x_2 * (B Φ') ((E (Sum.inl x_2) (Sum.inr x_1)) ((E (Sum.inl x) (Sum.inr d)) X)) = ∑ x, ∑ x_1, ∑ x_2, tt (5 + ↑c) (↑x) (5 + ↑x_1) ↑x_2 * (B Φ') ((E (Sum.inl x_2) (Sum.inr x_1)) ((E (Sum.inl x) (Sum.inr d)) X))
    rw [show ∀ x y : ℝ, 2⁻¹*x+2⁻¹*y = y ↔ x = y by intros; constructor <;> intro <;> linarith, ← in2]; sc; sc; sc; /-> x✝⁵ : Fin 5;  x✝⁴ : x✝⁵ ∈ univ;  x✝² : x✝³ ∈ univ;  x✝¹ : Fin 5;  x✝ : x✝¹ ∈ univ  ⊢ tt (5 + ↑x✝³) (↑x✝¹) (5 + ↑c) ↑x✝⁵ * (B Φ') ((E (Sum.inl x✝⁵) (Sum.inr d)) ((E (Sum.inl x✝¹) (Sum.inr x✝³)) X)) = tt (5 + ↑c) (↑x✝⁵) (5 + ↑x✝³) ↑x✝¹ * (B Φ') ((E (Sum.inl x✝¹) (Sum.inr x✝³)) ((E (Sum.inl x✝⁵) (Sum.inr d)) X)) -/ rw [tts, ll]
  have Po (k l X) : B (OO E Φ') (E (o k) (o l) X) = (if k = l then 2 * B (OO E Φ') X else 0) - ∑ a : Fin NV, ∑ b : Fin NV, ∑ j : Fin 5, tt (5+a) l (5+b) j * B Φ' (E (o j) (v b) (E (o k) (v a) X)) := by
    have : ∑ a : Fin NV, ∑ j : Fin 5, ∑ b : Fin NV, tt (5+a) j (5+b) l * B Φ' (E (o k) (v b) (E (o j) (v a) X)) = ∑ a : Fin NV, ∑ b : Fin NV, ∑ j : Fin 5, tt (5+a) l (5+b) j * B Φ' (E (o j) (v b) (E (o k) (v a) X)) := by rw [← in2]; sc; sc; sc; /-> x✝⁵ : Fin NV;  x✝⁴ : x✝⁵ ∈ univ;  x✝³ : Fin NV;  x✝² : x✝³ ∈ univ;  x✝ : x✝¹ ∈ univ  ⊢ tt (5 + ↑x✝³) (↑x✝¹) (5 + ↑x✝⁵) ↑l * (B Φ') ((E (Sum.inl k) (Sum.inr x✝⁵)) ((E (Sum.inl x✝¹) (Sum.inr x✝³)) X)) = tt (5 + ↑x✝⁵) (↑l) (5 + ↑x✝³) ↑x✝¹ * (B Φ') ((E (Sum.inl x✝¹) (Sum.inr x✝³)) ((E (Sum.inl k) (Sum.inr x✝⁵)) X)) -/ rw [tts, ll]
    rw [P, P]; simp [c2, i1, i2, f2, mul_sub, sum_sub_distrib, this, mul_left_comm _ (2:ℝ), ← mul_sum]; split_ifs <;> ring
  have Pr (a i X) : B (OO E Φ') (E (v a) (o i) X) = ∑ b : Fin NV, ∑ j : Fin 5, uu (5+a) i (5+b) j * B Φ' (E (o j) (v b) X) := by rw [← ad, low1 E cm h']; /-> ⊢ (B (∑ b, ∑ j, uu (5 + ↑a) (↑i) (5 + ↑b) ↑j • (E (Sum.inr b) (Sum.inl j)) Φ')) X = … -/ simp [ad]
  have N : B (OO E Φ') (OO E Φ) = nrm * B Φ' Φ := by
    rw [P, f3, nrm]; simp only [l2, map_smul, smul_eq_mul, sum_range, add_mul, one_mul, mul_sum, sum_mul]; congr 1; sc; sc; sc; sc; /-> x✝⁷ : Fin NV;  x✝⁶ : x✝⁷ ∈ univ;  x✝⁵ : Fin 5;  x✝⁴ : x✝⁵ ∈ univ;  x✝³ : Fin NV;  x✝² : x✝³ ∈ univ;  x✝¹ : Fin 5;  x✝ : x✝¹ ∈ univ  ⊢ 1 / 2 * (tt (5 + ↑x✝⁷) (↑x✝⁵) (5 + ↑x✝³) ↑x✝¹ * (2 * uu (5 + ↑x✝⁷) (↑x✝⁵) (5 + ↑x✝³) ↑x✝¹ * (B Φ') Φ)) = tt (5 + ↑x✝⁷) (↑x✝⁵) (5 + ↑x✝³) ↑x✝¹ * uu (5 + ↑x✝⁷) (↑x✝⁵) (5 + ↑x✝³) ↑x✝¹ * (B Φ') Φ -/ ring
  have d1 (i j : Fin 5) : dl i j = if i = j then 1 else 0 := by simp [dle, Fin.ext_iff]
  have d2 (i j : Fin NV) : dl (5+i) (5+j) = if i = j then 1 else 0 := by simp [dle, Fin.ext_iff]
  have G (p q) : B (OO E Φ') (E p q (OO E Φ)) = e1 (vl p) (vl q) * B Φ' Φ := by
    rcases p with p|p <;> rcases q with q|q
    --> p q : Fin 5
    --> ⊢ (B (OO E Φ')) ((E (Sum.inl p) (Sum.inl q)) (OO E Φ)) = e1 (vl (Sum.inl p)) (vl (Sum.inl q)) * (B Φ') Φ
    · simp [Po, N, l2, e1, vl, d1, sum_range]; simp only [sub_mul, mul_sum, sum_mul]; congr 1; split_ifs <;> ring; sc; sc; sc; /-> x✝⁵ : Fin NV;  x✝⁴ : x✝⁵ ∈ univ;  x✝³ : Fin NV;  x✝² : x✝³ ∈ univ;  x✝ : x✝¹ ∈ univ  ⊢ tt (5 + ↑x✝⁵) (↑q) (5 + ↑x✝³) ↑x✝¹ * (2 * uu (5 + ↑x✝⁵) (↑p) (5 + ↑x✝³) ↑x✝¹ * (B Φ') Φ) = 2 * (tt (5 + ↑x✝⁵) (↑q) (5 + ↑x✝³) ↑x✝¹ * uu (5 + ↑x✝⁵) (↑p) (5 + ↑x✝³) ↑x✝¹) * (B Φ') Φ -/ ring
    --> p : Fin 5;  q : Fin NV
    --> ⊢ (B (OO E Φ')) ((E (Sum.inl p) (Sum.inr q)) (OO E Φ)) = e1 (vl (Sum.inl p)) (vl (Sum.inr q)) * (B Φ') Φ
    · rw [P]; simp only [l2]; /-> ⊢ (B Φ') … + 1 / 2 * ∑ x, ∑ x_1, ∑ x_2, ∑ x_3, tt (5 + ↑x) (↑x_1) (5 + ↑x_2) ↑x_3 * (B Φ') ((E (Sum.inl x_3) (Sum.inr x_2)) ((2 * uu (5 + ↑q) (↑p) (5 + ↑x) ↑x_1) • Φ)) = … -/ simp [f4, h.1, e1, vl]
    --> p : Fin NV;  q : Fin 5
    --> ⊢ (B (OO E Φ')) ((E (Sum.inr p) (Sum.inl q)) (OO E Φ)) = e1 (vl (Sum.inr p)) (vl (Sum.inl q)) * (B Φ') Φ
    · simp [Pr, f4, e1, vl]
    --> p q : Fin NV
    --> ⊢ (B (OO E Φ')) ((E (Sum.inr p) (Sum.inr q)) (OO E Φ)) = e1 (vl (Sum.inr p)) (vl (Sum.inr q)) * (B Φ') Φ
    · simp [Pv, l2, e1, vl, sum_range]; simp only [mul_sum, sum_mul]; sc; sc; sc; /-> x✝⁵ : Fin 5;  x✝⁴ : x✝⁵ ∈ univ;  x✝² : x✝³ ∈ univ;  x✝¹ : Fin 5;  x✝ : x✝¹ ∈ univ  ⊢ tt (5 + ↑p) (↑x✝⁵) (5 + ↑x✝³) ↑x✝¹ * (2 * uu (5 + ↑q) (↑x✝⁵) (5 + ↑x✝³) ↑x✝¹ * (B Φ') Φ) = 2 * (tt (5 + ↑p) (↑x✝⁵) (5 + ↑x✝³) ↑x✝¹ * uu (5 + ↑q) (↑x✝⁵) (5 + ↑x✝³) ↑x✝¹) * (B Φ') Φ -/ ring
  have H (a q r s) : B (OO E Φ') (E (v a) q (E r s (OO E Φ))) = e2 (vl (v a)) (vl q) (vl r) (vl s) * B Φ' Φ := by
    rcases q with q|q <;> rcases r with r|r <;> rcases s with s|s <;> simp [Pv, Pr, c1, c2, i1, i2, l2, f1, f2, f3, f4, h.1, e2, vl]
    --> q r : Fin 5;  s : Fin NV
    --> ⊢ ∑ x, ∑ x_1, uu (5 + ↑a) (↑q) (5 + ↑x) ↑x_1 * (2 * uu (5 + ↑s) (↑r) (5 + ↑x) ↑x_1 * (B Φ') Φ) = ess (5 + ↑a) (↑q) (↑r) (5 + ↑s) * (B Φ') Φ
    all_goals try simp [ess, evo, evv, e1, d1, d2, sum_range, mul_add, mul_sub, sum_add_distrib, sum_sub_distrib, mul_ite]
    --> ⊢ … = (2 * ∑ i, ∑ i_1, uu (5 + ↑a) (↑q) (5 + ↑i) ↑i_1 * uu (5 + ↑s) (↑r) (5 + ↑i) ↑i_1) * (B Φ') Φ
    all_goals ((try simp only [← mul_assoc, ← sum_mul, mul_right_comm _ (2:ℝ)]); (try split_ifs) <;> ring)
  have J (i j r s) : B (OO E Φ') (E (o i) (o j) (E (o r) s (OO E Φ))) = e2 (vl (o i)) (vl (o j)) (vl (o r)) (vl s) * B Φ' Φ := by
    rw [Po, G]; rcases s with s|s
    --> s : Fin 5
    --> ⊢ (if i = j then 2 * (e1 (vl (Sum.inl r)) (vl (Sum.inl s)) * (B Φ') Φ) else 0) - ∑ a, ∑ b, ∑ j_1, tt (5 + ↑a) (↑j) (5 + ↑b) ↑j_1 * (B Φ') ((E (Sum.inl j_1) (Sum.inr b)) ((E (Sum.inl i) (Sum.inr a)) ((E (Sum.inl r) (Sum.inl s)) (OO E Φ)))) = e2 (vl (Sum.inl i)) (vl (Sum.inl j)) (vl (Sum.inl r)) (vl (Sum.inl s)) * (B Φ') Φ
    · simp only [e2, vl, Sum.elim_inl, Fin.is_lt, if_true, eoo, sum_range, sub_mul, mul_sum, sum_mul, d1]; congr 1; /-> ⊢ (if i = j then 2 * (e1 ↑r ↑s * (B Φ') Φ) else 0) = (2 * if i = j then 1 else 0) * e1 ↑r ↑s * (B Φ') Φ -/ split_ifs <;> ring
      --> ⊢ … = ∑ x, ∑ x_1, ∑ i_1, 2 * (tt (5 + ↑x) (↑j) (5 + ↑x_1) ↑i_1 * ((2 * if r = s then 1 else 0) * uu (5 + ↑x) (↑i) (5 + ↑x_1) ↑i_1 - (if s = i then 1 else 0) * uu (5 + ↑x) (↑r) (5 + ↑x_1) ↑i_1 - (if s = i_1 then 1 else 0) * uu (5 + ↑x) (↑i) (5 + ↑x_1) ↑r)) * (B Φ') Φ
      sc; sc; sc; simp [c2, i1, i2, l2, f2, eq_comm (a := s)]; /-> x✝⁵ : Fin NV;  x✝⁴ : x✝⁵ ∈ univ;  x✝³ : Fin NV;  x✝² : x✝³ ∈ univ;  x✝ : x✝¹ ∈ univ  ⊢ (long) -/ split_ifs <;> ring
    --> s : Fin NV
    --> ⊢ (if i = j then 2 * (e1 (vl (Sum.inl r)) (vl (Sum.inr s)) * (B Φ') Φ) else 0) - ∑ a, ∑ b, ∑ j_1, tt (5 + ↑a) (↑j) (5 + ↑b) ↑j_1 * (B Φ') ((E (Sum.inl j_1) (Sum.inr b)) ((E (Sum.inl i) (Sum.inr a)) ((E (Sum.inl r) (Sum.inr s)) (OO E Φ)))) = e2 (vl (Sum.inl i)) (vl (Sum.inl j)) (vl (Sum.inl r)) (vl (Sum.inr s)) * (B Φ') Φ
    · simp [l2, h.1, e1, e2, vl]
  refine ⟨N, G, fun p q r s => ?_⟩
  --> p q r s : PI
  rcases p with p|p; swap; /-> p : Fin NV  ⊢ (B (OO E Φ')) ((E (Sum.inr p) q) ((E r s) (OO E Φ))) = e2 (vl (Sum.inr p)) (vl q) (vl r) (vl s) * (B Φ') Φ -/ exact H ..
  --> p : Fin 5
  --> ⊢ (B (OO E Φ')) ((E (Sum.inl p) q) ((E r s) (OO E Φ))) = e2 (vl (Sum.inl p)) (vl q) (vl r) (vl s) * (B Φ') Φ
  rcases r with r|r
  --> r : Fin 5
  --> ⊢ (B (OO E Φ')) ((E (Sum.inl p) q) ((E (Sum.inl r) s) (OO E Φ))) = e2 (vl (Sum.inl p)) (vl q) (vl (Sum.inl r)) (vl s) * (B Φ') Φ
  · rcases q with q|q; /-> q : Fin 5  ⊢ (B (OO E Φ')) ((E (Sum.inl p) (Sum.inl q)) ((E (Sum.inl r) s) (OO E Φ))) = e2 (vl (Sum.inl p)) (vl (Sum.inl q)) (vl (Sum.inl r)) (vl s) * (B Φ') Φ -/ exact J ..
    --> q : Fin NV
    --> ⊢ (B (OO E Φ')) ((E (Sum.inl p) (Sum.inr q)) ((E (Sum.inl r) s) (OO E Φ))) = e2 (vl (Sum.inl p)) (vl (Sum.inr q)) (vl (Sum.inl r)) (vl s) * (B Φ') Φ
    rcases s with s|s
    --> s : Fin 5
    --> ⊢ (B (OO E Φ')) ((E (Sum.inl p) (Sum.inr q)) ((E (Sum.inl r) (Sum.inl s)) (OO E Φ))) = e2 (vl (Sum.inl p)) (vl (Sum.inr q)) (vl (Sum.inl r)) (vl (Sum.inl s)) * (B Φ') Φ
    · rw [cm]; simp only [map_add, map_sub, i2, J, G]; /-> ⊢ ((e2 (vl (Sum.inl r)) (vl (Sum.inl s)) (vl (Sum.inl p)) (vl (Sum.inr q)) * (B Φ') Φ + if Sum.inr q = Sum.inl r then e1 (vl (Sum.inl p)) (vl (Sum.inl s)) * (B Φ') Φ else 0) - if Sum.inl p = Sum.inl s then e1 (vl (Sum.inl r)) (vl (Sum.inr q)) * (B Φ') Φ else 0) = … -/ simp [e1, e2, vl]
    --> s : Fin NV
    --> ⊢ (B (OO E Φ')) ((E (Sum.inl p) (Sum.inr q)) ((E (Sum.inl r) (Sum.inr s)) (OO E Φ))) = e2 (vl (Sum.inl p)) (vl (Sum.inr q)) (vl (Sum.inl r)) (vl (Sum.inr s)) * (B Φ') Φ
    · rw [l2, map_smul, P]; /-> ⊢ (2 * uu (5 + ↑s) (↑r) (5 + ↑q) ↑p) • ((B Φ') Φ + 1 / 2 * ∑ a, ∑ i, ∑ b, ∑ j, tt (5 + ↑a) (↑i) (5 + ↑b) ↑j * (B Φ') ((E (Sum.inl j) (Sum.inr b)) ((E (Sum.inl i) (Sum.inr a)) Φ))) = … -/ simp [h.1, e2, vl]
  --> r : Fin NV
  --> ⊢ (B (OO E Φ')) ((E (Sum.inl p) q) ((E (Sum.inr r) s) (OO E Φ))) = e2 (vl (Sum.inl p)) (vl q) (vl (Sum.inr r)) (vl s) * (B Φ') Φ
  · rw [cm]; simp only [map_add, map_sub, i2, H, G]
    --> ⊢ ((e2 (vl (Sum.inr r)) (vl s) (vl (Sum.inl p)) (vl q) * (B Φ') Φ + if q = Sum.inr r then e1 (vl (Sum.inl p)) (vl s) * (B Φ') Φ else 0) - if Sum.inl p = s then e1 (vl (Sum.inr r)) (vl q) * (B Φ') Φ else 0) = …
    rcases q with q|q <;> rcases s with s|s
    case inr.inl => simp [e2, vl, d1, d2, eq_comm (a := s)]; /-> q : Fin NV;  s : Fin 5  ⊢ ((ess (5 + ↑r) (↑s) (↑p) (5 + ↑q) * (B Φ') Φ + if q = r then e1 ↑p ↑s * (B Φ') Φ else 0) - if p = s then e1 (5 + ↑r) (5 + ↑q) * (B Φ') Φ else 0) = ((ess (5 + ↑r) (↑s) (↑p) (5 + ↑q) + if q = r then e1 ↑p ↑s else 0) - if p = s then e1 (5 + ↑r) (5 + ↑q) else 0) * (B Φ') Φ -/ split_ifs <;> ring
    --> q s : Fin 5
    --> ⊢ ((e2 (vl (Sum.inr r)) (vl (Sum.inl s)) (vl (Sum.inl p)) (vl (Sum.inl q)) * (B Φ') Φ + if Sum.inl q = Sum.inr r then e1 (vl (Sum.inl p)) (vl (Sum.inl s)) * (B Φ') Φ else 0) - if Sum.inl p = Sum.inl s then e1 (vl (Sum.inr r)) (vl (Sum.inl q)) * (B Φ') Φ else 0) = e2 (vl (Sum.inl p)) (vl (Sum.inl q)) (vl (Sum.inr r)) (vl (Sum.inl s)) * (B Φ') Φ
    all_goals simp [e1, e2, vl]
end
section
variable {I : Type} [Fintype I] [DecidableEq I] {N : ℕ}
def ek (k : Fin N) (p q : I) : Module.End ℝ ((Fin N → I) → ℝ) := ⟨⟨fun c J => if J k = p then c (Function.update J k q) else 0, by intros; ext; simp; split_ifs <;> simp⟩, by intros; ext; /-> m✝ : ℝ;  x✝¹ : (Fin N → I) → ℝ;  x✝ : Fin N → I  ⊢ { toFun := fun c J => if J k = p then c (Function.update J k q) else 0, map_add' := ⋯ }.toFun (m✝ • x✝¹) x✝ = ((RingHom.id ℝ) m✝ • { toFun := fun c J => if J k = p then c (Function.update J k q) else 0, map_add' := ⋯ }.toFun x✝¹) x✝ -/ simp⟩
theorem eka (k : Fin N) (p q : I) (c J) : ek k p q c J = if J k = p then c (Function.update J k q) else 0 := rfl
def EE (p q : I) : Module.End ℝ ((Fin N → I) → ℝ) := ∑ k, ek k p q
def BB : ((Fin N → I) → ℝ) →ₗ[ℝ] ((Fin N → I) → ℝ) →ₗ[ℝ] ℝ := dotProductBilin ℝ ℝ
theorem BBa (c d : (Fin N → I) → ℝ) : BB c d = ∑ J, c J * d J := rfl
theorem EE2 (p q r s : I) (c : (Fin N → I) → ℝ) : EE p q (EE r s c) = ∑ i, ∑ j ∈ univ.erase i, ek i p q (ek j r s c) + if q = r then EE p s c else 0 := by
  have (i : Fin N) : ek i p q (ek i r s c) = if q = r then ek i p s c else 0 := by ext J; /-> J : Fin N → I  ⊢ (ek i p q) ((ek i r s) c) J = (if q = r then (ek i p s) c else 0) J -/ by_cases h : q = r <;> simp [eka, h]
  simp only [sum_erase_eq_sub (mem_univ _), this]; simp [EE]; /-> ⊢ ∑ x, ∑ c_1, (ek c_1 p q) ((ek x r s) c) = ∑ x, ∑ j, (ek x p q) ((ek j r s) c) -/ rw [sum_comm]
theorem EEc (p q r s : I) (c : (Fin N → I) → ℝ) : EE p q (EE r s c) = EE r s (EE p q c) + (if q = r then EE p s c else 0) - if p = s then EE r q c else 0 := by
  have : ∑ i, ∑ j ∈ univ.erase i, ek i p q (ek j r s c) = ∑ i, ∑ j ∈ univ.erase i, ek i r s (ek j p q c) := by
    rw [sum_comm' (t' := univ) (s' := fun j => univ.erase j) (by simp [eq_comm])]; refine sum_congr rfl fun i _ => sum_congr rfl fun j h => ?_
    --> i : Fin N;  x✝ : i ∈ univ;  j : Fin N;  h : j ∈ univ.erase i
    --> ⊢ (ek j p q) ((ek i r s) c) = (ek i r s) ((ek j p q) c)
    have h := ne_of_mem_erase h; ext J; simp [eka, h, h.symm, Function.update_comm h]; /-> h : j ≠ i;  J : Fin N → I  ⊢ (if J j = p then if J i = r then c (Function.update (Function.update J i s) j q) else 0 else 0) = if J i = r then if J j = p then c (Function.update (Function.update J i s) j q) else 0 else 0 -/ split_ifs <;> rfl
  rw [EE2, EE2, this]; simp only [eq_comm (a := s)]; /-> ⊢ (∑ i, ∑ j ∈ univ.erase i, (ek i r s) ((ek j p q) c) + if q = r then (EE p s) c else 0) = ((∑ i, ∑ j ∈ univ.erase i, (ek i r s) ((ek j p q) c) + if p = s then (EE r q) c else 0) + if q = r then (EE p s) c else 0) - if p = s then (EE r q) c else 0 -/ abel
theorem EEa (p q : I) (c d : (Fin N → I) → ℝ) : BB (EE p q c) d = BB c (EE q p d) := by
  simp only [EE, LinearMap.sum_apply, map_sum]; refine sum_congr rfl fun k _ => ?_
  --> k : Fin N;  x✝ : k ∈ univ  ⊢ (BB ((ek k p q) c)) d = (BB c) ((ek k q p) d)
  simp only [BBa, eka, ite_mul, mul_ite, zero_mul, mul_zero, ← sum_filter]
  --> ⊢ ∑ a with a k = p, c (Function.update a k q) * d a = ∑ a with a k = q, c a * d (Function.update a k p)
  refine sum_nbij' (Function.update · k q) (Function.update · k p) (by simp) (by simp) ?_ ?_ ?_ <;> intro J h <;> obtain rfl := (mem_filter.1 h).2 <;> simp
def PS (I N) : Submodule ℝ ((Fin N → I) → ℝ) := { carrier := {c | ∀ i j : Fin N, i ≠ j → (i.1 < 65 ↔ j.1 < 65) → ∀ J, c (J∘Equiv.swap i j) = -c J}, zero_mem' := by simp, add_mem' := fun a b i j h k J => by simp [a i j h k, b i j h k, add_comm], smul_mem' := fun t _ a i j h k J => by simp [a i j h k] }
theorem EEp (p q : I) {c} (h : c ∈ PS I N) : EE p q c ∈ PS I N := fun i j a b J => by
  --> ⊢ (EE p q) c (J ∘ ⇑(Equiv.swap i j)) = -(EE p q) c J
  simp only [EE, LinearMap.sum_apply, Finset.sum_apply, ← sum_neg_distrib]
  --> ⊢ ∑ c_1, (ek c_1 p q) c (J ∘ ⇑(Equiv.swap i j)) = ∑ x, -(ek x p q) c J
  refine Fintype.sum_equiv (Equiv.swap i j) _ _ fun k => ?_
  --> k : Fin N  ⊢ (ek k p q) c (J ∘ ⇑(Equiv.swap i j)) = -(ek ((Equiv.swap i j) k) p q) c J
  simp only [eka, Function.comp_apply]; split_ifs
  --> h✝ : J ((Equiv.swap i j) k) = p
  --> ⊢ c (Function.update (J ∘ ⇑(Equiv.swap i j)) k q) = -c (Function.update J ((Equiv.swap i j) k) q)
  · rw [← h i j a b, Function.update_comp_equiv]; /-> ⊢ … = c (Function.update (J ∘ ⇑(Equiv.swap i j)) ((Equiv.symm (Equiv.swap i j)) ((Equiv.swap i j) k)) q) -/ simp
  --> h✝ : ¬J ((Equiv.swap i j) k) = p  ⊢ 0 = -0
  · simp
def wt (σ : Equiv.Perm (Fin N)) : ℝ := if ∀ k, (σ k).1 < 65 ↔ k.1 < 65 then sn σ else 0
theorem wts {i j : Fin N} (h : i ≠ j) (k : i.1 < 65 ↔ j.1 < 65) (σ) : wt (Equiv.swap i j*σ) = -wt σ ∧ wt (σ*Equiv.swap i j) = -wt σ := by
  have this (l) : (Equiv.swap i j l).1 < 65 ↔ l.1 < 65 := by rw [Equiv.swap_apply_def]; /-> ⊢ ↑(if l = i then j else if l = j then i else l) < 65 ↔ ↑l < 65 -/ grind
  have e : (∀ k, (σ (Equiv.swap i j k)).1 < 65 ↔ k.1 < 65) ↔ ∀ k, (σ k).1 < 65 ↔ k.1 < 65 := (Equiv.swap i j).forall_congr (by simp [this])
  simp only [wt, Equiv.Perm.mul_apply, this, e, sn_mul, sn_swap h]; /-> ⊢ ((if ∀ (k : Fin N), ↑(σ k) < 65 ↔ ↑k < 65 then -1 * sn σ else 0) = -if ∀ (k : Fin N), ↑(σ k) < 65 ↔ ↑k < 65 then sn σ else 0) ∧ (if ∀ (k : Fin N), ↑(σ k) < 65 ↔ ↑k < 65 then sn σ * -1 else 0) = -if ∀ (k : Fin N), ↑(σ k) < 65 ↔ ↑k < 65 then sn σ else 0 -/ split_ifs <;> simp
def Det (K : Fin N → I) : (Fin N → I) → ℝ := ∑ σ, wt σ • Pi.single (K∘σ) 1
theorem Dp (K : Fin N → I) : Det K ∈ PS I N := fun i j a b J => by
  --> ⊢ Det K (J ∘ ⇑(Equiv.swap i j)) = -Det K J
  simp only [Det, Finset.sum_apply, ← sum_neg_distrib]; refine Fintype.sum_equiv (Equiv.mulRight (Equiv.swap i j)) _ _ fun σ => ?_
  --> σ : Equiv.Perm (Fin N)
  --> ⊢ (wt σ • Pi.single (K ∘ ⇑σ) 1) (J ∘ ⇑(Equiv.swap i j)) = -(wt ((Equiv.mulRight (Equiv.swap i j)) σ) • Pi.single (K ∘ ⇑((Equiv.mulRight (Equiv.swap i j)) σ)) 1) J
  have : J∘Equiv.swap i j = K∘σ ↔ J = K∘σ∘Equiv.swap i j := (Equiv.eq_comp_symm (Equiv.swap i j) J (K∘σ)).symm
  simp only [Equiv.coe_mulRight, (wts a b σ).2, Pi.smul_apply, Pi.single_apply, this, Equiv.Perm.coe_mul, neg_smul, Pi.neg_apply, neg_neg]
theorem D0 {K : Fin N → I} {i j} (a : i ≠ j) (b : i.1 < 65 ↔ j.1 < 65) (h : K i = K j) : Det K = 0 := by
  ext J; apply eq_zero_of_neg_eq; simp only [Det, Finset.sum_apply, ← sum_neg_distrib]; refine Fintype.sum_equiv (Equiv.mulLeft (Equiv.swap i j)) _ _ fun σ => ?_
  --> J : Fin N → I;  σ : Equiv.Perm (Fin N)
  --> ⊢ -(wt σ • Pi.single (K ∘ ⇑σ) 1) J = (wt ((Equiv.mulLeft (Equiv.swap i j)) σ) • Pi.single (K ∘ ⇑((Equiv.mulLeft (Equiv.swap i j)) σ)) 1) J
  simp [(wts a b σ).1, Function.comp_def, Equiv.apply_swap_eq_self h]
theorem ED (p q) (K : Fin N → I) : EE p q (Det K) = ∑ l, if K l = q then Det (Function.update K l p) else 0 := by
  have e (k) (K : Fin N → I) : ek k p q (Pi.single K 1) = if K k = q then Pi.single (Function.update K k p) 1 else 0 := by
    ext J; simp only [eka, ite_apply, Pi.single_apply, Function.update_eq_iff, Function.eq_update_iff, Pi.zero_apply]; /-> J : Fin N → I  ⊢ (if J k = p then if q = K k ∧ ∀ (x : Fin N), x ≠ k → J x = K x then 1 else 0 else 0) = if K k = q then if J k = p ∧ ∀ (x : Fin N), x ≠ k → J x = K x then 1 else 0 else 0 -/ grind
  simp only [Det, map_sum, map_smul, EE, LinearMap.sum_apply, e, smul_sum]
  --> ⊢ (∑ x, ∑ x_1, wt x • if (K ∘ ⇑x) x_1 = q then Pi.single (Function.update (K ∘ ⇑x) x_1 p) 1 else 0) = ∑ l, if K l = q then ∑ σ, wt σ • Pi.single (Function.update K l p ∘ ⇑σ) 1 else 0
  rw [sum_congr rfl fun σ _ => Fintype.sum_equiv σ _ (fun l => if K l = q then wt σ • Pi.single (Function.update K l p∘σ) 1 else 0) fun k => by simp [Function.update_comp_equiv], sum_comm]; /-> ⊢ (∑ y, ∑ x, if K y = q then wt x • Pi.single (Function.update K y p ∘ ⇑x) 1 else 0) = … -/ simp
end
abbrev II := Fin 13 × PI
def EA {N} (A : Fin 13) (p q : PI) : Module.End ℝ ((Fin N → II) → ℝ) := EE (A,p) (A,q)
theorem hf0 {N} (K : Fin N → Fin 13 × Fin 5) (a : ∀ i j, K i = K j → (i.1 < 65 ↔ j.1 < 65) → i = j) (b : ∀ (i : Fin N) x, ∃ j, K j = x ∧ (j.1 < 65 ↔ i.1 < 65)) (c : ∀ x, (univ.filter (K · = x)).card = 2) : ∃ Φ ∈ PS II N, 0 < BB Φ Φ ∧ ∀ A, Ref (EA A) Φ := by
  let L (k) : II := ((K k).1, .inl (K k).2)
  have e (k A i) : L k = (A, .inl i) ↔ K k = (A,i) := by simp [L, Prod.ext_iff]
  refine ⟨Det L, Dp L, sum_pos' (fun _ _ => mul_self_nonneg _) ⟨L, mem_univ _, ?_⟩, fun A => ⟨by simp [EA, ED, L], fun i j => ?_⟩⟩
  --> ⊢ 0 < Det L L * Det L L
  · suffices Det L L = 1 by simp [this]
    rw [Det, Finset.sum_apply, sum_eq_single_of_mem 1 (mem_univ _)]; /-> ⊢ (wt 1 • Pi.single (L ∘ ⇑1) 1) L = 1 -/ simp [wt]
    --> ⊢ ∀ b ∈ univ, b ≠ 1 → (wt b • Pi.single (L ∘ ⇑b) 1) L = 0
    intro σ _ h; simp only [wt, Pi.smul_apply, Pi.single_apply]; split_ifs with x y <;> try simp only [smul_zero, zero_smul]
    --> σ : Equiv.Perm (Fin N);  a✝ : σ ∈ univ;  h : σ ≠ 1;  x : ∀ (k : Fin N), ↑(σ k) < 65 ↔ ↑k < 65
    --> y : L = L ∘ ⇑σ  ⊢ sn σ • 1 = 0
    exact (h (Equiv.ext fun k => a _ _ ((e ..).1 (congrFun y k).symm) (x k))).elim
  --> A : Fin 13;  i j : Fin 5  ⊢ (EA A (Sum.inl i) (Sum.inl j)) (Det L) = if i = j then 2 • Det L else 0
  rw [EA, ED, ← sum_filter]; split_ifs with h
  --> h : i = j  ⊢ ∑ a with L a = (A, Sum.inl j), Det (Function.update L a (A, Sum.inl i)) = 2 • Det L
  · rw [sum_congr rfl fun l hl => by rw [h, ← (mem_filter.1 hl).2, Function.update_eq_self]]; simp only [e, sum_const, c]; /-> ⊢ 2 • Det L = 2 • Det L -/ module
  --> h : ¬i = j  ⊢ ∑ a with L a = (A, Sum.inl j), Det (Function.update L a (A, Sum.inl i)) = 0
  refine sum_eq_zero fun l hl => ?_
  --> l : Fin N;  hl : l ∈ {a | L a = (A, Sum.inl j)}  ⊢ Det (Function.update L l (A, Sum.inl i)) = 0
  obtain ⟨m, x, y⟩ := b l (A,i); have z := (e ..).1 (mem_filter.1 hl).2
  --> m : Fin N;  x : K m = (A, i);  y : ↑m < 65 ↔ ↑l < 65;  z : K l = (A, j)
  have n : m ≠ l := by grind
  exact D0 n y (by simp [n, e, x])
theorem state [FF] {N} (hN : N = 130) : ∃ c ∈ PS II N, 0 < BB c c ∧ ∀ A p q, BB c (EA A p q c) = e1 (vl p) (vl q)/nrm * BB c c ∧ ∀ B r s, BB c (EA A p q (EA B r s c)) = (if A = B then e2 (vl p) (vl q) (vl r) (vl s)/nrm else e1 (vl p) (vl q)/nrm * (e1 (vl r) (vl s)/nrm)) * BB c c := by
  have H := fun (A : Fin 13) {Φ Φ'} => cid (Φ := Φ) (Φ' := Φ') (EA (N := N) A) (fun p q r s X => by unfold EA; rw [EEc]; simp) BB fun p q X Z => EEa ..
  --> H : ∀ (A : Fin 13) {Φ Φ' : (Fin N → II) → ℝ}, Ref (EA A) Φ → Ref (EA A) Φ' → (BB (OO (EA A) Φ')) (OO (EA A) Φ) = nrm * (BB Φ') Φ ∧ (∀ (p q : PI), (BB (OO (EA A) Φ')) ((EA A p q) (OO (EA A) Φ)) = e1 (vl p) (vl q) * (BB Φ') Φ) ∧ ∀ (p q r s : PI), (BB (OO (EA A) Φ')) ((EA A p q) ((EA A r s) (OO (EA A) Φ))) = e2 (vl p) (vl q) (vl r) (vl s) * (BB Φ') Φ
  have C {A B} (h : A ≠ B) (p q r s X) : EA (N := N) A p q (EA B r s X) = EA B r s (EA A p q X) := by unfold EA; rw [EEc]; /-> ⊢ (((EE (B, r) (B, s)) ((EE (A, p) (A, q)) X) + if (A, q) = (B, r) then (EE (A, p) (B, s)) X else 0) - if (A, p) = (B, s) then (EE (B, r) (A, q)) X else 0) = (EE (B, r) (B, s)) ((EE (A, p) (A, q)) X) -/ simp [h]
  have CO {A B} (h : A ≠ B) (p q X) : EA (N := N) A p q (OO (EA B) X) = OO (EA B) (EA A p q X) := by simp only [OO, map_add, map_smul, map_sum, C h]
  let OL (B) : Module.End ℝ ((Fin N → II) → ℝ) := 1 + (1/2:ℝ) • ∑ a : Fin NV, ∑ i : Fin 5, ∑ b : Fin NV, ∑ j : Fin 5, tt (5+a) i (5+b) j • (EA B (.inr a) (.inl i) * EA B (.inr b) (.inl j))
  have OE (B X) : OO (EA B) X = OL B X := by simp only [OO, OL, LinearMap.add_apply, LinearMap.smul_apply, LinearMap.sum_apply, Module.End.mul_apply, Module.End.one_apply]
  clear_value OL
  have R {A Φ} (L : Module.End ℝ ((Fin N → II) → ℝ)) (h : ∀ p q X, EA A p q (L X) = L (EA A p q X)) (k : Ref (EA A) Φ) : Ref (EA A) (L Φ) := ⟨by simp only [h, k.1, map_zero, implies_true], fun i j => by rw [h, k.2]; /-> A : Fin 13;  Φ : (Fin N → II) → ℝ;  L : Module.End ℝ ((Fin N → II) → ℝ);  h : ∀ (p q : PI) (X : (Fin N → II) → ℝ), (EA A p q) (L X) = L ((EA A p q) X);  k : Ref (EA A) Φ;  i j : Fin 5  ⊢ L (if i = j then 2 • Φ else 0) = if i = j then 2 • L Φ else 0 -/ split_ifs <;> simp⟩
  have n0 := f_up.1
  --> n0 : 0 < nrm
  have (S : Finset (Fin 13)) : ∃ c ∈ PS II N, 0 < BB c c ∧ (∀ A ∉ S, Ref (EA A) c) ∧ ∀ A ∈ S, ∃ Φ, Ref (EA A) Φ ∧ c = OO (EA A) Φ := by
    induction S using Finset.induction with
    | empty =>
      --> ⊢ ∃ c ∈ PS II N, 0 < (BB c) c ∧ (∀ A ∉ ∅, Ref (EA A) c) ∧ ∀ A ∈ ∅, ∃ Φ, Ref (EA A) Φ ∧ c = OO (EA A) Φ
      obtain ⟨c, a, b, d⟩ := hf0 (N := N) (fun k => (Fin.ofNat 13 (k%65/5), Fin.ofNat 5 k)) (by simp [Fin.ext_iff]; omega) (fun i x => ⟨⟨i/65*65+x.1*5+x.2, by omega⟩, by simp [Fin.ext_iff, Prod.ext_iff]; omega⟩) (by subst hN; clear * -; /-> ⊢ ∀ (x : Fin 13 × Fin 5), #{x_1 | (Fin.ofNat 13 (↑x_1 % 65 / 5), Fin.ofNat 5 ↑x_1) = x} = 2 -/ decide +kernel)
      --> c : (Fin N → II) → ℝ;  a : c ∈ PS II N;  b : 0 < (BB c) c;  d : ∀ (A : Fin 13), Ref (EA A) c
      exact ⟨c, a, b, fun A _ => d A, by simp⟩
    | insert B S hB ih =>
      --> B : Fin 13;  hB : B ∉ S
      --> ih : ∃ c ∈ PS II N, 0 < (BB c) c ∧ (∀ A ∉ S, Ref (EA A) c) ∧ ∀ A ∈ S, ∃ Φ, Ref (EA A) Φ ∧ c = OO (EA A) Φ
      --> ⊢ ∃ c ∈ PS II N, 0 < (BB c) c ∧ (∀ A ∉ insert B S, Ref (EA A) c) ∧ ∀ A ∈ insert B S, ∃ Φ, Ref (EA A) Φ ∧ c = OO (EA A) Φ
      obtain ⟨c, a, b, d, e⟩ := ih; have CO' := @CO; simp only [OE] at CO'
      --> c : (Fin N → II) → ℝ;  a : c ∈ PS II N;  b : 0 < (BB c) c;  d : ∀ A ∉ S, Ref (EA A) c
      --> e : ∀ A ∈ S, ∃ Φ, Ref (EA A) Φ ∧ c = OO (EA A) Φ
      --> CO' : ∀ {A B : Fin 13}, A ≠ B → ∀ (p q : PI) (X : (Fin N → II) → ℝ), (EA A p q) ((OL B) X) = (OL B) ((EA A p q) X)
      refine ⟨OO (EA B) c, add_mem a (Submodule.smul_mem _ _ (sum_mem fun _ _ => sum_mem fun _ _ => sum_mem fun _ _ => sum_mem fun _ _ => Submodule.smul_mem _ _ (EEp _ _ (EEp _ _ a)))), by rw [(H B (d B hB) (d B hB)).1]; positivity, fun A h => by rw [OE]; rw [mem_insert, not_or] at h; exact R _ (CO' h.1) (d A h.2), fun A h => ?_⟩
      --> A : Fin 13;  h : A ∈ insert B S  ⊢ ∃ Φ, Ref (EA A) Φ ∧ OO (EA B) c = OO (EA A) Φ
      rcases mem_insert.1 h with rfl|h; /-> hB : A ∉ S;  h : A ∈ insert A S  ⊢ ∃ Φ, Ref (EA A) Φ ∧ OO (EA A) c = OO (EA A) Φ -/ exact ⟨c, d _ hB, rfl⟩
      --> h : A ∈ S
      obtain ⟨Φ, x, rfl⟩ := e A h; have n := ne_of_mem_of_not_mem h hB
      --> Φ : (Fin N → II) → ℝ;  x : Ref (EA A) Φ;  a : OO (EA A) Φ ∈ PS II N
      --> b : 0 < (BB (OO (EA A) Φ)) (OO (EA A) Φ);  d : ∀ A_1 ∉ S, Ref (EA A_1) (OO (EA A) Φ)
      --> e : ∀ A_1 ∈ S, ∃ Φ_1, Ref (EA A_1) Φ_1 ∧ OO (EA A) Φ = OO (EA A_1) Φ_1;  n : A ≠ B
      --> ⊢ ∃ Φ_1, Ref (EA A) Φ_1 ∧ OO (EA B) (OO (EA A) Φ) = OO (EA A) Φ_1
      exact ⟨_, R _ (CO' n) x, by rw [OE B]; /-> ⊢ (OL B) (OO (EA A) Φ) = OO (EA A) ((OL B) Φ) -/ simp only [OO, map_add, map_smul, map_sum, CO' n]⟩
  obtain ⟨c, a, b, -, e⟩ := this univ
  --> c : (Fin N → II) → ℝ;  a : c ∈ PS II N;  b : 0 < (BB c) c
  --> e : ∀ A ∈ univ, ∃ Φ, Ref (EA A) Φ ∧ c = OO (EA A) Φ
  have G (A p q) : BB c (EA A p q c) = e1 (vl p) (vl q)/nrm * BB c c := by obtain ⟨Φ, x, rfl⟩ := e A (mem_univ _); rw [(H A x x).1, (H A x x).2.1]; /-> Φ : (Fin N → II) → ℝ;  x : Ref (EA A) Φ;  a : OO (EA A) Φ ∈ PS II N;  b : 0 < (BB (OO (EA A) Φ)) (OO (EA A) Φ);  e : ∀ A_1 ∈ univ, ∃ Φ_1, Ref (EA A_1) Φ_1 ∧ OO (EA A) Φ = OO (EA A_1) Φ_1  ⊢ e1 (vl p) (vl q) * (BB Φ) Φ = e1 (vl p) (vl q) / nrm * (nrm * (BB Φ) Φ) -/ field_simp
  refine ⟨c, a, b, fun A p q => ⟨G .., fun B r s => ?_⟩⟩
  --> A : Fin 13;  p q : PI;  B : Fin 13;  r s : PI
  obtain ⟨Φ, x, rfl⟩ := e A (mem_univ _); split_ifs with h
  --> Φ : (Fin N → II) → ℝ;  x : Ref (EA A) Φ;  a : OO (EA A) Φ ∈ PS II N
  --> b : 0 < (BB (OO (EA A) Φ)) (OO (EA A) Φ)
  --> e : ∀ A_1 ∈ univ, ∃ Φ_1, Ref (EA A_1) Φ_1 ∧ OO (EA A) Φ = OO (EA A_1) Φ_1
  --> G : ∀ (A_1 : Fin 13) (p q : PI), (BB (OO (EA A) Φ)) ((EA A_1 p q) (OO (EA A) Φ)) = e1 (vl p) (vl q) / nrm * (BB (OO (EA A) Φ)) (OO (EA A) Φ)
  --> h : A = B
  --> ⊢ (BB (OO (EA A) Φ)) ((EA A p q) ((EA B r s) (OO (EA A) Φ))) = … * (BB (OO (EA A) Φ)) (OO (EA A) Φ)
  · subst h; rw [(H A x x).1, (H A x x).2.2]; /-> ⊢ e2 (vl p) (vl q) (vl r) (vl s) * (BB Φ) Φ = e2 (vl p) (vl q) (vl r) (vl s) / nrm * (nrm * (BB Φ) Φ) -/ field_simp
  --> Φ : (Fin N → II) → ℝ;  x : Ref (EA A) Φ;  a : OO (EA A) Φ ∈ PS II N
  --> b : 0 < (BB (OO (EA A) Φ)) (OO (EA A) Φ)
  --> e : ∀ A_1 ∈ univ, ∃ Φ_1, Ref (EA A_1) Φ_1 ∧ OO (EA A) Φ = OO (EA A_1) Φ_1
  --> G : ∀ (A_1 : Fin 13) (p q : PI), (BB (OO (EA A) Φ)) ((EA A_1 p q) (OO (EA A) Φ)) = e1 (vl p) (vl q) / nrm * (BB (OO (EA A) Φ)) (OO (EA A) Φ)
  --> h : ¬A = B
  --> ⊢ (BB (OO (EA A) Φ)) ((EA A p q) ((EA B r s) (OO (EA A) Φ))) = … * (BB (OO (EA A) Φ)) (OO (EA A) Φ)
  · have := H A (R (EA B r s) (fun p q X => C h ..) x) x
    --> this : (BB (OO (EA A) Φ)) (OO (EA A) ((EA B r s) Φ)) = nrm * (BB Φ) ((EA B r s) Φ) ∧ (∀ (p q : PI), (BB (OO (EA A) Φ)) ((EA A p q) (OO (EA A) ((EA B r s) Φ))) = e1 (vl p) (vl q) * (BB Φ) ((EA B r s) Φ)) ∧ ∀ (p q r_1 s_1 : PI), (BB (OO (EA A) Φ)) ((EA A p q) ((EA A r_1 s_1) (OO (EA A) ((EA B r s) Φ)))) = e2 (vl p) (vl q) (vl r_1) (vl s_1) * (BB Φ) ((EA B r s) Φ)
    rw [mul_assoc, ← G B, CO (Ne.symm h), this.1, this.2.1]; /-> ⊢ e1 (vl p) (vl q) * (BB Φ) ((EA B r s) Φ) = e1 (vl p) (vl q) / nrm * (nrm * (BB Φ) ((EA B r s) Φ)) -/ field_simp
end Cid
section Up
section
open Filter Topology
def th0 (u : ℝ) := Real.smoothTransition (u-1)
@[fun_prop] theorem th0c (n : ℕ∞) : ContDiff ℝ n th0 := Real.smoothTransition.contDiff.comp (by fun_prop)
theorem th0z {u} (h : u < 1) : th0 =ᶠ[𝓝 u] fun _ => 0 := (eventually_lt_nhds h).mono fun _ k => Real.smoothTransition.zero_of_nonpos (by linarith)
theorem th0o {u} (h : 2 < u) : th0 =ᶠ[𝓝 u] fun _ => 1 := (eventually_gt_nhds h).mono fun _ k => Real.smoothTransition.one_of_one_le (by linarith)
def ch (m : ℕ) (r : ℝ) := th0 (m*(r*(1-r)))
theorem chc (m) (n : ℕ∞) : ContDiff ℝ n (ch m) := (th0c n).comp (by fun_prop)
@[fun_prop] theorem chk (m) : Continuous (ch m) := (chc m 0).continuous
theorem chb (m r) : |ch m r| ≤ 1 := by rw [ch, th0, abs_of_nonneg (Real.smoothTransition.nonneg _)]; /-> ⊢ (↑m * (r * (1 - r)) - 1).smoothTransition ≤ 1 -/ exact Real.smoothTransition.le_one _
theorem ch1 {r : ℝ} (h : 0 < r ∧ r < 1) : ∀ᶠ m in atTop, ch m =ᶠ[𝓝 r] fun _ => 1 :=
  ((tendsto_natCast_atTop_atTop.atTop_mul_const (mul_pos h.1 (sub_pos.2 h.2))).eventually_gt_atTop 2).mono fun m k => (th0o k).comp_tendsto (Continuous.tendsto (f := fun r : ℝ => m*(r*(1-r))) (by fun_prop) r)
variable [FF]
def ra (m a : ℕ) (r : ℝ) := ch m r * rad 1 a r
theorem rac (m a) (n : ℕ∞) : ContDiff ℝ n (ra m a) := (chc m n).mul (ev_cd ..)
def ua (m p : ℕ) := shp (ra m (sh 1 p)) (Y (ag 1 p))
theorem uae (m p x) : ua m p x = ch m (‖x‖/Rr) * ob 1 p x := by simp only [ua, ob, shp, ra]; /-> ⊢ ib x * (ch m (‖x‖ / Rr) * rad 1 (sh 1 p) (‖x‖ / Rr)) * Y (ag 1 p) (‖x‖⁻¹ • x) = ch m (‖x‖ / Rr) * (ib x * rad 1 (sh 1 p) (‖x‖ / Rr) * Y (ag 1 p) (‖x‖⁻¹ • x)) -/ ring
theorem uaS (m p) : Sp (ua m p) := sps (rac _ _ 0).continuous (Y_c _)
theorem uaz (m p) {x : Space} (h : x = 0 ∨ ¬‖x‖ < Rr) : ua m p =ᶠ[𝓝 x] fun _ => 0 := by
  refine ((th0z ?_).comp_tendsto (Continuous.tendsto (f := fun x : Space => m*(‖x‖/Rr*(1-‖x‖/Rr))) (by fun_prop) x)).mono fun y k => by rw [uae]; /-> y : Space;  k : (th0 ∘ fun x => ↑m * (‖x‖ / Rr * (1 - ‖x‖ / Rr))) y = ((fun x => 0) ∘ fun x => ↑m * (‖x‖ / Rr * (1 - ‖x‖ / Rr))) y  ⊢ ch m (‖y‖ / Rr) * ob 1 p y = (fun x => 0) y -/ exact mul_eq_zero_of_left k _
  --> ⊢ ↑m * (‖x‖ / Rr * (1 - ‖x‖ / Rr)) < 1
  rcases h with h|h; /-> h : x = 0 -/ simp [h]
  --> h : ¬‖x‖ < Rr
  have := (one_le_div Rpos).2 (not_lt.1 h); /-> this : 1 ≤ ‖x‖ / Rr -/ exact (mul_nonpos_of_nonneg_of_nonpos m.cast_nonneg (by nlinarith)).trans_lt one_pos
theorem uac (m p) (n : ℕ∞) : ContDiff ℝ n (ua m p) := contDiff_iff_contDiffAt.2 fun x => by
  --> ⊢ ContDiffAt ℝ (↑n) (ua m p) x
  by_cases h : x = 0 ∨ ¬‖x‖ < Rr
  --> h : x = 0 ∨ ¬‖x‖ < Rr
  · exact contDiffAt_const.congr_of_eventuallyEq (uaz m p h)
  --> h : ¬(x = 0 ∨ ¬‖x‖ < Rr)
  rw [not_or, not_not] at h; have c := contDiffAt_norm ℝ (n := n) h.1
  --> h : ¬x = 0 ∧ ‖x‖ < Rr;  c : ContDiffAt ℝ (↑n) norm x
  exact (((rac m (sh 1 p) n).comp_contDiffAt x (c.div_const Rr)).mul ((Y_cd (ag 1 p) n).comp_contDiffAt x ((c.fun_inv (norm_ne_zero_iff.2 h.1)).fun_smul contDiffAt_fun_id))).congr_of_eventuallyEq (((continuous_norm.tendsto x).eventually_lt_const h.2).mono fun y k => by simp [ua, shp, ib, k])
theorem uad (m p) {x : Space} (h : ¬‖x‖ < Rr) : fderiv ℝ (ua m p) x = 0 := by simp [(uaz m p (.inr h)).fderiv_eq]
theorem uab (a) (h : a < ns 1) : ∃ C, ∀ m r, 0 < r ∧ r < 1 → |r * deriv (ra m a) r| ≤ C ∧ |ra m a r| ≤ C := by
  have z : rad 1 a 1 = 0 := by simp [rad, ev, rc, ← sum_div, f_dir.2 a h]
  have d : ContDiff ℝ 1 (rad 1 a) := ev_cd ..; have t : ContDiff ℝ 1 th0 := th0c 1
  obtain ⟨L, hL⟩ := (isCompact_Icc (a := (0:ℝ)) (b := 1)).exists_bound_of_continuousOn (d.continuous_deriv le_rfl).continuousOn
  --> L : ℝ;  hL : ∀ x ∈ Set.Icc 0 1, ‖deriv (rad 1 a) x‖ ≤ L
  obtain ⟨K, hK⟩ := (continuous_id'.fun_mul (t.continuous_deriv le_rfl)).bounded_above_of_compact_support (.intro (isCompact_Icc (a := (1:ℝ)) (b := 2)) fun u k => by
    --> u : ℝ;  k : u ∉ Set.Icc 1 2  ⊢ u * deriv th0 u = 0
    rcases not_and_or.1 k with k|k; simp [(th0z (not_le.1 k)).deriv_eq]; /-> k : ¬u ≤ 2 -/ simp [(th0o (not_le.1 k)).deriv_eq])
  --> K : ℝ;  hK : ∀ (x : ℝ), ‖x * deriv th0 x‖ ≤ K
  refine ⟨max (K*1*L+1*1*L) (1*(L*1)), fun m r ⟨r0, r1⟩ => ?_⟩
  --> m : ℕ;  r : ℝ;  x✝ : 0 < r ∧ r < 1;  r0 : 0 < r;  r1 : r < 1
  --> ⊢ |r * deriv (ra m a) r| ≤ max (K * 1 * L + 1 * 1 * L) (1 * (L * 1)) ∧ |ra m a r| ≤ max (K * 1 * L + 1 * 1 * L) (1 * (L * 1))
  have r2 := sub_pos.2 r1
  --> r2 : 0 < 1 - r
  have b := (convex_Icc (0:ℝ) 1).norm_image_sub_le_of_norm_deriv_le (fun x _ => d.differentiable one_ne_zero x) hL (x := r) (y := 1) ⟨r0.le, r1.le⟩ (by simp)
  --> b : ‖rad 1 a 1 - rad 1 a r‖ ≤ L * ‖1 - r‖
  have b : |rad 1 a r/(1-r)| ≤ L := by rw [abs_div, div_le_iff₀ (by positivity)]; /-> ⊢ |rad 1 a r| ≤ L * |1 - r| -/ simpa [z] using b
  refine ⟨le_max_of_le_left ?_, le_max_of_le_right (absmul (chb ..) (by simpa only [div_mul_cancel₀ _ r2.ne'] using absmul b (show |1-r| ≤ 1 by grind)))⟩
  --> ⊢ |r * deriv (ra m a) r| ≤ K * 1 * L + 1 * 1 * L
  have D : HasDerivAt (ra m a) _ r := ((t.differentiable one_ne_zero _).hasDerivAt.comp r (((hasDerivAt_id' r).fun_mul ((hasDerivAt_id' r).const_sub 1)).const_mul (m:ℝ))).fun_mul (d.differentiable one_ne_zero r).hasDerivAt
  --> D : HasDerivAt (ra m a) (deriv th0 (↑m * (r * (1 - r))) * (↑m * (1 * (1 - r) + r * -1)) * rad 1 a r + (th0 ∘ fun y => ↑m * (y * (1 - y))) r * deriv (rad 1 a) r) r
  refine le_trans (le_of_eq (congrArg _ ?_)) ((abs_add_le _ _).trans (add_le_add (absmul (absmul (hK (m*(r*(1-r)))) (show |1-2*r| ≤ 1 by grind)) b) (absmul (absmul (chb m r) (show |r| ≤ 1 by grind)) (hL r ⟨r0.le, r1.le⟩))))
  --> ⊢ r * deriv (ra m a) r = ↑m * (r * (1 - r)) * deriv th0 (↑m * (r * (1 - r))) * (1 - 2 * r) * (rad 1 a r / (1 - r)) + ch m r * r * deriv (rad 1 a) r
  rw [D.deriv]; simp only [ch, Function.comp]; generalize deriv th0 _ = w; generalize th0 _ = u; field_simp; /-> w u : ℝ  ⊢ w * ↑m * (1 - r + -r) * rad 1 a r + u * deriv (rad 1 a) r = w * ↑m * rad 1 a r * (1 - r * 2) + u * deriv (rad 1 a) r -/ ring
def Kn (m p q : ℕ) := ∫ r, r * deriv (ra m (sh 1 p)) r * (r * deriv (ra m (sh 1 q)) r) + lam (ls 1 (sh 1 q)) * (ra m (sh 1 p) r * ra m (sh 1 q) r) ∂m01
theorem Kni (m p q) : HI m01 (fun r => r * deriv (ra m (sh 1 p)) r * (r * deriv (ra m (sh 1 q)) r) + lam (ls 1 (sh 1 q)) * (ra m (sh 1 p) r * ra m (sh 1 q) r)) (Kn m p q) := by
  have c (a) := (rac m a 1).continuous; have d (a) := (rac m a 1).continuous_deriv le_rfl; /-> c : ∀ (a : ℕ), Continuous (ra m a);  d : ∀ (a : ℕ), Continuous (deriv (ra m a)) -/ exact hio 0 1 _
/-- integrals that converge -/
def TI {X} [MeasurableSpace X] (μ : Measure X) (f : ℕ → X → ℝ) (v : ℝ) := ∃ w : ℕ → ℝ, (∀ m, HI μ (f m) (w m)) ∧ Tendsto w atTop (𝓝 v)
theorem kinT {p q} (hp : p < no 1) (hq : q < no 1) : TI volume (fun m => gdot (ua m p) (ua m q)) (dl (ag 1 p) (ag 1 q) * ku (sh 1 p) (sh 1 q)) := by
  have R := Rpos; have ⟨_, a1⟩ := agl one_lt_two hp; have ⟨a0, a2⟩ := agl one_lt_two hq
  --> R : 0 < Rr;  left✝ : al (ag 1 p) = ls 1 (sh 1 p);  a1 : ag 1 p < 64;  a0 : al (ag 1 q) = ls 1 (sh 1 q)
  --> a2 : ag 1 q < 64
  refine ⟨fun m => dl (ag 1 p) (ag 1 q) * (Rr * Kn m p q), fun m => ?_, .const_mul _ (.const_mul _ ?_)⟩
  --> m : ℕ
  --> ⊢ HI volume ((fun m => gdot (ua m p) (ua m q)) m) ((fun m => dl (ag 1 p) (ag 1 q) * (Rr * Kn m p q)) m)
  · have c (p) : ContDiff ℝ 1 (ua m p) := uac m p 1
    have z (x) (h : ¬‖x‖ < Rr) : gdot (ua m p) (ua m q) x = 0 := by simp [gdot, uad m p h]
    refine (pol ((gdc (c p) (c q)).integrable_of_hasCompactSupport (.intro (isCompact_closedBall 0 Rr) fun x h => z x fun k => h (by simpa using k.le))) z ((Kni m p q).cm (dl (ag 1 p) (ag 1 q)/Rr^2)) fun r h => ?_).cg (fun _ => rfl) (by field_simp)
    --> r : ℝ;  h : 0 < r ∧ r < 1
    --> ⊢ r ^ 2 * ∫ (n : ↑S2), gdot (ua m p) (ua m q) (pt r n) ∂sg = dl (ag 1 p) (ag 1 q) / Rr ^ 2 * (r * deriv (ra m (sh 1 p)) r * (r * deriv (ra m (sh 1 q)) r) + lam (ls 1 (sh 1 q)) * (ra m (sh 1 p) r * ra m (sh 1 q) r))
    have r0 := h.1
    --> r0 : 0 < r
    have d (p n) : fderiv ℝ (ua m p) (pt r n) (Rr • n.1) = deriv (ra m (sh 1 p)) r * Y (ag 1 p) n := (ptd (c p) r n).unique ((((rac m _ 1).differentiable (by simp) r).hasDerivAt.mul_const _).congr_of_eventuallyEq (eventually_of_mem (Ioo_mem_nhds h.1 h.2) fun s k => shpt k ..))
    have l (p k n) : Lk k (ua m p) (pt r n) = ra m (sh 1 p) r * Lk k (Y (ag 1 p)) n := by
      rw [pt, ← Lsc]; /-> ⊢ Lk k (fun x => ua m p ((Rr * r) • x)) ↑n = ra m (sh 1 p) r * Lk k (Y (ag 1 p)) ↑n -/ exact HL.eq ((HasDerivAt.const_mul _ (hL (Y_cd _ 1) k n)).congr_of_eventuallyEq (.of_forall fun t => shpt h _ _ ⟨rot k t n, by simp [rotn]⟩)) ((c p).comp (by fun_prop))
    rw [(((Yor _ a1 _ a2).cm (deriv (ra m (sh 1 p)) r * deriv (ra m (sh 1 q)) r/Rr^2)).add ((Ycas (Y_cd (ag 1 p) 1) _ a2).cm (ra m (sh 1 p) r * ra m (sh 1 q) r/(Rr*r)^2))).eq fun n => by
      --> n : ↑S2
      --> ⊢ gdot (ua m p) (ua m q) (pt r n) = deriv (ra m (sh 1 p)) r * deriv (ra m (sh 1 q)) r / Rr ^ 2 * (Y (ag 1 p) ↑n * Y (ag 1 q) ↑n) + ra m (sh 1 p) r * ra m (sh 1 q) r / (Rr * r) ^ 2 * LLp (Y (ag 1 p)) (Y (ag 1 q)) ↑n
      rw [gpt _ _ r0]; simp only [d, LLp, l, Fin.sum_univ_three]; field_simp]
    --> ⊢ r ^ 2 * (deriv (ra m (sh 1 p)) r * deriv (ra m (sh 1 q)) r / Rr ^ 2 * dl (ag 1 p) (ag 1 q) + ra m (sh 1 p) r * ra m (sh 1 q) r / (Rr * r) ^ 2 * (lam (al (ag 1 q)) * ∫ (n : ↑S2), Y (ag 1 q) ↑n * Y (ag 1 p) ↑n ∂sg)) = …
    rw [(Yor _ a2 _ a1).2, dl_comm, a0]; /-> ⊢ r ^ 2 * (… * dl (ag 1 q) (ag 1 p) + … * (lam (ls 1 (sh 1 q)) * dl (ag 1 q) (ag 1 p))) = dl (ag 1 q) (ag 1 p) / Rr ^ 2 * … -/ field_simp
  --> ⊢ Tendsto (fun m => Kn m p q) atTop (𝓝 (∑ i ∈ range 40, ∑ j ∈ range 40, rc 1 (sh 1 p) i * rc 1 (sh 1 q) j * ((↑i * ↑j + lam (ls 1 (sh 1 q))) / (↑(i + j) + 1))))
  obtain ⟨C, hC⟩ := uab _ (f_sh 1 one_lt_two p hp).1; obtain ⟨D, hD⟩ := uab _ (f_sh 1 one_lt_two q hq).1
  --> C : ℝ
  --> hC : ∀ (m : ℕ) (r : ℝ), 0 < r ∧ r < 1 → |r * deriv (ra m (sh 1 p)) r| ≤ C ∧ |ra m (sh 1 p) r| ≤ C
  --> D : ℝ
  --> hD : ∀ (m : ℕ) (r : ℝ), 0 < r ∧ r < 1 → |r * deriv (ra m (sh 1 q)) r| ≤ D ∧ |ra m (sh 1 q) r| ≤ D
  convert tendsto_integral_of_dominated_convergence (f := fun r => r * deriv (rad 1 (sh 1 p)) r * (r * deriv (rad 1 (sh 1 q)) r) + lam (ls 1 (sh 1 q)) * (rad 1 (sh 1 p) r * rad 1 (sh 1 q) r)) _ (fun m => (Kni m p q).1.1) (integrable_const (C*D+|lam (ls 1 (sh 1 q))| *(C*D))) (fun m => ae01.mono fun r h => (abs_add_le _ _).trans (add_le_add (absmul (hC m r h).1 (hD m r h).1) (absmul le_rfl (absmul (hC m r h).2 (hD m r h).2)))) (ae01.mono fun r h => tendsto_nhds_of_eventually_eq ((ch1 h).mono fun m k => by
    --> r : ℝ;  h : 0 < r ∧ r < 1;  m : ℕ;  k : ch m =ᶠ[𝓝 r] fun x => 1
    --> ⊢ r * deriv (ra m (sh 1 p)) r * (r * deriv (ra m (sh 1 q)) r) + lam (ls 1 (sh 1 q)) * (ra m (sh 1 p) r * ra m (sh 1 q) r) = r * deriv (rad 1 (sh 1 p)) r * (r * deriv (rad 1 (sh 1 q)) r) + lam (ls 1 (sh 1 q)) * (rad 1 (sh 1 p) r * rad 1 (sh 1 q) r)
    have e (a) : ra m a =ᶠ[𝓝 r] rad 1 a := k.mono fun s k => by simp [ra, k]
    simp only [(e _).deriv_eq, (e _).eq_of_nhds])) using 2
  --> ⊢ Kn x✝ p q = ∫ (a : ℝ), a * deriv (ra x✝ (sh 1 p)) a * (a * deriv (ra x✝ (sh 1 q)) a) + lam (ls 1 (sh 1 q)) * (ra x✝ (sh 1 p) a * ra x✝ (sh 1 q) a) ∂m01
  · rfl
  --> ⊢ ∑ i ∈ range 40, … = ∫ (a : ℝ), a * deriv (rad 1 (sh 1 p)) a * (a * deriv (rad 1 (sh 1 q)) a) + lam (ls 1 (sh 1 q)) * (rad 1 (sh 1 p) a * rad 1 (sh 1 q) a) ∂m01
  rw [((hev 0 (fun i => i*rc 1 (sh 1 p) i) 40 (fun i => i*rc 1 (sh 1 q) i) 40).add ((hev 0 (rc 1 (sh 1 p)) 40 (rc 1 (sh 1 q)) 40).cm (lam (ls 1 (sh 1 q))))).eq fun r => by simp only [rad, ev_d, pow_zero, one_mul]]
  --> ⊢ … = ∑ i ∈ range 40, ∑ j ∈ range 40, ↑i * rc 1 (sh 1 p) i * (↑j * rc 1 (sh 1 q) j) / (↑(i + j + 0) + 1) + lam (ls 1 (sh 1 q)) * ∑ i ∈ range 40, ∑ j ∈ range 40, rc 1 (sh 1 p) i * rc 1 (sh 1 q) j / (↑(i + j + 0) + 1)
  simp only [mul_sum, ← sum_add_distrib, add_zero]; sc; sc; /-> x✝² : x✝³ ∈ range 40;  x✝ : x✝¹ ∈ range 40  ⊢ rc 1 (sh 1 p) x✝³ * rc 1 (sh 1 q) x✝¹ * ((↑x✝³ * ↑x✝¹ + lam (ls 1 (sh 1 q))) / (↑(x✝³ + x✝¹) + 1)) = ↑x✝³ * rc 1 (sh 1 p) x✝³ * (↑x✝¹ * rc 1 (sh 1 q) x✝¹) / (↑(x✝³ + x✝¹) + 1) + lam (ls 1 (sh 1 q)) * (rc 1 (sh 1 p) x✝³ * rc 1 (sh 1 q) x✝¹ / (↑(x✝³ + x✝¹) + 1)) -/ ring
section
variable {X : Type} [MeasurableSpace X] {μ : Measure X}
theorem HI.ti {f v} (h : HI μ f v) (g : ℕ → X → ℝ) (m : ∀ m, Measurable (g m)) (b : ∀ m x, |g m x| ≤ |f x|) (e : ∀ᵐ x ∂μ, ∀ᶠ m in atTop, g m x = f x) : TI μ g v :=
  ⟨_, fun k => .of (h.1.abs.mono' (m k).aestronglyMeasurable (.of_forall (b k))), h.2 ▸ tendsto_integral_of_dominated_convergence _ (fun k => (m k).aestronglyMeasurable) h.1.abs (fun k => .of_forall (b k)) (e.mono fun _ => tendsto_nhds_of_eventually_eq)⟩
end
def fa (m : ℕ) (i : II) (x : Space) := ua m (vl i.2) (x-NN i.1)
def fb (i : II) (x : Space) := ob 1 (vl i.2) (x-NN i.1)
theorem fac (m i) (n : ℕ∞) : ContDiff ℝ n (fa m i) := (uac _ _ n).comp (by fun_prop)
@[fun_prop] theorem fam (m i) : Measurable (fa m i) := (fac m i 0).continuous.measurable
theorem fab (m i x) : |fa m i x| ≤ |fb i x| := by rw [fa, uae]; /-> ⊢ |ch m (‖x - NN ↑i.1‖ / Rr) * ob 1 (vl i.2) (x - NN ↑i.1)| ≤ |fb i x| -/ exact (absmul (chb ..) le_rfl).trans_eq (one_mul _)
theorem fae : ∀ᵐ x : Space, ∀ᶠ m in atTop, ∀ i, fa m i x = fb i x := (ae_all_iff.2 fun A => volume.ae_ne (NN A)).mono fun x h => eventually_all.2 fun i => by
  --> ⊢ ∀ᶠ (x_1 : ℕ) in atTop, fa x_1 i x = fb i x
  simp only [fa, fb, uae]; by_cases k : ‖x-NN i.1‖ < Rr
  --> k : ‖x - NN ↑i.1‖ < Rr
  --> ⊢ ∀ᶠ (x_1 : ℕ) in atTop, ch x_1 (‖x - NN ↑i.1‖ / Rr) * ob 1 (vl i.2) (x - NN ↑i.1) = ob 1 (vl i.2) (x - NN ↑i.1)
  · exact (ch1 ⟨div_pos (norm_sub_pos_iff.2 (h _)) Rpos, (div_lt_one Rpos).2 k⟩).mono fun m l => by rw [l.eq_of_nhds, one_mul]
  --> k : ¬‖x - NN ↑i.1‖ < Rr
  --> ⊢ ∀ᶠ (x_1 : ℕ) in atTop, ch x_1 (‖x - NN ↑i.1‖ / Rr) * ob 1 (vl i.2) (x - NN ↑i.1) = ob 1 (vl i.2) (x - NN ↑i.1)
  · simp [(obS 1 _).2 _ k]
theorem disj {A B : Fin 13} (h : A ≠ B) (x) : ¬‖x-NN A‖ < Rr ∨ ¬‖x-NN B‖ < Rr := not_and_or.1 fun k => by linarith [ibd A.2 B.2 (Fin.val_ne_of_ne h) k.1, k.2]
theorem fb0 {A B} (h : A ≠ B) (p q x) : fb (A,p) x * fb (B,q) x = 0 := by rcases disj h x with k|k <;> simp [fb, (obS 1 _).2 _ k]
theorem fbO (i j) : HI volume (fun x => fb i x * fb j x) (if i = j then 1 else 0) := by
  obtain ⟨A,p⟩ := i; obtain ⟨B,q⟩ := j; by_cases h : A = B
  --> A : Fin 13;  p : PI;  B : Fin 13;  q : PI;  h : A = B
  --> ⊢ HI volume (fun x => fb (A, p) x * fb (B, q) x) (if (A, p) = (B, q) then 1 else 0)
  · subst h; /-> ⊢ HI volume (fun x => fb (A, p) x * fb (A, q) x) (if (A, p) = (A, q) then 1 else 0) -/ exact ((obO one_lt_two _ (vll p) _ (vll q)).tr (NN A)).cg (fun _ => rfl) (by simp [vld])
  --> A : Fin 13;  p : PI;  B : Fin 13;  q : PI;  h : ¬A = B
  --> ⊢ HI volume (fun x => fb (A, p) x * fb (B, q) x) (if (A, p) = (B, q) then 1 else 0)
  · simp [fb0 h, h, HI.zero]
theorem fbB (i j) : BM fun x => fb i x * fb j x := ((obS 1 _).1.comp (measurable_sub_const _)).mul ((obS 1 _).1.comp (measurable_sub_const _))
def Pt (i j : II) (y : Space) := ∫ x, fb i x * fb j x * ‖x-y‖⁻¹
theorem Pth (i j y) : HI volume (fun x => fb i x * fb j x * ‖x-y‖⁻¹) (Pt i j y) := .of ((sing (fbB i j) (fbO i j).1).1 y)
def Vu (i j k l : II) := ∫ x, fb i x.1 * fb j x.1 * (fb k x.2 * fb l x.2 * ‖x.1-x.2‖⁻¹) ∂v2
theorem Vuh (i j k l) : HI v2 (fun x => fb i x.1 * fb j x.1 * (fb k x.2 * fb l x.2 * ‖x.1-x.2‖⁻¹)) (Vu i j k l) := .of (sing2 (fbB k l) (fbO k l).1 (fbB i j) (fbO i j).1)
def Hu (i j : II) := 1/2 * (if i.1 = j.1 then dl (ag 1 (vl i.2)) (ag 1 (vl j.2)) * ku (sh 1 (vl i.2)) (sh 1 (vl j.2)) else 0) - ∑ B ∈ range 13, 10 * Pt i j (NN B)
theorem TS (i j) : TI volume (fun m x => fa m i x * fa m j x) (if i = j then 1 else 0) := (fbO i j).ti _ (by fun_prop) (fun m x => (absmul (fab ..) (fab ..)).trans_eq (abs_mul ..).symm) (fae.mono fun x h => h.mono fun m k => by simp only [k])
theorem TV (i j k l) : TI v2 (fun m x => fa m i x.1 * fa m j x.1 * (fa m k x.2 * fa m l x.2 * ‖x.1-x.2‖⁻¹)) (Vu i j k l) := (Vuh i j k l).ti _ (by fun_prop) (fun m x => (absmul (absmul (fab ..) (fab ..)) (absmul (absmul (fab ..) (fab ..)) le_rfl)).trans_eq (by simp only [abs_mul])) (((Measure.quasiMeasurePreserving_fst.ae fae).and (Measure.quasiMeasurePreserving_snd.ae fae)).mono fun x h => (h.1.and h.2).mono fun m k => by simp only [k.1, k.2])
theorem TH (i j) : TI volume (fun m x => 1/2 * gdot (fa m i) (fa m j) x - fa m i x * fa m j x * att x) (Hu i j) := by
  obtain ⟨w, a, b⟩ := ((HI.sum (range 13) fun B _ => (Pth i j (NN B)).cm 10).cg (g := fun x => fb i x * fb j x * att x) (fun x => by rw [att, mul_sum]; sc; ring) rfl).ti (fun m x => fa m i x * fa m j x * att x) (by unfold att; fun_prop) (fun m x => (absmul (absmul (fab ..) (fab ..)) le_rfl).trans_eq (by simp only [abs_mul])) (fae.mono fun x h => h.mono fun m k => by simp only [k])
  --> w : ℕ → ℝ;  a : ∀ (m : ℕ), HI volume ((fun m x => fa m i x * fa m j x * att x) m) (w m)
  --> b : Tendsto w atTop (𝓝 (∑ i_1 ∈ range 13, 10 * Pt i j (NN i_1)))
  have e (m i x) : fderiv ℝ (fa m i) x = fderiv ℝ (ua m (vl i.2)) (x-NN i.1) := fderiv_comp_sub _
  obtain ⟨z, c, d⟩ : TI volume (fun m => gdot (fa m i) (fa m j)) (if i.1 = j.1 then dl (ag 1 (vl i.2)) (ag 1 (vl j.2)) * ku (sh 1 (vl i.2)) (sh 1 (vl j.2)) else 0) := by
    split_ifs with h
    --> h : i.1 = j.1
    --> ⊢ TI volume (fun m => gdot (fa m i) (fa m j)) (dl (ag 1 (vl i.2)) (ag 1 (vl j.2)) * ku (sh 1 (vl i.2)) (sh 1 (vl j.2)))
    · obtain ⟨z, c, d⟩ := kinT (vll i.2) (vll j.2); /-> z : ℕ → ℝ;  c : ∀ (m : ℕ), HI volume ((fun m => gdot (ua m (vl i.2)) (ua m (vl j.2))) m) (z m);  d : Tendsto z atTop (𝓝 (dl (ag 1 (vl i.2)) (ag 1 (vl j.2)) * ku (sh 1 (vl i.2)) (sh 1 (vl j.2)))) -/ exact ⟨z, fun m => ((c m).tr (NN j.1)).cg (fun x => by simp only [gdot, e, h]) rfl, d⟩
    --> h : ¬i.1 = j.1  ⊢ TI volume (fun m => gdot (fa m i) (fa m j)) 0
    · exact ⟨_, fun m => HI.zero.cg (fun x => by rcases disj h x with k|k <;> simp [gdot, e, uad _ _ k]) rfl, tendsto_const_nhds⟩
  exact ⟨_, fun m => ((c m).cm _).sub (a m), (d.const_mul _).sub b⟩
end
section
variable [FF]
theorem fbw {A : Fin 13} {p q v C} {w : Space → ℝ} (h : HI volume (fun x => fb (A,p) x * fb (A,q) x * w x) v) (k : ∀ x, ‖x-NN A‖ < Rr → |w x| ≤ C) (c : 0 ≤ C) : |v| ≤ C :=
  (h.abs (((fbO (A,p) (A,p)).add (fbO (A,q) (A,q))).cm (C/2)) fun x => by
    --> ⊢ |fb (A, p) x * fb (A, q) x * w x| ≤ C / 2 * (fb (A, p) x * fb (A, p) x + fb (A, q) x * fb (A, q) x)
    by_cases l : ‖x-NN A‖ < Rr
    --> l : ‖x - NN ↑A‖ < Rr
    · exact (absmul (A := (fb (A,p) x^2+fb (A,q) x^2)/2) (abs_le.2 ⟨by nlinarith [sq_nonneg (fb (A,p) x+fb (A,q) x)], by nlinarith [sq_nonneg (fb (A,p) x-fb (A,q) x)]⟩) (k x l)).trans_eq (by ring)
    --> l : ¬‖x - NN ↑A‖ < Rr
    · simp [fb, (obS 1 _).2 _ l]).trans_eq (by simp; /-> ⊢ C / 2 * (1 + 1) = C -/ ring)
theorem l1b {g v : PI → PI → ℝ} {A C} (h : ∑ p, ∑ q, |g p q| ≤ A) (k : ∀ p q, |v p q| ≤ C) (c : 0 ≤ C) : |∑ p, ∑ q, g p q * v p q| ≤ A*C :=
  ((abs_sum_le_sum_abs _ _).trans (sum_le_sum fun p _ => (abs_sum_le_sum_abs _ _).trans (sum_le_sum fun q _ => absmul le_rfl (k p q)))).trans (by simp only [← sum_mul]; /-> ⊢ (∑ i, ∑ i_1, |g i i_1|) * C ≤ A * C -/ gcongr)
theorem Pte (A : Fin 13) (p q y) : HI volume (fun x => ob 1 (vl p) x * ob 1 (vl q) x * ‖x-(y-NN A)‖⁻¹) (Pt (A,p) (A,q) y) := ((Pth (A,p) (A,q) y).tr (-NN A)).cg (fun x => by simp [fb, sub_sub_eq_add_sub]) rfl
def gm (p q : PI) := e1 (vl p) (vl q)/nrm
theorem potl (A : Fin 13) {y} (h : Rr+9e-5 ≤ ‖y-NN A‖) : |∑ p, ∑ q, gm p q * Pt (A,p) (A,q) y - 10 * ‖y-NN A‖⁻¹| ≤ 2e-8 := by
  have R := Rpos; have ⟨s1, s2, _⟩ := f_sph; simp only [vls] at s1 s2
  --> R : 0 < Rr;  right✝ : ∑ p ∈ range (no 1), ∑ q ∈ range (no 1), |e1 p q / nrm| ≤ 20
  --> s1 : ∑ p, ∑ p_1, |e1 (vl p) (vl p_1) / nrm - dl (ag 1 (vl p)) (ag 1 (vl p_1)) * g0 (sh 1 (vl p)) (sh 1 (vl p_1))| ≤ 1e-12
  --> s2 : |∑ p, g0 (sh 1 (vl p)) (sh 1 (vl p)) - 10| ≤ 1e-12
  have a := l1b s1 (C := 12000) (fun p q => fbw (Pth (A,p) (A,q) y) (fun x k => by
    --> p q : PI;  x : Space;  k : ‖x - NN ↑A‖ < Rr  ⊢ |‖x - y‖⁻¹| ≤ 12000
    rw [abs_inv, abs_norm]; exact inv_le_of_inv_le₀ (by norm_num) (by linarith [norm_sub_le_norm_sub_add_norm_sub y x (NN A), norm_sub_rev x y])) (by norm_num)) (by norm_num)
  --> a : |∑ p, ∑ q, (e1 (vl p) (vl q) / nrm - dl (ag 1 (vl p)) (ag 1 (vl q)) * g0 (sh 1 (vl p)) (sh 1 (vl q))) * Pt (A, p) (A, q) y| ≤ 1e-12 * 12000
  let g (p q : PI) := dl (ag 1 (vl p)) (ag 1 (vl q)) * g0 (sh 1 (vl p)) (sh 1 (vl q))
  obtain ⟨F, hF⟩ : ∃ F : ℝ → ℝ, ∀ r, 0 < r ∧ r < 1 → ∀ n, ∑ p, ∑ q, g p q * (ob 1 (vl p) (pt r n) * ob 1 (vl q) (pt r n)) = F r := by
    refine ⟨fun r => ∑ a ∈ range (ns 1), ∑ b ∈ range (ns 1), if ls 1 b = ls 1 a then g0 a b * rad 1 a r * rad 1 b r * ((2*ls 1 a+1)/om) else 0, fun r h n => ?_⟩
    --> r : ℝ;  h : 0 < r ∧ r < 1;  n : ↑S2
    --> ⊢ … = (fun r => ∑ a ∈ range (ns 1), ∑ b ∈ range (ns 1), if ls 1 b = ls 1 a then g0 a b * rad 1 a r * rad 1 b r * ((2 * ↑(ls 1 a) + 1) / om) else 0) r
    have := flat one_lt_two fun a t => ∑ q ∈ range (no 1), dl t (ag 1 q) * g0 a (sh 1 q) * (rad 1 a r * Y t n * (rad 1 (sh 1 q) r * Y (ag 1 q) n))
    --> this : ∑ p ∈ range (no 1), ∑ q ∈ range (no 1), dl (ag 1 p) (ag 1 q) * g0 (sh 1 p) (sh 1 q) * (rad 1 (sh 1 p) r * Y (ag 1 p) ↑n * (rad 1 (sh 1 q) r * Y (ag 1 q) ↑n)) = ∑ a ∈ range (ns 1), ∑ m ∈ range (2 * ls 1 a + 1), ∑ q ∈ range (no 1), dl (ls 1 a * ls 1 a + m) (ag 1 q) * g0 a (sh 1 q) * (rad 1 a r * Y (ls 1 a * ls 1 a + m) ↑n * (rad 1 (sh 1 q) r * Y (ag 1 q) ↑n))
    refine Eq.trans (by simp only [vls, g, ob, shpt h]) (this.trans (sum_congr rfl fun a ha => ?_))
    --> a : ℕ;  ha : a ∈ range (ns 1)
    --> ⊢ ∑ m ∈ range (2 * ls 1 a + 1), ∑ q ∈ range (no 1), dl (ls 1 a * ls 1 a + m) (ag 1 q) * g0 a (sh 1 q) * (rad 1 a r * Y (ls 1 a * ls 1 a + m) ↑n * (rad 1 (sh 1 q) r * Y (ag 1 q) ↑n)) = …
    have l := (f_ix 1 one_lt_two a (rlt ha)).1
    --> l : ls 1 a < 8
    simp only [← Yadd _ l n, mul_sum, ite_sum_zero]; rw [sum_comm (s := range (ns 1))]; refine sum_congr rfl fun m hm => ?_
    --> m : ℕ;  hm : m ∈ range (2 * ls 1 a + 1)
    --> ⊢ … = ∑ x ∈ range (ns 1), if ls 1 x = ls 1 a then g0 a x * rad 1 a r * rad 1 x r * (Y (ls 1 a * ls 1 a + m) ↑n * Y (ls 1 a * ls 1 a + m) ↑n) else 0
    have ⟨x, y⟩ := alm _ l m (rlt hm); generalize ls 1 a*ls 1 a+m = t at *
    --> h✝ : Rr + 9e-5 ≤ ‖y✝ - NN ↑A‖
    --> a✝ : |∑ p, ∑ q, (e1 (vl p) (vl q) / nrm - dl (ag 1 (vl p)) (ag 1 (vl q)) * g0 (sh 1 (vl p)) (sh 1 (vl q))) * Pt (A, p) (A, q) y✝| ≤ 1e-12 * 12000
    --> t : ℕ;  x : al t = ls 1 a;  y : t < 64
    --> ⊢ ∑ q ∈ range (no 1), dl t (ag 1 q) * g0 a (sh 1 q) * (rad 1 a r * Y t ↑n * (rad 1 (sh 1 q) r * Y (ag 1 q) ↑n)) = ∑ x ∈ range (ns 1), if ls 1 x = ls 1 a then g0 a x * rad 1 a r * rad 1 x r * (Y t ↑n * Y t ↑n) else 0
    rw [sum_ag one_lt_two fun b u => dl t u * g0 a b * (rad 1 a r * Y t n * (rad 1 b r * Y u n)), sum_eq_single_of_mem t (mem_range.2 y) fun u _ k => by simp [dle, k.symm]]
    --> ⊢ (∑ a_1 ∈ range (ns 1), if ls 1 a_1 = al t then dl t t * g0 a a_1 * (rad 1 a r * Y t ↑n * (rad 1 a_1 r * Y t ↑n)) else 0) = …
    sc; simp only [x, dle, if_true]; /-> x✝ : x✝¹ ∈ range (ns 1)  ⊢ (if ls 1 x✝¹ = ls 1 a then 1 * g0 a x✝¹ * (rad 1 a r * Y t ↑n * (rad 1 x✝¹ r * Y t ↑n)) else 0) = if ls 1 x✝¹ = ls 1 a then g0 a x✝¹ * rad 1 a r * rad 1 x✝¹ r * (Y t ↑n * Y t ↑n) else 0 -/ split_ifs <;> ring
  have H := HI.sum univ fun p _ => HI.sum univ fun q _ => ((Pte A p q y).sub ((obO one_lt_two _ (vll p) _ (vll q)).cm ‖y-NN A‖⁻¹)).cm (g p q)
  --> H : HI volume (fun x => ∑ i, ∑ i_1, g i i_1 * (ob 1 (vl i) x * ob 1 (vl i_1) x * ‖x - (y - NN ↑A)‖⁻¹ - ‖y - NN ↑A‖⁻¹ * (ob 1 (vl i) x * ob 1 (vl i_1) x))) (∑ i, ∑ i_1, g i i_1 * (Pt (A, i) (A, i_1) y - ‖y - NN ↑A‖⁻¹ * dl (vl i) (vl i_1)))
  simp only [mul_comm ‖y-NN A‖⁻¹ (_*_), ← mul_sub, ← mul_assoc (g _ _), ← sum_mul] at H
  --> H : HI volume (fun x => (∑ i, ∑ i_1, g i i_1 * ob 1 (vl i) x * ob 1 (vl i_1) x) * (‖x - (y - NN ↑A)‖⁻¹ - ‖y - NN ↑A‖⁻¹)) …
  have Z := H.2.symm.trans (pol H.1 (fun x k => by simp [(obS 1 _).2 x k]) HI.zero fun r k => by
    --> r : ℝ;  k : 0 < r ∧ r < 1
    --> ⊢ r ^ 2 * ∫ (n : ↑S2), (∑ i, ∑ i_1, g i i_1 * ob 1 (vl i) (pt r n) * ob 1 (vl i_1) (pt r n)) * (‖pt r n - (y - NN ↑A)‖⁻¹ - ‖y - NN ↑A‖⁻¹) ∂sg = 0
    simp only [mul_assoc (g _ _), hF r k, integral_const_mul]
    --> ⊢ r ^ 2 * (F r * ∫ (a : ↑S2), ‖pt r a - (y - NN ↑A)‖⁻¹ - ‖y - NN ↑A‖⁻¹ ∂sg) = 0
    have e := newton k (x := y-NN A) (by linarith); have := om_pos; have : 0 < ‖y-NN A‖ := by linarith
    --> e : ∫ (n : ↑S2), ‖pt r n - (y - NN ↑A)‖⁻¹ ∂sg = om * ‖y - NN ↑A‖⁻¹
    rw [(HI.sub ⟨.of_integral_ne_zero (by rw [e]; positivity), e⟩ (hsc _)).2]; simp).2
  --> Z : ∑ i, ∑ i_1, g i i_1 * (Pt (A, i) (A, i_1) y - ‖y - NN ↑A‖⁻¹ * dl (vl i) (vl i_1)) = Rr ^ 3 * 0
  simp only [mul_sub, sum_sub_distrib, vld, mul_ite, mul_one, mul_zero, sum_ite_eq, mem_univ, if_true, g, show ∀ a, dl a a = 1 by simp [dle], one_mul, ← sum_mul] at Z
  --> Z : ∑ x, ∑ x_1, dl (ag 1 (vl x)) (ag 1 (vl x_1)) * g0 (sh 1 (vl x)) (sh 1 (vl x_1)) * Pt (A, x) (A, x_1) y - (∑ i, g0 (sh 1 (vl i)) (sh 1 (vl i))) * ‖y - NN ↑A‖⁻¹ = 0
  have b := absmul s2 (show |‖y-NN A‖⁻¹| ≤ 1 by rw [abs_inv, abs_norm]; /-> ⊢ ‖y - NN ↑A‖⁻¹ ≤ 1 -/ exact inv_le_one_of_one_le₀ (by unfold Rr at h; /-> h : 2.95 + 9e-5 ≤ ‖y - NN ↑A‖  ⊢ 1 ≤ ‖y - NN ↑A‖ -/ linarith))
  --> b : |(∑ p, g0 (sh 1 (vl p)) (sh 1 (vl p)) - 10) * ‖y - NN ↑A‖⁻¹| ≤ 1e-12 * 1
  simp only [sub_mul, sum_sub_distrib, gm, abs_le] at a b ⊢; constructor <;> linarith [a.1, a.2, b.1, b.2]
theorem cross {A B : Fin 13} (h : A ≠ B) : 1/2 * ∑ p, ∑ q, ∑ r, ∑ s, Vu (A,p) (A,q) (B,r) (B,s) * (gm p q * gm r s) - 10 * ∑ p, ∑ q, gm p q * Pt (A,p) (A,q) (NN B) + 50 * ‖NN A-NN B‖⁻¹ ≤ 4e-7 := by
  have n := Fin.val_ne_of_ne h
  --> n : ↑A ≠ ↑B
  have a := (abs_le.1 (potl A (y := NN B) (by linarith [sep B B.2 A A.2 n.symm, Rpos]))).1
  --> a : -2e-8 ≤ ∑ p, ∑ q, gm p q * Pt (A, p) (A, q) (NN ↑B) - 10 * ‖NN ↑B - NN ↑A‖⁻¹
  have s := f_sph.2.2; simp only [vls] at s
  --> s : ∑ p, ∑ p_1, |e1 (vl p) (vl p_1) / nrm| ≤ 20
  have V (i j k l) : HI volume (fun x => fb i x * fb j x * Pt k l x) (Vu i j k l) := (Vuh i j k l).swap.snd.cg (fun x => by simp only [integral_const_mul, Pt, norm_sub_rev x]) rfl
  have b := le_of_abs_le (l1b (g := gm) s (C := 2e-8) (fun p q => fbw (((HI.sum univ fun r _ => HI.sum univ fun s _ => (V (A,p) (A,q) (B,r) (B,s)).cm (gm r s)).sub ((Pth (A,p) (A,q) (NN B)).cm 10)).cg (fun x => by
    --> p q : PI;  x : Space
    --> ⊢ fb (A, ?m.332 p q) x * fb (A, ?m.333 p q) x * (∑ p, ∑ q, gm p q * Pt (B, p) (B, q) x - 10 * ‖x - NN ↑B‖⁻¹) = ∑ i, ∑ i_1, gm i i_1 * (fb (A, p) x * fb (A, q) x * Pt (B, i) (B, i_1) x) - 10 * (fb (A, p) x * fb (A, q) x * ‖x - NN ↑B‖⁻¹)
    simp only [mul_left_comm _ (fb (A,p) x * fb (A,q) x), ← mul_sum]; exact mul_sub ..) rfl) (fun x k => potl B (ibd A.2 B.2 n k)) (by norm_num)) (by norm_num))
  --> b : ∑ p, ∑ q, gm p q * (∑ i, ∑ i_1, gm i i_1 * Vu (A, p) (A, q) (B, i) (B, i_1) - 10 * Pt (A, p) (A, q) (NN ↑B)) ≤ 20 * 2e-8
  rw [norm_sub_rev] at a
  --> a : -2e-8 ≤ ∑ p, ∑ q, gm p q * Pt (A, p) (A, q) (NN ↑B) - 10 * ‖NN ↑A - NN ↑B‖⁻¹
  simp only [mul_sub, sum_sub_distrib, mul_left_comm _ (10:ℝ), mul_comm (Vu _ _ _ _), mul_assoc, ← mul_sum] at b ⊢; /-> b : ∑ x, ∑ x_1, gm x x_1 * ∑ i, ∑ i_1, gm i i_1 * Vu (A, x) (A, x_1) (B, i) (B, i_1) - 10 * ∑ i, ∑ i_1, gm i i_1 * Pt (A, i) (A, i_1) (NN ↑B) ≤ 20 * 2e-8  ⊢ 1 / 2 * ∑ x, ∑ x_1, gm x x_1 * ∑ i, ∑ i_1, gm i i_1 * Vu (A, x) (A, x_1) (B, i) (B, i_1) - … + 50 * ‖NN ↑A - NN ↑B‖⁻¹ ≤ 4e-7 -/ linarith
theorem own (A : Fin 13) : 1/2 * ∑ p, ∑ q, gm p q * (dl (ag 1 (vl p)) (ag 1 (vl q)) * ku (sh 1 (vl p)) (sh 1 (vl q))) - 10 * ∑ p, ∑ q, gm p q * Pt (A,p) (A,q) (NN A) + 1/2 * ∑ p, ∑ q, ∑ r, ∑ s, Vu (A,p) (A,q) (A,r) (A,s) * (e2 (vl p) (vl q) (vl r) (vl s)/nrm - if q = r then gm p s else 0) = Eat/nrm := by
  have R := Rpos
  --> R : 0 < Rr
  have a (p q) : Pt (A,p) (A,q) (NN A) = dl (ag 1 (vl p)) (ag 1 (vl q)) * cu (sh 1 (vl p)) (sh 1 (vl q)) := by
    have H := Pte A p q (NN A)
    --> H : HI volume (fun x => ob 1 (vl p) x * ob 1 (vl q) x * ‖x - (NN ↑A - NN ↑A)‖⁻¹) (Pt (A, p) (A, q) (NN ↑A))
    rw [← H.2, (pol H.1 (fun x k => by simp [(obS 1 _).2 x k]) ((hev 1 (rc 1 (sh 1 (vl p))) 40 (rc 1 (sh 1 (vl q))) 40).cm (dl (ag 1 (vl p)) (ag 1 (vl q))/Rr)) fun r k => by
      --> r : ℝ;  k : 0 < r ∧ r < 1
      --> ⊢ r ^ 2 * ∫ (n : ↑S2), ob 1 (vl p) (pt r n) * ob 1 (vl q) (pt r n) * ‖pt r n - (NN ↑A - NN ↑A)‖⁻¹ ∂sg = dl (ag 1 (vl p)) (ag 1 (vl q)) / Rr * (r ^ 1 * (ev (rc 1 (sh 1 (vl p))) 40 r * ev (rc 1 (sh 1 (vl q))) 40 r))
      have := k.1; simp only [ob, shm]; simp only [shpt k, sub_self, sub_zero, ptn k.1, integral_mul_const, integral_const_mul, (Yor _ (agl one_lt_two (vll p)).2 _ (agl one_lt_two (vll q)).2).2, rad]; field_simp).2, cu]; /-> ⊢ Rr ^ 3 * (dl (ag 1 (vl p)) (ag 1 (vl q)) / Rr * ∑ i ∈ range 40, ∑ j ∈ range 40, rc 1 (sh 1 (vl p)) i * rc 1 (sh 1 (vl q)) j / (↑(i + j + 1) + 1)) = dl (ag 1 (vl p)) (ag 1 (vl q)) * (Rr ^ 2 * ∑ i ∈ range 40, ∑ j ∈ range 40, rc 1 (sh 1 (vl p)) i * rc 1 (sh 1 (vl q)) j / (↑(i + j + 1) + 1)) -/ field_simp
  have b (p q r s) : Vu (A,p) (A,q) (A,r) (A,s) = _ := ((VVe one_lt_two (vll p) (vll r) (vll q) (vll s)).tr2 (NN A)).eq fun x => by simp [fb, kk1]
  --> b : ∀ (p q r s : PI), Vu (A, p) (A, q) (A, r) (A, s) = VV 1 (vl p) (vl r) (vl q) (vl s)
  rw [Eat, add_div]; simp only [vls, a, b, gm, vld]; congr 1
  --> ⊢ 1 / 2 * ∑ p, ∑ q, e1 (vl p) (vl q) / nrm * … - 10 * ∑ x, ∑ q, e1 (vl x) (vl q) / nrm * (dl (ag 1 (vl x)) (ag 1 (vl q)) * cu (sh 1 (vl x)) (sh 1 (vl q))) = (∑ p, ∑ p_1, e1 (vl p) (vl p_1) * (dl (ag 1 (vl p)) (ag 1 (vl p_1)) * (ku (sh 1 (vl p)) (sh 1 (vl p_1)) / 2 - 10 * cu (sh 1 (vl p)) (sh 1 (vl p_1))))) / nrm
  · simp only [mul_sum, sum_div, ← sum_sub_distrib]; sc; sc; ring
  simp only [mul_sum univ, sum_div]; sc; sc; sc; sc; symm; rw [ifz fun h => by simp [anu, an, h]]; simp only [VV, Ru, anu]; /-> x✝⁷ : PI;  x✝⁶ : x✝⁷ ∈ univ;  x✝⁵ : PI;  x✝⁴ : x✝⁵ ∈ univ;  x✝³ : PI;  x✝² : x✝³ ∈ univ;  x✝¹ : PI;  x✝ : x✝¹ ∈ univ  ⊢ (long) -/ split_ifs <;> ring
theorem total {N} (hN : N = 130) : ∃ c ∈ PS II N, 0 < BB c c ∧ ∑ p, ∑ q, Hu p q * BB c (EE p q c) + 1/2 * ∑ p, ∑ q, ∑ r, ∑ s, Vu p q r s * BB c (EE p q (EE r s c) - if q = r then EE p s c else 0) + Enn * BB c c < UBv * BB c c := by
  obtain ⟨c, a, b, e⟩ := state hN; refine ⟨c, a, b, ?_⟩; simp only [EA] at e
  --> c : (Fin N → II) → ℝ;  a : c ∈ PS II N;  b : 0 < (BB c) c
  --> e : ∀ (A : Fin 13) (p q : PI), (BB c) ((EE (A, p) (A, q)) c) = e1 (vl p) (vl q) / nrm * (BB c) c ∧ ∀ (B : Fin 13) (r s : PI), (BB c) ((EE (A, p) (A, q)) ((EE (B, r) (B, s)) c)) = (if A = B then e2 (vl p) (vl q) (vl r) (vl s) / nrm else e1 (vl p) (vl q) / nrm * (e1 (vl r) (vl s) / nrm)) * (BB c) c
  --> ⊢ ∑ p, ∑ q, Hu p q * (BB c) ((EE p q) c) + 1 / 2 * ∑ p, ∑ q, ∑ r, ∑ s, Vu p q r s * (BB c) ((EE p q) ((EE r s) c) - if q = r then (EE p s) c else 0) + Enn * (BB c) c < UBv * (BB c) c
  have D (f : II → II → ℝ) (h : ∀ A B p q, A ≠ B → f (A,p) (B,q) = 0) : ∑ i, ∑ j, f i j = ∑ A, ∑ p, ∑ q, f (A,p) (A,q) := by
    simp only [Fintype.sum_prod_type]; refine sum_congr rfl fun A _ => ?_; sc; /-> A : Fin 13;  x✝² : A ∈ univ;  x✝¹ : PI;  x✝ : x✝¹ ∈ univ  ⊢ ∑ x, ∑ y, f (A, x✝¹) (x, y) = ∑ q, f (A, x✝¹) (A, q) -/ exact sum_eq_single_of_mem A (mem_univ _) fun B _ k => sum_eq_zero fun _ _ => h _ _ _ _ k.symm
  let G (A B : Fin 13) (p q r s) := if A = B then e2 (vl p) (vl q) (vl r) (vl s)/nrm - (if q = r then gm p s else 0) else gm p q * gm r s
  have x1 : ∑ p, ∑ q, Hu p q * BB c (EE p q c) = (∑ A, ∑ p, ∑ q, gm p q * Hu (A,p) (A,q)) * BB c c := by
    rw [D _ fun A B p q h => by simp [Hu, h, Pt, fb0 h]]; simp only [sum_mul, (e _ _ _).1, gm]; sc; sc; sc; /-> x✝⁵ : Fin 13;  x✝⁴ : x✝⁵ ∈ univ;  x✝³ : PI;  x✝² : x✝³ ∈ univ;  x✝¹ : PI;  x✝ : x✝¹ ∈ univ  ⊢ Hu (x✝⁵, x✝³) (x✝⁵, x✝¹) * (e1 (vl x✝³) (vl x✝¹) / nrm * (BB c) c) = e1 (vl x✝³) (vl x✝¹) / nrm * Hu (x✝⁵, x✝³) (x✝⁵, x✝¹) * (BB c) c -/ ring
  have x2 : ∑ p, ∑ q, ∑ r, ∑ s, Vu p q r s * BB c (EE p q (EE r s c) - if q = r then EE p s c else 0) = (∑ A, ∑ B, ∑ p, ∑ q, ∑ r, ∑ s, Vu (A,p) (A,q) (B,r) (B,s) * G A B p q r s) * BB c c := by
    rw [D _ fun A B p q h => by simp [Vu, fb0 h]]; simp only [sum_mul]; refine sum_congr rfl fun A _ => ?_; rw [in2 (s := (univ : Finset (Fin 13)))]; sc; sc
    --> A : Fin 13;  x✝⁴ : A ∈ univ;  x✝³ : PI;  x✝² : x✝³ ∈ univ;  x✝¹ : PI;  x✝ : x✝¹ ∈ univ
    --> ⊢ ∑ r, ∑ s, Vu (A, x✝³) (A, x✝¹) r s * (BB c) ((EE (A, x✝³) (A, x✝¹)) ((EE r s) c) - if (A, x✝¹) = r then (EE (A, x✝³) s) c else 0) = ∑ a, ∑ x, ∑ i, Vu (A, x✝³) (A, x✝¹) (a, x) (a, i) * G A a x✝³ x✝¹ x i * (BB c) c
    rw [D _ fun A B p q h => by simp [Vu, fb0 h]]; refine sum_congr rfl fun B _ => ?_; sc; sc; rw [mul_assoc, map_sub, (e ..).2]; congr 1
    --> x✝⁷ : x✝⁸ ∈ univ;  x✝⁵ : x✝⁶ ∈ univ;  B : Fin 13;  x✝⁴ : B ∈ univ
    --> ⊢ (if A = B then e2 (vl x✝⁸) (vl x✝⁶) (vl x✝³) (vl x✝¹) / nrm else e1 (vl x✝⁸) (vl x✝⁶) / nrm * (e1 (vl x✝³) (vl x✝¹) / nrm)) * (BB c) c - (BB c) (if (A, x✝⁶) = (B, x✝³) then (EE (A, x✝⁸) (B, x✝¹)) c else 0) = G A B x✝⁸ x✝⁶ x✝³ x✝¹ * (BB c) c
    by_cases h : A = B <;> simp only [G, h, gm, Prod.mk.injEq, true_and, false_and, if_true, if_false, map_zero, sub_zero]
    --> h : A = B
    --> ⊢ … * (BB c) c - (BB c) (if x✝⁶ = x✝³ then (EE (B, x✝⁸) (B, x✝¹)) c else 0) = (e2 (vl x✝⁸) (vl x✝⁶) (vl x✝³) (vl x✝¹) / nrm - if x✝⁶ = x✝³ then e1 (vl x✝⁸) (vl x✝¹) / nrm else 0) * (BB c) c
    split_ifs <;> simp only [(e _ _ _).1, map_zero] <;> ring
  have x3 : Enn = ∑ A : Fin 13, ∑ B : Fin 13, 50 * ‖NN A.1-NN B.1‖⁻¹ := by
    refine Eq.trans ?_ ((sum_range fun A => ∑ B ∈ range 13, 50 * ‖NN A-NN B‖⁻¹).trans (sum_congr rfl fun A _ => sum_range fun B => 50 * ‖NN A-NN B‖⁻¹))
    --> ⊢ Enn = ∑ i ∈ range 13, ∑ B ∈ range 13, 50 * ‖NN i - NN B‖⁻¹
    simp only [Enn, sum_range_succ, sum_range_zero, sub_self, norm_zero, inv_zero]; simp only [norm_sub_rev]; ring
  rw [x1, x2, ← mul_assoc, ← add_mul, ← add_mul]; refine mul_lt_mul_of_pos_right (lt_of_le_of_lt ?_ f_up.2) b
  --> ⊢ ∑ A, ∑ p, ∑ q, gm p q * Hu (A, p) (A, q) + 1 / 2 * ∑ A, ∑ B, ∑ p, ∑ q, ∑ r, ∑ s, Vu (A, p) (A, q) (B, r) (B, s) * G A B p q r s + Enn ≤ 13 * (Eat / nrm) + 1e-4
  rw [x3, mul_sum, ← sum_add_distrib, ← sum_add_distrib]
  --> ⊢ ∑ x, (∑ p, ∑ q, gm p q * Hu (x, p) (x, q) + 1 / 2 * ∑ B, ∑ p, ∑ q, ∑ r, ∑ s, Vu (x, p) (x, q) (B, r) (B, s) * G x B p q r s + ∑ B, 50 * ‖NN ↑x - NN ↑B‖⁻¹) ≤ 13 * (Eat / nrm) + 1e-4
  refine (sum_le_card_nsmul _ _ (Eat/nrm+48e-7) fun A _ => ?_).trans (by simp; /-> ⊢ 13 * 48e-7 ≤ 1e-4 -/ linarith)
  --> A : Fin 13;  x✝ : A ∈ univ
  --> ⊢ ∑ p, ∑ q, gm p q * Hu (A, p) (A, q) + 1 / 2 * ∑ B, ∑ p, ∑ q, ∑ r, ∑ s, Vu (A, p) (A, q) (B, r) (B, s) * G A B p q r s + ∑ B, 50 * ‖NN ↑A - NN ↑B‖⁻¹ ≤ Eat / nrm + 48e-7
  have C := sum_le_card_nsmul (univ.erase A) (fun B => 1/2 * ∑ p, ∑ q, ∑ r, ∑ s, Vu (A,p) (A,q) (B,r) (B,s) * G A B p q r s - 10 * ∑ p, ∑ q, gm p q * Pt (A,p) (A,q) (NN B) + 50 * ‖NN A-NN B‖⁻¹) 4e-7 fun B h => by
    --> B : Fin 13;  h : B ∈ univ.erase A
    --> ⊢ 1 / 2 * … - 10 * ∑ p, ∑ q, gm p q * Pt (A, p) (A, q) (NN ↑B) + 50 * ‖NN ↑A - NN ↑B‖⁻¹ ≤ 4e-7
    have h := (ne_of_mem_erase h).symm; /-> h : A ≠ B -/ simpa only [G, h, if_false] using cross h
  --> C : ∑ B ∈ univ.erase A, (1 / 2 * ∑ p, ∑ q, ∑ r, ∑ s, Vu (A, p) (A, q) (B, r) (B, s) * G A B p q r s - 10 * ∑ p, ∑ q, gm p q * Pt (A, p) (A, q) (NN ↑B) + 50 * ‖NN ↑A - NN ↑B‖⁻¹) ≤ #(univ.erase A) • 4e-7
  rw [sum_erase_eq_sub (mem_univ _), show (univ.erase A).card = 12 by simp, sum_add_distrib, sum_sub_distrib, ← mul_sum, ← mul_sum] at C
  --> C : 1 / 2 * ∑ i, ∑ p, ∑ q, ∑ r, ∑ s, Vu (A, p) (A, q) (i, r) (i, s) * G A i p q r s - 10 * ∑ i, ∑ p, ∑ q, gm p q * Pt (A, p) (A, q) (NN ↑i) + ∑ x, 50 * ‖NN ↑A - NN ↑x‖⁻¹ - (1 / 2 * ∑ p, ∑ q, ∑ r, ∑ s, Vu (A, p) (A, q) (A, r) (A, s) * G A A p q r s - 10 * ∑ p, ∑ q, gm p q * Pt (A, p) (A, q) (NN ↑A) + 50 * ‖NN ↑A - NN ↑A‖⁻¹) ≤ 12 • 4e-7
  have O := own A
  --> O : 1 / 2 * ∑ p, ∑ q, gm p q * (dl (ag 1 (vl p)) (ag 1 (vl q)) * ku (sh 1 (vl p)) (sh 1 (vl q))) - 10 * ∑ p, ∑ q, gm p q * Pt (A, p) (A, q) (NN ↑A) + 1 / 2 * ∑ p, ∑ q, ∑ r, ∑ s, Vu (A, p) (A, q) (A, r) (A, s) * (e2 (vl p) (vl q) (vl r) (vl s) / nrm - if q = r then gm p s else 0) = Eat / nrm
  have x4 : ∑ p, ∑ q, gm p q * Hu (A,p) (A,q) = 1/2 * ∑ p, ∑ q, gm p q * (dl (ag 1 (vl p)) (ag 1 (vl q)) * ku (sh 1 (vl p)) (sh 1 (vl q))) - 10 * ∑ B : Fin 13, ∑ p, ∑ q, gm p q * Pt (A,p) (A,q) (NN B) := by
    rw [in2 (s := (univ : Finset (Fin 13)))]; /-> ⊢ ∑ p, ∑ q, gm p q * Hu (A, p) (A, q) = … - 10 * ∑ b, ∑ c, ∑ a, gm b c * Pt (A, b) (A, c) (NN ↑a) -/ simp only [Hu, if_true, mul_sub, sum_sub_distrib, sum_range, mul_sum, mul_left_comm (gm _ _)]
  simp only [G, if_true, sub_self, norm_zero, inv_zero, nsmul_eq_mul, Nat.cast_ofNat] at C ⊢; /-> ⊢ (∑ p, ∑ q, gm p q * Hu (A, p) (A, q) + 1 / 2 * ∑ x, ∑ x_1, ∑ x_2, ∑ x_3, ∑ x_4, Vu (A, x_1) (A, x_2) (x, x_3) (x, x_4) * if A = x then e2 (vl x_1) (vl x_2) (vl x_3) (vl x_4) / nrm - if x_2 = x_3 then gm x_1 x_4 else 0 else gm x_1 x_2 * gm x_3 x_4) + ∑ B, 50 * ‖NN ↑A - NN ↑B‖⁻¹ ≤ Eat / nrm + 48e-7 -/ linarith
end
end Up
section Fin
section
variable {I : Type} [Fintype I] [DecidableEq I] {N n : ℕ}
theorem pp0 {f : Fin N → Space → ℝ} {s : Fin N → ℝ} (h : ∀ k, HI volume (f k) (s k)) : HI (pm volume N) (fun x => ∏ k, f k (x k)) (∏ k, s k) := ⟨Integrable.fintype_prod fun k => (h k).1, by rw [integral_fintype_prod_eq_prod]; /-> ⊢ ∏ i, ∫ (x : Space), f i x = ∏ k, s k -/ simp only [(h _).2]⟩
theorem pp1 {f : Fin N → Space → ℝ} {s : Fin N → ℝ} (h : ∀ k, HI volume (f k) (s k)) {g a} (l : HI volume g a) (i) : HI (pm volume N) (fun x => g (x i) * ∏ k ∈ univ.erase i, f k (x k)) (a * ∏ k ∈ univ.erase i, s k) :=
  (pp0 (f := fun k x => if k = i then g x else f k x) (s := fun k => if k = i then a else s k) fun k => by split_ifs; exacts [l, h k]).cg (fun x => by simp [prod_ite, filter_eq', filter_ne']) (by simp [prod_ite, filter_eq', filter_ne'])
theorem pp2 {f : Fin (n+2) → Space → ℝ} {s : Fin (n+2) → ℝ} (h : ∀ k, HI volume (f k) (s k)) {g a} (l : HI v2 g a) {i j} (k : j ≠ i) : HI (pm volume (n+2)) (fun x => g (x i, x j) * ∏ k ∈ (univ.erase i).erase j, f k (x k)) (a * ∏ k ∈ (univ.erase i).erase j, s k) := by
  obtain ⟨σ, rfl, rfl⟩ := perm2 k
  --> σ : Equiv.Perm (Fin (n + 2));  k : σ 1 ≠ σ 0
  --> ⊢ HI (pm volume (n + 2)) (fun x => g (x (σ 0), x (σ 1)) * ∏ k ∈ (univ.erase (σ 0)).erase (σ 1), f k (x k)) (a * ∏ k ∈ (univ.erase (σ 0)).erase (σ 1), s k)
  have e (t : Fin (n+2) → ℝ) : ∏ k ∈ (univ.erase (σ 0)).erase (σ 1), t k = ∏ k : Fin n, t (σ k.succ.succ) := by
    simp only [← filter_ne', prod_filter]; rw [← Equiv.prod_comp σ]; /-> ⊢ (∏ i, if σ i ≠ σ 0 then if σ i ≠ σ 1 then t (σ i) else 1 else 1) = ∏ k, t (σ k.succ.succ) -/ simp [Fin.prod_univ_succ, Fin.succ_succ_ne_one]
  simp only [e]
  --> ⊢ HI (pm volume (n + 2)) (fun x => g (x (σ 0), x (σ 1)) * ∏ k, f (σ k.succ.succ) (x (σ k.succ.succ))) (a * ∏ k, s (σ k.succ.succ))
  exact ((HI.two (f := fun x => g (x 0, x 1) * ∏ k : Fin n, f (σ k.succ.succ) (x k.succ.succ))).1 (by simpa using l.prod (pp0 fun k : Fin n => h (σ k.succ.succ)))).perm σ
def wf (φ : I → Space → ℝ) (c : (Fin N → I) → ℝ) (x : Fin N → Space) := ∑ J, c J * ∏ k, φ (J k) (x k)
def Nm (c : (Fin N → I) → ℝ) (S : I → I → ℝ) := ∑ J, ∑ K, c J * c K * ∏ k, S (J k) (K k)
def En (c : (Fin N → I) → ℝ) (S H : I → I → ℝ) (V : I → I → I → I → ℝ) := ∑ i, ∑ J, ∑ K, c J * c K * (H (J i) (K i) * ∏ k ∈ univ.erase i, S (J k) (K k)) + 1/2 * ∑ i, ∑ j ∈ univ.erase i, ∑ J, ∑ K, c J * c K * (V (J i) (K i) (J j) (K j) * ∏ k ∈ (univ.erase i).erase j, S (J k) (K k)) + Enn * Nm c S
theorem wfE {φ : I → Space → ℝ} (d : ∀ i, ContDiff ℝ 1 (φ i)) {S H : I → I → ℝ} {V : I → I → I → I → ℝ} (hS : ∀ i j, HI volume (fun x => φ i x * φ j x) (S i j)) (hH : ∀ i j, HI volume (fun x => 1/2 * gdot (φ i) (φ j) x - φ i x * φ j x * att x) (H i j))
    (hV : ∀ i j k l, HI v2 (fun x => φ i x.1 * φ j x.1 * (φ k x.2 * φ l x.2 * ‖x.1-x.2‖⁻¹)) (V i j k l)) (c : (Fin (n+2) → I) → ℝ) : ∫ x, wf φ c x^2 = Nm c S ∧ (molecule (n+2) 65 nuclei).energy (wf φ c) = En c S H V := by
  have q (x) : wf φ c x^2 = ∑ J, ∑ K, c J * c K * ∏ k, φ (J k) (x k) * φ (K k) (x k) := by rw [pow_two, wf, sum_mul_sum]; sc; sc; rw [prod_mul_distrib]; /-> x✝³ : Fin (n + 2) → I;  x✝² : x✝³ ∈ univ;  x✝¹ : Fin (n + 2) → I;  x✝ : x✝¹ ∈ univ  ⊢ (c x✝³ * ∏ k, φ (x✝³ k) (x k)) * (c x✝¹ * ∏ k, φ (x✝¹ k) (x k)) = c x✝³ * c x✝¹ * ((∏ x_1, φ (x✝³ x_1) (x x_1)) * ∏ x_1, φ (x✝¹ x_1) (x x_1)) -/ ring
  have A := (HI.sum univ fun J _ => HI.sum univ fun K _ => (pp0 fun k => hS (J k) (K k)).cm (c J*c K)).cg q rfl
  --> A : HI (pm volume (n + 2)) (fun x => wf φ c x ^ 2) (∑ i, ∑ i_1, c i * c i_1 * ∏ k, S (i k) (i_1 k))
  have B (i) := (HI.sum univ fun J _ => HI.sum univ fun K _ => (pp1 (fun k => hS (J k) (K k)) (hH (J i) (K i)) i).cm (c J*c K)).cg (g := fun x => Tk (wf φ c) i x - att (x i) * wf φ c x^2) (fun x => by
    --> i : Fin (n + 2);  x : Fin (n + 2) → Space
    --> ⊢ Tk (wf φ c) i x - att (x i) * wf φ c x ^ 2 = ∑ i_1, ∑ i_2, c i_1 * c i_2 * ((1 / 2 * gdot (φ (i_1 i)) (φ (i_2 i)) (x i) - φ (i_1 i) (x i) * φ (i_2 i) (x i) * att (x i)) * ∏ k ∈ univ.erase i, φ (i_1 k) (x k) * φ (i_2 k) (x k))
    have e (y) : wf φ c (Function.update x i y) = ∑ J, (c J * ∏ k ∈ univ.erase i, φ (J k) (x k)) * φ (J i) y := by
      unfold wf; sc; rw [← prod_erase_mul _ _ (mem_univ i), Function.update_self, mul_assoc]; congr 2; /-> x✝¹ : Fin (n + 2) → I;  x✝ : x✝¹ ∈ univ  ⊢ ∏ x_1 ∈ univ.erase i, φ (x✝¹ x_1) (Function.update x i y x_1) = ∏ k ∈ univ.erase i, φ (x✝¹ k) (x k) -/ exact prod_congr rfl fun k h => by rw [Function.update_of_ne (ne_of_mem_erase h)]
    simp only [Tk, e, gdot]; rw [(HasFDerivAt.fun_sum fun (J : Fin (n+2) → I) _ => ((d (J i)).differentiable one_ne_zero (x i)).hasFDerivAt.const_mul _).fderiv, q]
    --> ⊢ (∑ x_1, (∑ i_1, (c i_1 * ∏ k ∈ univ.erase i, φ (i_1 k) (x k)) • fderiv ℝ (φ (i_1 i)) (x i)) (eb x_1) * (∑ i_1, (c i_1 * ∏ k ∈ univ.erase i, φ (i_1 k) (x k)) • fderiv ℝ (φ (i_1 i)) (x i)) (eb x_1)) / 2 - att (x i) * ∑ J, ∑ K, c J * c K * ∏ k, φ (J k) (x k) * φ (K k) (x k) = ∑ i_1, ∑ i_2, c i_1 * c i_2 * ((1 / 2 * ∑ k, (fderiv ℝ (φ (i_1 i)) (x i)) (eb k) * (fderiv ℝ (φ (i_2 i)) (x i)) (eb k) - …) * …)
    simp only [ContinuousLinearMap.sum_apply, ContinuousLinearMap.smul_apply, smul_eq_mul, Fin.sum_univ_three, sum_mul_sum]
    simp only [mul_sum, ← sum_add_distrib, sum_div, ← sum_sub_distrib]; sc; sc; rw [← prod_erase_mul univ _ (mem_univ i), prod_mul_distrib]; ring) rfl
  --> B : ∀ (i : Fin (n + 2)), HI (pm volume (n + 2)) (fun x => Tk (wf φ c) i x - att (x i) * wf φ c x ^ 2) (∑ i_1, ∑ i_2, c i_1 * c i_2 * (H (i_1 i) (i_2 i) * ∏ k ∈ univ.erase i, S (i_1 k) (i_2 k)))
  have C (i j) (h : j ∈ univ.erase i) := (HI.sum univ fun J _ => HI.sum univ fun K _ => (pp2 (fun k => hS (J k) (K k)) (hV (J i) (K i) (J j) (K j)) (ne_of_mem_erase h)).cm (c J*c K)).cg (g := fun x => ‖x i-x j‖⁻¹ * wf φ c x^2) (fun x => by
    --> i j : Fin (n + 2);  h : j ∈ univ.erase i;  x : Fin (n + 2) → Space
    --> ⊢ ‖x i - x j‖⁻¹ * wf φ c x ^ 2 = ∑ i_1, ∑ i_2, c i_1 * c i_2 * (φ (i_1 i) (x i, x j).1 * φ (i_2 i) (x i, x j).1 * (φ (i_1 j) (x i, x j).2 * φ (i_2 j) (x i, x j).2 * ‖(x i, x j).1 - (x i, x j).2‖⁻¹) * ∏ k ∈ (univ.erase i).erase j, φ (i_1 k) (x k) * φ (i_2 k) (x k))
    simp only [q, mul_sum]; sc; sc; rw [← prod_erase_mul univ _ (mem_univ i), ← prod_erase_mul _ _ h]; ring) rfl
  --> C : ∀ (i j : Fin (n + 2)), j ∈ univ.erase i → HI (pm volume (n + 2)) (fun x => ‖x i - x j‖⁻¹ * wf φ c x ^ 2) (∑ i_1, ∑ i_2, c i_1 * c i_2 * (V (i_1 i) (i_2 i) (i_1 j) (i_2 j) * ∏ k ∈ (univ.erase i).erase j, S (i_1 k) (i_2 k)))
  refine ⟨A.2, (((HI.sum univ fun i _ => B i).add ((HI.sum univ fun i _ => HI.sum _ (C i)).cm (1/2))).add (A.cm Enn)).eq fun x => ?_⟩
  --> x : Fin (n + 2) → Space
  --> ⊢ kinetic (molecule (n + 2) 65 nuclei).mass (wf φ c) x + (molecule (n + 2) 65 nuclei).potential x * wf φ c x ^ 2 = ∑ i, (Tk (wf φ c) i x - att (x i) * wf φ c x ^ 2) + 1 / 2 * ∑ i, ∑ i_1 ∈ univ.erase i, ‖x i - x i_1‖⁻¹ * wf φ c x ^ 2 + Enn * wf φ c x ^ 2
  simp only [molecule]; rw [kine (by unfold wf; fun_prop), coule, Enne]; simp only [sum_sub_distrib, ← sum_mul]; /-> ⊢ ∑ i, Tk (wf φ c) i x + (1 / 2 * ∑ i, ∑ j ∈ univ.erase i, ‖x i - x j‖⁻¹ - ∑ i, att (x i) + Enn) * wf φ c x ^ 2 = ∑ i, Tk (wf φ c) i x - (∑ i, att (x i)) * wf φ c x ^ 2 + 1 / 2 * ((∑ i, ∑ i_1 ∈ univ.erase i, ‖x i - x i_1‖⁻¹) * wf φ c x ^ 2) + Enn * wf φ c x ^ 2 -/ ring
theorem dsum (J : Fin N → I) (T : Finset (Fin N)) {i} (h : i ∈ T) (f : (Fin N → I) → ℝ) : ∑ K, f K * ∏ k ∈ T.erase i, (if J k = K k then 1 else 0) = ∑ q, ∑ K, f K * ∏ k ∈ T, (if Function.update J i q k = K k then 1 else 0) := by
  rw [sum_comm]; sc; simp only [← mul_prod_erase T _ h, Function.update_self, ite_mul, mul_ite, zero_mul, mul_zero, one_mul, sum_ite_eq', mem_univ, if_true]; congr 1
  --> x✝ : x✝¹ ∈ univ
  --> ⊢ (∏ k ∈ T.erase i, if J k = x✝¹ k then 1 else 0) = ∏ k ∈ T.erase i, if Function.update J i (x✝¹ i) k = x✝¹ k then 1 else 0
  exact prod_congr rfl fun k h => by rw [Function.update_of_ne (ne_of_mem_erase h)]
theorem dsum0 (J : Fin N → I) (f : (Fin N → I) → ℝ) : ∑ K, f K * ∏ k, (if J k = K k then 1 else 0) = f J := by simp [prod_boole, ← funext_iff]
theorem Nme (c : (Fin N → I) → ℝ) : Nm c (fun i j => if i = j then 1 else 0) = BB c c := by simp only [Nm, dsum0, BBa]
theorem Ene (c : (Fin N → I) → ℝ) (H V) : En c (fun i j => if i = j then 1 else 0) H V = ∑ p, ∑ q, H p q * BB c (EE p q c) + 1/2 * ∑ p, ∑ q, ∑ r, ∑ s, V p q r s * BB c (EE p q (EE r s c) - if q = r then EE p s c else 0) + Enn * BB c c := by
  rw [En, Nme]; congr 2
  --> ⊢ ∑ i, ∑ J, ∑ K, c J * c K * (H (J i) (K i) * ∏ k ∈ univ.erase i, if J k = K k then 1 else 0) = …
  · simp only [← mul_assoc, dsum _ _ (mem_univ _), dsum0, EE, LinearMap.sum_apply, map_sum, BBa, mul_sum]; symm; rw [← in2]; sc; rw [← in2]; sc; simp [eka]; sc; /-> x✝⁵ : Fin N;  x✝⁴ : x✝⁵ ∈ univ;  x✝³ : Fin N → I;  x✝² : x✝³ ∈ univ;  x✝¹ : I;  x✝ : x✝¹ ∈ univ  ⊢ H (x✝³ x✝⁵) x✝¹ * c x✝³ * c (Function.update x✝³ x✝⁵ x✝¹) = c x✝³ * c (Function.update x✝³ x✝⁵ x✝¹) * H (x✝³ x✝⁵) x✝¹ -/ ring
  --> ⊢ 1 / 2 * ∑ i, ∑ j ∈ univ.erase i, ∑ J, ∑ K, c J * c K * (V (J i) (K i) (J j) (K j) * ∏ k ∈ (univ.erase i).erase j, if J k = K k then 1 else 0) = …
  congr 1; simp only [EE2, add_sub_cancel_right, map_sum, BBa, mul_sum]; symm; rw [← in4]; sc; rw [← in4]; refine sum_congr rfl fun j h => ?_; rw [← in4]; sc
  --> x✝³ : Fin N;  x✝² : x✝³ ∈ univ;  j : Fin N;  h : j ∈ univ.erase x✝³;  x✝¹ : Fin N → I
  --> x✝ : x✝¹ ∈ univ
  --> ⊢ ∑ b, ∑ c_1, ∑ d, ∑ e, V b c_1 d e * (c x✝¹ * (ek x✝³ b c_1) ((ek j d e) c) x✝¹) = ∑ K, c x✝¹ * c K * (V (x✝¹ x✝³) (K x✝³) (x✝¹ j) (K j) * ∏ k ∈ (univ.erase x✝³).erase j, if x✝¹ k = K k then 1 else 0)
  simp only [← mul_assoc, dsum _ _ h, dsum _ _ (mem_univ _), dsum0]
  --> ⊢ ∑ x, ∑ x_1, ∑ x_2, ∑ x_3, V x x_1 x_2 x_3 * c x✝¹ * (ek x✝³ x x_1) ((ek j x_2 x_3) c) x✝¹ = ∑ x, ∑ x_1, c x✝¹ * c (Function.update (Function.update x✝¹ j x) x✝³ x_1) * V (x✝¹ x✝³) (Function.update (Function.update x✝¹ j x) x✝³ x_1 x✝³) (x✝¹ j) (Function.update (Function.update x✝¹ j x) x✝³ x_1 j)
  have h := ne_of_mem_erase h; simp [eka, h, Function.update_comm h, h.symm]; /-> h : j ≠ x✝³  ⊢ ∑ x, ∑ x_1, V (x✝¹ x✝³) x (x✝¹ j) x_1 * c x✝¹ * c (Function.update (Function.update x✝¹ x✝³ x) j x_1) = ∑ x, ∑ x_1, c x✝¹ * c (Function.update (Function.update x✝¹ x✝³ x_1) j x) * V (x✝¹ x✝³) x_1 (x✝¹ j) x -/ exact scc fun _ _ _ _ => by ring
end
open Filter Topology in
theorem upper [FF] (n) (hn : n+2 = 130) : ∃ ψ, (molecule (n+2) 65 nuclei).IsState ψ ∧ (molecule (n+2) 65 nuclei).energy ψ < UBv := by
  obtain ⟨c, P, b, e⟩ := total hn; rw [← Ene, ← Nme] at e; rw [← Nme] at b
  --> c : (Fin (n + 2) → II) → ℝ;  P : c ∈ PS II (n + 2);  b : 0 < Nm c fun i j => if i = j then 1 else 0
  --> e : En c (fun i j => if i = j then 1 else 0) Hu Vu < UBv * Nm c fun i j => if i = j then 1 else 0
  choose S s1 s2 using TS; choose H h1 h2 using TH; choose V v1 v2 using TV
  --> S : II → II → ℕ → ℝ
  --> s1 : ∀ (i j : II) (m : ℕ), HI volume ((fun m x => fa m i x * fa m j x) m) (S i j m)
  --> s2 : ∀ (i j : II), Tendsto (S i j) atTop (𝓝 (if i = j then 1 else 0));  H : II → II → ℕ → ℝ
  --> h1 : ∀ (i j : II) (m : ℕ), HI volume ((fun m x => 1 / 2 * gdot (fa m i) (fa m j) x - fa m i x * fa m j x * att x) m) (H i j m)
  --> h2 : ∀ (i j : II), Tendsto (H i j) atTop (𝓝 (Hu i j));  V : II → II → II → II → ℕ → ℝ
  --> v1 : ∀ (i j k l : II) (m : ℕ), HI _root_.v2 ((fun m x => fa m i x.1 * fa m j x.1 * (fa m k x.2 * fa m l x.2 * ‖x.1 - x.2‖⁻¹)) m) (V i j k l m)
  --> v2 : ∀ (i j k l : II), Tendsto (V i j k l) atTop (𝓝 (Vu i j k l))
  have T (J K : Fin (n+2) → II) (s : Finset _) := tendsto_finset_prod s fun k _ => s2 (J k) (K k)
  --> T : ∀ (J K : Fin (n + 2) → II) (s : Finset (Fin (n + 2))), Tendsto (fun b => ∏ c ∈ s, S (J c) (K c) b) atTop (𝓝 (∏ c ∈ s, if J c = K c then 1 else 0))
  have A : Tendsto (fun m => Nm c (S · · m)) atTop (𝓝 (Nm c fun i j => if i = j then 1 else 0)) := tendsto_finset_sum _ fun J _ => tendsto_finset_sum _ fun K _ => (T J K _).const_mul _
  have B : Tendsto (fun m => En c (S · · m) (H · · m) (V · · · · m)) atTop (𝓝 (En c (fun i j => if i = j then 1 else 0) Hu Vu)) :=
    ((tendsto_finset_sum _ fun i _ => tendsto_finset_sum _ fun J _ => tendsto_finset_sum _ fun K _ => ((h2 _ _).mul (T J K _)).const_mul _).add ((tendsto_finset_sum _ fun i _ => tendsto_finset_sum _ fun j _ => tendsto_finset_sum _ fun J _ => tendsto_finset_sum _ fun K _ => ((v2 _ _ _ _).mul (T J K _)).const_mul _).const_mul _)).add (A.const_mul _)
  obtain ⟨m, p, q⟩ := ((A.eventually_const_lt b).and (B.eventually_lt (A.const_mul UBv) e)).exists
  --> m : ℕ;  p : 0 < Nm c fun x1 x2 => S x1 x2 m
  --> q : (En c (fun x1 x2 => S x1 x2 m) (fun x1 x2 => H x1 x2 m) fun x1 x2 x3 x4 => V x1 x2 x3 x4 m) < UBv * Nm c fun x1 x2 => S x1 x2 m
  obtain ⟨t, ht⟩ : ∃ t : ℝ, t*t = (Nm c (S · · m))⁻¹ := ⟨_, Real.mul_self_sqrt (by positivity)⟩
  obtain ⟨x, y⟩ := wfE (fun i => fac m i 1) (s1 · · m) (h1 · · m) (v1 · · · · m) (fun J => t * c J)
  --> x : ∫ (x : Fin (n + 2) → Space), wf (fa m) (fun J => t * c J) x ^ 2 = Nm (fun J => t * c J) fun x1 x2 => S x1 x2 m
  --> y : (molecule (n + 2) 65 nuclei).energy (wf (fa m) fun J => t * c J) = En (fun J => t * c J) (fun x1 x2 => S x1 x2 m) (fun x1 x2 => H x1 x2 m) fun x1 x2 x3 x4 => V x1 x2 x3 x4 m
  have z (S) : Nm (fun J => t * c J) S = t*t * Nm c S := by simp only [Nm, mul_sum]; sc; sc; /-> x✝³ : Fin (n + 2) → II;  x✝² : x✝³ ∈ univ;  x✝¹ : Fin (n + 2) → II;  x✝ : x✝¹ ∈ univ  ⊢ t * c x✝³ * (t * c x✝¹) * ∏ k, S (x✝³ k) (x✝¹ k) = t * t * (c x✝³ * c x✝¹ * ∏ k, S (x✝³ k) (x✝¹ k)) -/ ring
  refine ⟨wf (fa m) fun J => t * c J, ⟨ContDiff.sum fun J _ => contDiff_const.mul (contDiff_prod fun k _ => (fac m _ ⊤).comp (contDiff_apply ℝ _ k)), .intro (isCompact_univ_pi fun _ => isCompact_closedBall (0:Space) 11) fun x h => ?_, fun i j a b x => ?_, by rw [x, z, ht, inv_mul_cancel₀ p.ne']⟩, ?_⟩
  --> x : Fin (n + 2) → Space;  h : x ∉ Set.univ.pi fun x => Metric.closedBall 0 11
  --> ⊢ wf (fa m) (fun J => t * c J) x = 0
  · obtain ⟨k, h⟩ := not_forall.1 (mt Set.mem_univ_pi.2 h)
    --> k : Fin (n + 2);  h : x k ∉ Metric.closedBall 0 11
    exact sum_eq_zero fun J _ => mul_eq_zero_of_right _ (prod_eq_zero (mem_univ k) ((uaS ..).2 _ (outB (ρ := 11) (J k).1.2 fun l => h (Metric.ball_subset_closedBall (by simpa using l)))))
  --> i j : Fin (n + 2);  a : i ≠ j;  b : ↑i < 65 ↔ ↑j < 65;  x : Fin (n + 2) → Space
  --> ⊢ wf (fa m) (fun J => t * c J) (x ∘ ⇑(Equiv.swap i j)) = -wf (fa m) (fun J => t * c J) x
  · simp only [wf, ← sum_neg_distrib]; refine Fintype.sum_bijective (·∘Equiv.swap i j) (Equiv.swap i j).bijective.comp_right _ _ fun J => ?_
    --> J : Fin (n + 2) → II
    --> ⊢ t * c J * ∏ k, fa m (J k) ((x ∘ ⇑(Equiv.swap i j)) k) = -(t * c (J ∘ ⇑(Equiv.swap i j)) * ∏ k, fa m ((J ∘ ⇑(Equiv.swap i j)) k) (x k))
    rw [P i j a b, ← Equiv.prod_comp (Equiv.swap i j)]; /-> ⊢ t * c J * ∏ i_1, fa m (J ((Equiv.swap i j) i_1)) ((x ∘ ⇑(Equiv.swap i j)) ((Equiv.swap i j) i_1)) = -(t * -c J * …) -/ simp
  --> ⊢ (molecule (n + 2) 65 nuclei).energy (wf (fa m) fun J => t * c J) < UBv
  · rw [y]; refine lt_of_eq_of_lt ?_ ((inv_mul_lt_iff₀' p).2 q)
    --> ⊢ (En (fun J => t * c J) (fun x1 x2 => S x1 x2 m) (fun x1 x2 => H x1 x2 m) fun x1 x2 x3 x4 => V x1 x2 x3 x4 m) = (Nm c fun x1 x2 => S x1 x2 m)⁻¹ * En c (fun x1 x2 => S x1 x2 m) (fun x1 x2 => H x1 x2 m) fun x1 x2 x3 x4 => V x1 x2 x3 x4 m
    rw [← ht]; simp only [En, z, mul_mul_mul_comm t _ t, mul_assoc (t*t), ← mul_sum]; ring
theorem both [FF] : Claim LBv ∧ ¬Claim UBv := by
  obtain ⟨ψ, a, b⟩ := upper 128 rfl
  --> ψ : (Fin (128 + 2) → Space) → ℝ;  a : (molecule (128 + 2) 65 nuclei).IsState ψ
  --> b : (molecule (128 + 2) 65 nuclei).energy ψ < UBv
  have l : LBv ∈ lowerBounds ((molecule 130 65 nuclei).energy '' {ψ | (molecule 130 65 nuclei).IsState ψ}) := by rintro _ ⟨φ, h, rfl⟩; /-> φ : (Fin 130 → Space) → ℝ;  h : φ ∈ {ψ | (molecule 130 65 nuclei).IsState ψ}  ⊢ LBv ≤ (molecule 130 65 nuclei).energy φ -/ exact lower 128 rfl φ h
  exact ⟨le_csInf ⟨_, ψ, a, rfl⟩ l, not_le.2 ((csInf_le ⟨_, l⟩ ⟨ψ, a, rfl⟩).trans_lt b)⟩
end Fin
end
theorem main : Facts → Claim (-1684.0655) ∧ ¬Claim (-1674.2489) := fun h => @both ⟨h⟩
```
